# Cost of the minimum Steiner tree in a complete graph with random costs: bounds proved in Lean

## Problem

Each edge of the complete graph on 4n vertices has an independent cost, uniform on [0,1], and n of the vertices are terminals. The number is the limit superior, as n goes to infinity, of the expected least cost of a set of edges that connects all the terminals. It may pass through any of the other vertices. The definition takes a minimum with 2 only so that a lower bound needn't first prove that the sequence is bounded above.

## Result

The exact value is between 0.47742562032148794016 and 0.47742562032148794048. The gap is 6.7e-19 of its size.

## The claim in Lean 4

```lean
import Mathlib

namespace Problem

noncomputable section

/-- The terminals are the vertices `(i, 0)`. -/
abbrev Vertex (n : ℕ) := Fin n × Fin 4

abbrev Edge (n : ℕ) := Sym2 (Vertex n)

def Connects {n : ℕ} (E : Finset (Edge n)) : Prop :=
  ∀ i j, (SimpleGraph.fromEdgeSet (E : Set (Edge n))).Reachable (i, 0) (j, 0)

def cost {n : ℕ} (w : Edge n → unitInterval) (E : Finset (Edge n)) : ℝ := ∑ e ∈ E, (w e : ℝ)

def meanLeast (n : ℕ) : ℝ := ∫ w : Edge n → unitInterval, sInf (cost w '' {E | Connects E})

end

end Problem

noncomputable def value : ℝ :=
  Filter.limsup (fun n : ℕ => min 2 (Problem.meanLeast n)) Filter.atTop

def Lower (b : ℝ) : Prop := b ≤ value

def Upper (b : ℝ) : Prop := value ≤ b
```

## Numerical facts for the lower bound

These assertions were checked in ball arithmetic. The proof assumes them, as the proposition `Facts` about exact real numbers, with their definitions in the namespace `Numerics`. A body of `...` stands for an array in the certificate.

```python
bits = 128

# 66 barrier curves, each with 24 Chebyshev series on [-1, 1]:
# 0 gives t, 1 is p, 2 is r / scale, 3 is the backward r, 4-6 are integrals,
# 7-9 approximate p t, p t r and p t (backward r), and 10-23 are square roots.
def size(k: Nat, f: Nat) -> Nat: ...
def start(k: Nat, f: Nat) -> Nat: ...
def piece(l: Nat, j: Nat) -> Real: ...
def margin(k: Nat, m: Nat) -> Real: ...
def scale(k: Nat) -> Real: ...

@table(start(65, 23) + size(65, 23))
def flat(j: Nat) -> Real:
    return piece(0, j) + (piece(1, j) + piece(2, j))

@table(1000)
def weight(j: Nat) -> Real:
    return 1.05 ** j

def norm(k: Nat, f: Nat) -> Real:
    return sum(abs(flat(start(k, f) + j)) * weight(j) for j in range(size(k, f)))

def dnorm(k: Nat, f: Nat) -> Real:
    return sum(abs(flat(start(k, f) + j)) * (real(j) ** 2 * weight(j)) for j in range(size(k, f)))

assert all(norm(k, f) <= (1000 if f < 7 else 4 if f < 10 else 10000000000) for k in range(66) for f in range(24))
assert all(size(k, f) <= 440 and dnorm(k, f) <= 10000 for k in range(66) for f in range(10))
assert all(0 < scale(k) and scale(k) <= 1 for k in range(66))
assert all(1e-27 <= margin(k, m) and margin(k, m) <= 1 for k in range(66) for m in range(14))

# The special functions, truncated at total degree 76.
@table(2, 3, 76, 76)
def term(e: Nat, b: Nat, n: Nat, k: Nat) -> Real:
    return (real(k) + 1) ** n / (factorial(k + e) * factorial(n - k)) / factorial(n + b)

def ser(e: Nat, b: Nat, P: Real, Q: Real) -> Real:
    @table(76)
    def pp(i: Nat) -> Real:
        return P ** i
    @table(76)
    def qq(i: Nat) -> Real:
        return (-Q) ** i
    return sum(sum(term(e, b, k + i, k) * pp(i) for i in range(76 - k)) * qq(k) for k in range(76))

def upper(e: Nat, P: Real, Q: Real) -> Real:
    return sum(term(e, 1, n, k) * ((Q + 0.01) ** k * (P + 0.01) ** (n - k) if k % 2 == 0 else -(Q ** k * P ** (n - k))) for n in range(76) for k in range(n + 1))

assert all((j / 100 + 0.01) * upper(e, i / 100, j / 100) <= 0.9 for e in range(2) for i in range(138) for j in range(63))
assert all((j / 100 + 0.01) * upper(1, i / 100, j / 100) <= 0.57 for i in range(123) for j in range(40))

# Values at the ends.
def edge(k: Nat, f: Nat, x: Real) -> Real:
    return sum(flat(start(k, f) + j) * x ** j for j in range(size(k, f)))

assert all(0 < edge(k, 1, 1) and edge(k, 1, 1) < 1e-25 and edge(k, 1, -1) < 1 for k in range(66))
assert all(edge(2 * k, 1, -1) <= 1 - 1e-25 and scale(2 * k) * edge(2 * k, 2, 1) <= 0.75 - 6e-24 and 0.75 < edge(2 * k, 3, 1) for k in range(33))
assert all(1 - 1e-25 <= edge(2 * k + 1, 1, -1) and edge(2 * k + 1, 3, 1) <= 0.75 - 6e-24 and edge(2 * k, 3, -1) <= scale(2 * k + 1) * edge(2 * k + 1, 2, -1) for k in range(33))
assert 60 <= log(0.75 / (scale(0) * edge(0, 2, -1)))

def plus(k: Nat) -> Real:
    return edge(k, 5, 1) - edge(k, 5, -1) + edge(k, 4, -1) ** 2 / 2

def minus(k: Nat) -> Real:
    return edge(k, 6, 1) - edge(k, 6, -1)

assert edge(64, 4, 1) <= 0 and 0 <= edge(64, 4, -1) and 0 <= edge(65, 4, 1)
assert 0.47742562032148794017 <= plus(64) - minus(65) and plus(65) - minus(64) <= 0.47742562032148794028

# Values at 3200 Chebyshev nodes.
def angle(i: Nat) -> Real:
    return (2 * real(i) + 1) / 6400 * pi

@table(3200, 1000)
def cheb(i: Nat, j: Nat) -> Real:
    return cos(j * angle(i))

@table(3200, 440)
def dcheb(i: Nat, j: Nat) -> Real:
    return j * (sin(j * angle(i)) / sin(angle(i)))

@table(66, 24, 3200)
def val(k: Nat, f: Nat, i: Nat) -> Real:
    return sum(flat(start(k, f) + j) * cheb(i, j) for j in range(size(k, f)))

@table(66, 7, 3200)
def dval(k: Nat, f: Nat, i: Nat) -> Real:
    return sum(flat(start(k, f) + j) * dcheb(i, j) for j in range(size(k, f)))

@table(3200)
def node(i: Nat) -> Real:
    return cos(angle(i))

def tv(k: Nat, i: Nat) -> Real:
    return 30 * (1 + node(i)) + (1 - node(i) ** 2) * val(k, 0, i)

def dtv(k: Nat, i: Nat) -> Real:
    return 30 - 2 * node(i) * val(k, 0, i) + (1 - node(i) ** 2) * dval(k, 0, i)

def rv(k: Nat, i: Nat) -> Real:
    return scale(k) * val(k, 2, i)

assert all(abs(val(k, 1, i) * tv(k, i) - val(k, 7, i)) <= 1e-33 and abs(val(k, 1, i) * rv(k, i) * tv(k, i) - val(k, 8, i)) <= 1e-33 and abs(val(k, 1, i) * val(k, 3, i) * tv(k, i) - val(k, 9, i)) <= 1e-33 for k in range(66) for i in range(3200))

# At most 0 if y is nearly a square plus a positive margin.
def defect(k: Nat, m: Nat, i: Nat, y: Real) -> Real:
    return abs(y - val(k, 10 + m, i) ** 2 - margin(k, m)) - margin(k, m) / 10000

def sgn(k: Nat) -> Real:
    return (-1) ** k

def E3(dt: Real, p: Real, dp: Real, r: Real, dr: Real) -> Real:
    return -dp * r - p * dr - (1 - p) * p * r * dt

def E4(t: Real, p: Real, dp: Real, r: Real, r0: Real, dr0: Real) -> Real:
    return -dp * r0 * t * (1 - r * ser(1, 0, p * t, p * r * t)) - dr0 * (1 - p * r * t * ser(0, 1, p * t, p * r * t))

def Hs(p: Real, q: Real, t: Real) -> Real:
    return p - q * ser(1, 0, p * t, q * t)

def Ks(p: Real, q: Real, t: Real) -> Real:
    return p * t - q * t * ser(1, 1, p * t, q * t)

def Cs(p: Real, q: Real, t: Real) -> Real:
    return p * Ks(p, q, t) - 0.5 * p * (p * t) + Hs(p, q, t) - p + q * ser(1, 1, p * t, q * t) + p * (q * t) * ser(1, 2, p * t, q * t)

def tangent(t: Real, p: Real, r: Real, t1: Real, p1: Real, r1: Real) -> Real:
    return r1 * (1 + Ks(p1, p1 * r1, t1) - Ks(p, p * r, t) - (t1 - t) * Hs(p, p * r, t)) - r

assert all(
    defect(k, 0, i, dtv(k, i)) <= 0
    and defect(k, 1, i, -dval(k, 1, i)) <= 0
    and defect(k, 2, i, sgn(k) * E3(dtv(k, i), val(k, 1, i), dval(k, 1, i), val(k, 2, i), dval(k, 2, i))) <= 0
    and defect(k, 3, i, -sgn(k) * E4(tv(k, i), val(k, 1, i), dval(k, 1, i), rv(k, i), val(k, 2, i), dval(k, 2, i))) <= 0
    and defect(k, 4, i, sgn(k) * E4(tv(k, i), val(k, 1, i), dval(k, 1, i), val(k, 3, i), val(k, 3, i), dval(k, 3, i))) <= 0
    and defect(k, 5, i, 1.295 - 0.075 * sgn(k) - val(k, 1, i) * tv(k, i)) <= 0
    and defect(k, 6, i, 0.62 - val(k, 1, i) * rv(k, i) * tv(k, i)) <= 0
    and defect(k, 7, i, 0.505 - 0.115 * sgn(k) - val(k, 1, i) * val(k, 3, i) * tv(k, i)) <= 0
    and defect(k, 8, i, val(k, 2, i) * (1 - rv(k, i))) <= 0
    and defect(k, 9, i, val(k, 3, i) * (1 - val(k, 3, i))) <= 0
    for k in range(66) for i in range(3200))

assert all(defect(2 * k + 2, 10, i, tangent(tv(2 * k + 2, i), val(2 * k + 2, 1, i), rv(2 * k + 2, i), tv(2 * k + 1, i), val(2 * k + 1, 1, i), val(2 * k + 1, 3, i))) <= 0 for k in range(32) for i in range(3200))

assert all(k < 64 or all(
    defect(k, 11, i, sgn(k) * (dval(k, 4, i) + dtv(k, i) * Hs(val(k, 1, i), val(k, 1, i) * val(k, 3, i), tv(k, i)))) <= 0
    and defect(k, 12, i, sgn(k) * (dtv(k, i) * val(k, 4, i) - dval(k, 5, i))) <= 0
    and defect(k, 13, i, sgn(k) * (dtv(k, i) * (val(k, 1, i) * val(k, 4, i) + Cs(val(k, 1, i), val(k, 1, i) * val(k, 3, i), tv(k, i))) - dval(k, 6, i))) <= 0
    for i in range(3200)) for k in range(66))
```

The certificate's arrays, by value or by size: size: 66 × 24; start: 66 × 24; piece: 3 × 305952; margin: 66 × 14; scale: 66.

## Proof for the lower bound

Comments that start with `-->` or `/->` are Lean's own output: what is new in the first goal and its hypotheses before the next tactic, apart from very long entries. In them, … is a subterm that hasn't changed since that goal or hypothesis was last shown.

```lean
section -- S.Nice


/-! Functions that polynomials approximate geometrically are controlled by their values at Chebyshev nodes. -/
set_option autoImplicit false
noncomputable section
namespace St
open Polynomial Polynomial.Chebyshev

abbrev II : Set ℝ := Set.Icc (-1) 1

def cnode (i : ℕ) : ℝ := Real.cos ((2 * i + 1) / 6400 * Real.pi)

lemma cnode_mem (i : ℕ) : cnode i ∈ II := Real.cos_mem_Icc _

lemma nodes_poly {g : ℝ[X]} (hg : g.natDegree < 3200) {c : ℝ} (h : ∀ i < 3200, |g.eval (cnode i)| ≤ c)
    {x : ℝ} (hx : x ∈ II) : |g.eval x| ≤ 6400 * c := by
  have h1 : g ∈ degreeLT ℝ 3200 := mem_degreeLT.2 (degree_le_natDegree.trans_lt (mod_cast hg))
  rw [← Sequence.span_degreeLT (chebyshevTsequence ℝ) (by simp), ← Finset.coe_range,
    Submodule.mem_span_image_finset_iff_exists_fun'] at h1
  --> h1 : ∃ c, ∑ i ∈ Finset.range 3200, c i • ↑(chebyshevTsequence ℝ) i = g
  obtain ⟨a, ha⟩ := h1
  --> a : ℕ → ℝ;  ha : ∑ i ∈ Finset.range 3200, a i • ↑(chebyshevTsequence ℝ) i = g
  replace ha (x) : g.eval x = ∑ j ∈ .range 3200, a j * (T ℝ j).eval x := by
    rw [← ha, eval_finsetSum]; simp only [eval_smul]; /-> ⊢ ∑ x_1 ∈ Finset.range 3200, a x_1 • eval x (↑(chebyshevTsequence ℝ) x_1) = … -/ rfl
  have h2 (j) (hj : j ∈ Finset.range 3200) : |a j * (T ℝ j).eval x| ≤ 2 * c := by
    have h3 : |sumZeroes 3200 (g * T ℝ j)| ≤ Real.pi * c := by
      grw [sumZeroes, abs_mul, abs_of_pos (by positivity), Finset.abs_sum_le_sum_abs,
        Finset.sum_le_card_nsmul _ _ c fun i hi => ?_]
      --> ⊢ Real.pi / ↑3200 * (Finset.range 3200).card • c ≤ Real.pi * c
      · simp; /-> ⊢ Real.pi / 3200 * (3200 * c) ≤ Real.pi * c -/ linarith
      --> i : ℕ;  hi : i ∈ Finset.range 3200
      --> ⊢ |eval (Real.cos ((2 * ↑i + 1) / (2 * ↑3200) * Real.pi)) (g * T ℝ ↑j)| ≤ c
      grw [eval_mul, abs_mul, T_real_cos, Real.abs_cos_le_one, ← h i (Finset.mem_range.1 hi), cnode]
      --> ⊢ |eval … g| * 1 ≤ |eval (Real.cos ((2 * ↑i + 1) / 6400 * Real.pi)) g|
      norm_num
    rw [← integral_eq_sumZeroes (by simp) (degree_le_natDegree.trans_lt (by
      --> ⊢ ↑(g * T ℝ ↑j).natDegree < 2 * ↑3200
      norm_cast; grw [natDegree_mul_le]; simp at hj ⊢; omega))] at h3
    --> h3 : |∫ (x : ℝ), eval x (g * T ℝ ↑j) ∂measureT| ≤ Real.pi * c
    simp only [eval_mul, ha, Finset.sum_mul, mul_assoc] at h3
    --> h3 : |∫ (x : ℝ), ∑ x_1 ∈ Finset.range 3200, a x_1 * (eval x (T ℝ ↑x_1) * eval x (T ℝ ↑j)) ∂measureT| ≤ Real.pi * c
    rw [MeasureTheory.integral_finsetSum _ fun i _ => integrable_measureT (by fun_prop),
      Finset.sum_eq_single_of_mem j hj fun i _ h => by
        --> h3 : |∑ i ∈ Finset.range 3200, ∫ (a_1 : ℝ), a i * (eval a_1 (T ℝ ↑i) * eval a_1 (T ℝ ↑j)) ∂measureT| ≤ Real.pi * c
        --> i : ℕ;  x✝ : i ∈ Finset.range 3200;  h : i ≠ j
        --> ⊢ ∫ (a_1 : ℝ), a i * (eval a_1 (T ℝ ↑i) * eval a_1 (T ℝ ↑j)) ∂measureT = 0
        rw [MeasureTheory.integral_const_mul, integral_eval_T_real_mul_eval_T_real_measureT_of_ne h, mul_zero],
      MeasureTheory.integral_const_mul, abs_mul] at h3
    --> h3 : |a j| * |∫ (a : ℝ), eval a (T ℝ ↑j) * eval a (T ℝ ↑j) ∂measureT| ≤ Real.pi * c
    grw [abs_mul, abs_eval_T_real_le_one _ (abs_le.2 hx)]
    --> ⊢ |a j| * 1 ≤ 2 * c
    grw [← le_abs_self (∫ _, _ ∂_)] at h3
    --> h3 : |a j| * ∫ (x : ℝ), eval x (T ℝ ↑j) * eval x (T ℝ ↑j) ∂measureT ≤ Real.pi * c
    rcases eq_or_ne j 0 with rfl | h
    --> hj : 0 ∈ Finset.range 3200
    --> h3 : |a 0| * ∫ (x : ℝ), eval x (T ℝ ↑0) * eval x (T ℝ ↑0) ∂measureT ≤ Real.pi * c
    --> ⊢ |a 0| * 1 ≤ 2 * c
    · rw [Nat.cast_zero, integral_eval_T_real_mul_self_measureT_zero] at h3
      --> h3 : |a 0| * Real.pi ≤ Real.pi * c
      nlinarith [Real.pi_pos, abs_nonneg (a 0)]
    --> h : j ≠ 0
    · rw [integral_T_real_mul_self_measureT_of_ne_zero h] at h3
      --> h3 : |a j| * (Real.pi / 2) ≤ Real.pi * c
      nlinarith [Real.pi_pos]
  grw [ha, Finset.abs_sum_le_sum_abs, Finset.sum_le_card_nsmul _ _ _ h2]
  --> ⊢ (Finset.range 3200).card • (2 * c) ≤ 6400 * c
  simp; /-> ⊢ 3200 * (2 * c) ≤ 6400 * c -/ linarith

def Deg (n : ℕ) (f : ℝ → ℝ) : Prop := ∃ g : ℝ[X], g.natDegree ≤ n ∧ ∀ x, f x = g.eval x

variable {f g f' g' : ℝ → ℝ} {m n : ℕ} {a b c d x : ℝ}

namespace Deg

lemma mono (h : Deg m f) (h' : m ≤ n) : Deg n f := h.imp fun _ => .imp_left h'.trans'
lemma const (c : ℝ) : Deg 0 fun _ => c := ⟨Polynomial.C c, by simp⟩
lemma id : Deg 1 fun x => x := ⟨X, by simp⟩
lemma add : Deg m f → Deg n g → Deg (max m n) fun x => f x + g x
  | ⟨_, h1, h2⟩, ⟨_, h3, h4⟩ => ⟨_, natDegree_add_le_of_le h1 h3, by simp [*]⟩
lemma sub : Deg m f → Deg n g → Deg (max m n) fun x => f x - g x
  | ⟨_, h1, h2⟩, ⟨_, h3, h4⟩ => ⟨_, natDegree_sub_le_of_le h1 h3, by simp [*]⟩
lemma mul : Deg m f → Deg n g → Deg (m + n) fun x => f x * g x
  | ⟨_, h1, h2⟩, ⟨_, h3, h4⟩ => ⟨_, natDegree_mul_le_of_le h1 h3, by simp [*]⟩

lemma nodes (hf : Deg 3199 f) (h : ∀ i < 3200, |f (cnode i)| ≤ c) (hx : x ∈ II) : |f x| ≤ 6400 * c := by
  obtain ⟨g, h1, h2⟩ := hf
  --> g : ℝ[X];  h1 : g.natDegree ≤ 3199;  h2 : ∀ (x : ℝ), f x = eval x g
  simp only [h2] at h ⊢
  --> h : ∀ i < 3200, |eval (cnode i) g| ≤ c  ⊢ |eval x g| ≤ 6400 * c
  exact nodes_poly (by omega) h hx

end Deg

inductive Nice : ℝ → (ℝ → ℝ) → Prop
  | poly {f : ℝ → ℝ} {n : ℕ} {c : ℝ} : Deg n f → (∀ x ∈ II, |f x| ≤ c) → Nice (c * 1.05 ^ n) f
  | add {a b : ℝ} {f g : ℝ → ℝ} : Nice a f → Nice b g → Nice (a + b) fun x => f x + g x

namespace Nice

lemma const (c : ℝ) : Nice |c| fun _ => c := by simpa using poly (.const c) fun _ _ => le_rfl

lemma id : Nice 1.05 fun x => x := by simpa using poly .id fun _ => abs_le.2

lemma mono (h : Nice a f) (h' : a ≤ b) : Nice b f := by
  simpa using h.add (poly (c := b - a) (.const 0) (by simp [h']))

lemma mul (hf : Nice a f) (hg : Nice b g) : Nice (a * b) fun x => f x * g x := by
  induction hf with
  --> a✝¹ : Nice a✝² f✝;  a✝ : Nice b✝ g✝;  h1 : Nice (a✝² * b) fun x => f✝ x * g x
  --> h2 : Nice (b✝ * b) fun x => g✝ x * g x
  --> ⊢ Nice ((a✝² + b✝) * b) fun x => (fun x => f✝ x + g✝ x) x * g x
  | add _ _ h1 h2 => simpa only [add_mul] using h1.add h2
  --> n✝ : ℕ;  h1 : Deg n✝ f✝;  h2 : ∀ x ∈ II, |f✝ x| ≤ c✝  ⊢ Nice (c✝ * 1.05 ^ n✝ * b) fun x => f✝ x * g x
  | poly h1 h2 => induction hg with
    --> h1✝ : Deg n✝ f✝¹;  h2✝ : ∀ x ∈ II, |f✝¹ x| ≤ c✝;  a✝¹ : Nice a✝² f✝;  a✝ : Nice b✝ g✝
    --> h1 : Nice (c✝ * 1.05 ^ n✝ * a✝²) fun x => f✝¹ x * f✝ x
    --> h2 : Nice (c✝ * 1.05 ^ n✝ * b✝) fun x => f✝¹ x * g✝ x
    --> ⊢ Nice (c✝ * 1.05 ^ n✝ * (a✝² + b✝)) fun x => f✝¹ x * (fun x => f✝ x + g✝ x) x
    | add _ _ h1 h2 => simpa only [mul_add] using h1.add h2
    | poly h3 h4 =>
      --> h1 : Deg n✝¹ f✝¹;  h2 : ∀ x ∈ II, |f✝¹ x| ≤ c✝¹;  h3 : Deg n✝ f✝;  h4 : ∀ x ∈ II, |f✝ x| ≤ c✝
      --> ⊢ Nice (c✝¹ * 1.05 ^ n✝¹ * (c✝ * 1.05 ^ n✝)) fun x => f✝¹ x * f✝ x
      rw [mul_mul_mul_comm, ← pow_add]
      --> ⊢ Nice (c✝¹ * c✝ * 1.05 ^ (n✝¹ + n✝)) fun x => f✝¹ x * f✝ x
      exact poly (h1.mul h3) fun x hx => norm_mul_le_of_le (α := ℝ) (h2 x hx) (h4 x hx)

lemma neg (hf : Nice a f) : Nice a fun x => -f x := by simpa using (const (-1)).mul hf

lemma sub (hf : Nice a f) (hg : Nice b g) : Nice (a + b) fun x => f x - g x := hf.add hg.neg

lemma pow (hf : Nice a f) (n : ℕ) : Nice (a ^ n) fun x => f x ^ n := by
  induction n with
  --> ⊢ Nice (a ^ 0) fun x => f x ^ 0
  | zero => simpa using const 1
  --> ih : Nice (a ^ n) fun x => f x ^ n  ⊢ Nice (a ^ (n + 1)) fun x => f x ^ (n + 1)
  | succ n ih => exact ih.mul hf

lemma sum {a : ℕ → ℝ} {f : ℕ → ℝ → ℝ} (h : ∀ i, Nice (a i) (f i)) (n : ℕ) :
    Nice (∑ i ∈ .range n, a i) fun x => ∑ i ∈ .range n, f i x := by
  induction n with
  --> ⊢ Nice (∑ i ∈ Finset.range 0, a i) fun x => ∑ i ∈ Finset.range 0, f i x
  | zero => simpa using const 0
  --> ih : Nice (∑ i ∈ Finset.range n, a i) fun x => ∑ i ∈ Finset.range n, f i x
  --> ⊢ Nice (∑ i ∈ Finset.range (n + 1), a i) fun x => ∑ i ∈ Finset.range (n + 1), f i x
  | succ n ih => simpa only [Finset.sum_range_succ] using ih.add (h n)

lemma bound (hf : Nice a f) (hx : x ∈ II) : |f x| ≤ a := by
  induction hf with
  --> a✝¹ : Nice a✝² f✝;  a✝ : Nice b✝ g✝;  h1 : |f✝ x| ≤ a✝²;  h2 : |g✝ x| ≤ b✝
  --> ⊢ |(fun x => f✝ x + g✝ x) x| ≤ a✝² + b✝
  | add _ _ h1 h2 => grw [abs_add_le, h1, h2]
  --> n✝ : ℕ;  a✝ : Deg n✝ f✝;  h : ∀ x ∈ II, |f✝ x| ≤ c✝  ⊢ |f✝ x| ≤ c✝ * 1.05 ^ n✝
  | poly _ h => exact (h x hx).trans (le_mul_of_one_le_right ((abs_nonneg _).trans (h x hx))
      (one_le_pow₀ (by norm_num)))

lemma split (hf : Nice a f) (n : ℕ) : ∃ g, Deg n g ∧ ∀ x ∈ II, |f x - g x| ≤ a * (1.05 ^ n)⁻¹ := by
  induction hf with
  | add _ _ h1 h2 =>
    --> a✝¹ : Nice a✝² f✝;  a✝ : Nice b✝ g✝;  h1 : ∃ g, Deg n g ∧ ∀ x ∈ II, |f✝ x - g x| ≤ a✝² * (1.05 ^ n)⁻¹
    --> h2 : ∃ g, Deg n g ∧ ∀ x ∈ II, |g✝ x - g x| ≤ b✝ * (1.05 ^ n)⁻¹
    --> ⊢ ∃ g, Deg n g ∧ ∀ x ∈ II, |(fun x => f✝ x + g✝ x) x - g x| ≤ (a✝² + b✝) * (1.05 ^ n)⁻¹
    obtain ⟨_, h1, h3⟩ := h1
    --> h1 : Deg n w✝;  h3 : ∀ x ∈ II, |f✝ x - w✝ x| ≤ a✝² * (1.05 ^ n)⁻¹
    obtain ⟨_, h2, h4⟩ := h2
    --> h1 : Deg n w✝¹;  h3 : ∀ x ∈ II, |f✝ x - w✝¹ x| ≤ a✝² * (1.05 ^ n)⁻¹;  h2 : Deg n w✝
    --> h4 : ∀ x ∈ II, |g✝ x - w✝ x| ≤ b✝ * (1.05 ^ n)⁻¹
    exact ⟨_, (h1.add h2).mono (by simp), fun x hx => by grw [add_sub_add_comm, abs_add_le, h3 x hx, h4 x hx, add_mul]⟩
  | @poly f m c h1 h2 =>
    --> m : ℕ;  c : ℝ;  h1 : Deg m f;  h2 : ∀ x ∈ II, |f x| ≤ c
    --> ⊢ ∃ g, Deg n g ∧ ∀ x ∈ II, |f x - g x| ≤ c * 1.05 ^ m * (1.05 ^ n)⁻¹
    have := (abs_nonneg _).trans (h2 0 (by simp))
    --> this : 0 ≤ c
    rcases le_total m n with h | h
    --> h : m ≤ n
    · exact ⟨f, h1.mono h, fun x _ => by simp only [sub_self, abs_zero]; /-> x : ℝ;  x✝ : x ∈ II  ⊢ 0 ≤ c * 1.05 ^ m * (1.05 ^ n)⁻¹ -/ positivity⟩
    --> h : n ≤ m
    · refine ⟨_, (Deg.const 0).mono (by simp), fun x hx => ?_⟩
      --> x : ℝ;  hx : x ∈ II  ⊢ |f x - 0| ≤ c * 1.05 ^ m * (1.05 ^ n)⁻¹
      grw [sub_zero, h2 x hx, le_mul_inv_iff₀ (by positivity)]
      --> ⊢ c * 1.05 ^ n ≤ c * 1.05 ^ m
      gcongr; /-> ⊢ 1 ≤ 1.05 -/ norm_num

set_option exponentiation.threshold 4000

lemma nodes (hf : Nice 1e35 f) (h : ∀ i < 3200, |f (cnode i)| ≤ c) (hx : x ∈ II) : |f x| ≤ 6400 * c + 1e-28 := by
  obtain ⟨g, h1, h2⟩ := hf.split 3199
  --> g : ℝ → ℝ;  h1 : Deg 3199 g;  h2 : ∀ x ∈ II, |f x - g x| ≤ 1e35 * (1.05 ^ 3199)⁻¹
  replace h2 (x hx) : _ ≤ (1e-32 : ℝ) := (h2 x hx).trans (by norm_num)
  --> h2 : ∀ x ∈ II, |f x - g x| ≤ 1e-32
  have := h1.nodes (c := c + 1e-32) (fun i hi => by
    --> i : ℕ;  hi : i < 3200  ⊢ |g (cnode i)| ≤ c + 1e-32
    grw [← h i hi, ← h2 _ (cnode_mem i), ← abs_sub]; simp) hx
  --> this : |g x| ≤ 6400 * (c + 1e-32)
  linarith [abs_sub_abs_le_abs_sub (f x) (g x), h2 x hx]

lemma of_close (hg : Nice 4 g) (h1 : Deg 1322 f) (h2 : Deg 440 g)
    (h : ∀ i < 3200, |f (cnode i) - g (cnode i)| ≤ 1e-33) : Nice 5 f := by
  simpa using (hg.add (poly (h1.sub h2) fun x => ((h1.sub h2).mono (by simp)).nodes h)).mono (b := 5) (by norm_num)

lemma pos (hf : Nice 1e34 f) (hg : Nice 1e10 g) (hc : 1e-27 ≤ c ∧ c ≤ 1)
    (h : ∀ i < 3200, |f (cnode i) - g (cnode i) ^ 2 - c| - c / 10000 ≤ 0) (hx : x ∈ II) : 1e-28 < f x := by
  have := (((hf.sub (hg.pow 2)).sub (const c)).mono (by rw [abs_of_pos] <;> linarith)).nodes
    (fun i hi => sub_nonpos.1 (h i hi)) hx
  --> this : |f x - g x ^ 2 - c| ≤ 6400 * (c / 10000) + 1e-28
  linarith [(abs_le.1 this).1, sq_nonneg (g x)]

end Nice

def Near (a c : ℝ) (f f' : ℝ → ℝ) : Prop := Nice a f ∧ ∀ x ∈ II, |f' x - f x| ≤ c

lemma Nice.near (h : Nice a f) : Near a 0 f f := ⟨h, by simp⟩

namespace Near

lemma add (hf : Near a c f f') (hg : Near b d g g') :
    Near (a + b) (c + d) (fun x => f x + g x) fun x => f' x + g' x :=
  ⟨hf.1.add hg.1, fun x hx => by grw [add_sub_add_comm, abs_add_le, hf.2 x hx, hg.2 x hx]⟩

lemma sub (hf : Near a c f f') (hg : Near b d g g') :
    Near (a + b) (c + d) (fun x => f x - g x) fun x => f' x - g' x :=
  ⟨hf.1.sub hg.1, fun x hx => by grw [sub_sub_sub_comm, abs_sub, hf.2 x hx, hg.2 x hx]⟩

lemma mul (hf : Near a c f f') (hg : Near b d g g') :
    Near (a * b) (a * d + c * (b + d)) (fun x => f x * g x) fun x => f' x * g' x := by
  refine ⟨hf.1.mul hg.1, fun x hx => ?_⟩
  --> x : ℝ;  hx : x ∈ II  ⊢ |(fun x => f' x * g' x) x - (fun x => f x * g x) x| ≤ a * d + c * (b + d)
  have := (abs_nonneg _).trans (hf.1.bound hx)
  --> this : 0 ≤ a
  have := (abs_nonneg _).trans (hf.2 x hx)
  --> this : 0 ≤ c
  grw [show f' x * g' x - f x * g x = f x * (g' x - g x) + (f' x - f x) * (g x + (g' x - g x)) by ring,
    abs_add_le, abs_mul, abs_mul, abs_add_le, hf.1.bound hx, hf.2 x hx, hg.2 x hx, hg.1.bound hx]

lemma mono (h : Near a c f f') (h' : a ≤ b ∧ c ≤ d) : Near b d f f' :=
  ⟨h.1.mono h'.1, fun x hx => (h.2 x hx).trans h'.2⟩

end Near

end St

end
end

section -- S.CP


/-! Compound Poisson laws on a commutative monoid. -/
set_option autoImplicit false
noncomputable section
namespace St
open MeasureTheory Set
open ENNReal (ofReal)
open scoped Nat ENNReal

def ifac (n : ℕ) : ℝ≥0∞ := ofReal (n ! : ℝ)⁻¹

lemma ifac_succ (n : ℕ) : ifac (n + 1) * (n + 1 : ℕ) = ifac n := by
  rw [ifac, ifac, ← ENNReal.ofReal_natCast, ← ENNReal.ofReal_mul (by positivity), Nat.factorial_succ]
  --> ⊢ ofReal ((↑((n + 1) * n !))⁻¹ * ↑(n + 1)) = ofReal (↑n !)⁻¹
  push_cast; /-> ⊢ ofReal (((↑n + 1) * ↑n !)⁻¹ * (↑n + 1)) = ofReal (↑n !)⁻¹ -/ field_simp

lemma tsum_ifac {f : ℕ → ℝ} {a : ℝ} (h0 : ∀ n, 0 ≤ f n) (h : HasSum (fun n => f n / n !) a) :
    ∑' n, ifac n * ofReal (f n) = ofReal a := by
  rw [← h.tsum_eq, ENNReal.ofReal_tsum_of_nonneg (fun n => by have := h0 n; positivity) h.summable]
  --> ⊢ ∑' (n : ℕ), ifac n * ofReal (f n) = ∑' (n : ℕ), ofReal (f n / ↑n !)
  exact tsum_congr fun n => by rw [ifac, ← ENNReal.ofReal_mul (by positivity), inv_mul_eq_div]

lemma tsum_ifac_pow {c : ℝ} (hc : 0 ≤ c) : ∑' n, ifac n * ofReal c ^ n = ofReal (Real.exp c) := by
  simp_rw [← ENNReal.ofReal_pow hc, Real.exp_eq_exp_ℝ]
  --> ⊢ ∑' (n : ℕ), ifac n * ofReal (c ^ n) = ofReal (NormedSpace.exp c)
  exact tsum_ifac (fun n => by positivity) (NormedSpace.expSeries_div_hasSum_exp c)

instance finite_ofReal_smul {α : Type} [MeasurableSpace α] (c : ℝ) (μ : Measure α) [IsFiniteMeasure μ] :
    IsFiniteMeasure (ofReal c • μ) := μ.smul_finite ENNReal.ofReal_ne_top

variable {M M' : Type} [AddCommMonoid M] [MeasurableSpace M] [AddCommMonoid M'] [MeasurableSpace M']

def cpow (ν : Measure M) : ℕ → Measure M
  | 0 => .dirac 0
  | n + 1 => ν ∗ cpow ν n

def cexp (ν : Measure M) : Measure M := .sum fun n => ifac n • cpow ν n

def cp (ν : Measure M) : Measure M := ofReal (Real.exp (-ν.real univ)) • cexp ν

lemma cexp_apply (ν : Measure M) (S : Set M) : cexp ν S = ∑' n, ifac n * cpow ν n S := by
  simp [cexp, Measure.sum_apply_of_countable]

variable [MeasurableAdd₂ M] [MeasurableAdd₂ M'] (ν ν' : Measure M) [IsFiniteMeasure ν]
  [IsFiniteMeasure ν'] {S : Set M}

instance finite_cpow (n : ℕ) : IsFiniteMeasure (cpow ν n) := by
  induction n <;> unfold cpow <;> infer_instance

lemma measurableSet_shift (hS : MeasurableSet S) (x : M) : MeasurableSet {y | x + y ∈ S} :=
  measurable_const_add x hS

lemma conv_apply (hS : MeasurableSet S) : (ν ∗ ν') S = ∫⁻ x, ν' {y | x + y ∈ S} ∂ν := by
  rw [Measure.conv, Measure.map_apply measurable_add hS, Measure.prod_apply (measurable_add hS)]; /-> ⊢ ∫⁻ (x : M), ν' (Prod.mk x ⁻¹' (fun p => p.1 + p.2) ⁻¹' S) ∂ν = ∫⁻ (x : M), ν' {y | x + y ∈ S} ∂ν -/ rfl

lemma measurable_shift (hS : MeasurableSet S) : Measurable fun x => ν {y | x + y ∈ S} :=
  measurable_measure_prodMk_left (measurable_add hS)

lemma cexp_univ : cexp ν univ = ofReal (Real.exp (ν.real univ)) := by
  rw [cexp_apply, ← tsum_ifac_pow measureReal_nonneg, ofReal_measureReal]
  --> ⊢ ∑' (n : ℕ), ifac n * (cpow ν n) univ = ∑' (n : ℕ), ifac n * ν univ ^ n
  congr! 3 with n
  --> n : ℕ  ⊢ (cpow ν n) univ = ν univ ^ n
  induction n <;> simp [cpow, conv_apply, pow_succ, *]

instance prob_cp : IsProbabilityMeasure (cp ν) :=
  ⟨by simp [cp, cexp_univ, ← ENNReal.ofReal_mul (Real.exp_nonneg _), ← Real.exp_add]⟩

lemma pi_sum_mem {α : Type} [MeasurableSpace α] (μ : Measure α) [IsFiniteMeasure μ] {f : α → M}
    (hf : Measurable f) (n : ℕ) (hS : MeasurableSet S) :
    Measure.pi (fun _ : Fin n => μ) {x | ∑ i, f (x i) ∈ S} = cpow (μ.map f) n S := by
  induction n generalizing S with
  --> ⊢ (Measure.pi fun x => μ) {x | ∑ i, f (x i) ∈ S} = (cpow (Measure.map f μ) 0) S
  | zero => by_cases h : 0 ∈ S <;> simp [cpow, h, hS]
  | succ n ih =>
    --> ih : ∀ {S : Set M}, MeasurableSet S → (Measure.pi fun x => μ) {x | ∑ i, f (x i) ∈ S} = (cpow (Measure.map f μ) n) S
    --> ⊢ (Measure.pi fun x => μ) {x | ∑ i, f (x i) ∈ S} = (cpow (Measure.map f μ) (n + 1)) S
    rw [cpow, conv_apply _ _ hS, lintegral_map (measurable_shift _ hS) hf]
    --> ⊢ (Measure.pi fun x => μ) {x | ∑ i, f (x i) ∈ S} = ∫⁻ (a : α), (cpow (Measure.map f μ) n) {y | f a + y ∈ S} ∂μ
    simp_rw [← ih (measurableSet_shift hS _), Fin.sum_univ_succ]
    --> ⊢ (Measure.pi fun x => μ) {x | f (x 0) + ∑ i, f (x i.succ) ∈ S} = ∫⁻ (a : α), (Measure.pi fun x => μ) {x | ∑ i, f (x i) ∈ {y | f a + y ∈ S}} ∂μ
    exact ((measurePreserving_piFinSuccAbove (fun _ => μ) 0).measure_preimage_equiv
      {x | f x.1 + ∑ i, f (x.2 i) ∈ S}).trans (Measure.prod_apply (hS.preimage (by fun_prop)))

lemma cp_map (f : M →+ M') (hf : Measurable f) : (cp ν).map f = cp (ν.map f) := by
  have (n : ℕ) : (cpow ν n).map f = cpow (ν.map f) n := by
    induction n <;> simp [cpow, Measure.map_conv_addMonoidHom, Measure.map_dirac', *]
  simp [cp, cexp, Measure.map_sum hf.aemeasurable, this, map_measureReal_apply hf]

lemma cp_restrict {A : Set M} (hA : MeasurableSet A) (h0 : 0 ∈ A)
    (h : ∀ x y, x + y ∈ A ↔ x ∈ A ∧ y ∈ A) (hS : MeasurableSet S) :
    (cp ν).real (A ∩ S) = Real.exp (-ν.real Aᶜ) * (cp (ν.restrict A)).real S := by
  have (n : ℕ) : cpow ν n (A ∩ S) = cpow (ν.restrict A) n S := by
    induction n generalizing S with
    --> ⊢ (cpow ν 0) (A ∩ S) = (cpow (ν.restrict A) 0) S
    | zero => by_cases h : 0 ∈ S <;> simp [cpow, hA, hS, h, h0]
    | succ n ih =>
      --> ih : ∀ {S : Set M}, MeasurableSet S → (cpow ν n) (A ∩ S) = (cpow (ν.restrict A) n) S
      --> ⊢ (cpow ν (n + 1)) (A ∩ S) = (cpow (ν.restrict A) (n + 1)) S
      rw [cpow, cpow, conv_apply _ _ hS, conv_apply _ _ (hA.inter hS), ← lintegral_indicator hA]
      --> ⊢ ∫⁻ (x : M), (cpow ν n) {y | x + y ∈ A ∩ S} ∂ν = ∫⁻ (a : M), A.indicator (fun x => (cpow (ν.restrict A) n) {y | x + y ∈ S}) a ∂ν
      refine lintegral_congr fun x => ?_
      --> x : M
      --> ⊢ (cpow ν n) {y | x + y ∈ A ∩ S} = A.indicator (fun x => (cpow (ν.restrict A) n) {y | x + y ∈ S}) x
      by_cases hx : x ∈ A <;> simp [hx, h, ← ih (measurableSet_shift hS _)]
      --> hx : x ∈ A  ⊢ (cpow ν n) {y | y ∈ A ∧ x + y ∈ S} = (cpow ν n) (A ∩ {y | x + y ∈ S})
      rfl
  simp only [cp, measureReal_ennreal_smul_apply, ENNReal.toReal_ofReal (Real.exp_nonneg _),
    ← mul_assoc, ← Real.exp_add, measureReal_compl hA, measureReal_restrict_apply_univ]
  --> ⊢ Real.exp (-ν.real univ) * (cexp ν).real (A ∩ S) = Real.exp (-(ν.real univ - ν.real A) + -ν.real A) * (cexp (ν.restrict A)).real S
  congr 1
  --> ⊢ Real.exp (-ν.real univ) = Real.exp (-(ν.real univ - ν.real A) + -ν.real A)
  · ring_nf
  --> ⊢ (cexp ν).real (A ∩ S) = (cexp (ν.restrict A)).real S
  · simp [Measure.real, cexp_apply, this]

lemma cexp_mono (hS : MeasurableSet S) (h : ∀ σ, ν {x | σ + x ∈ S} ≤ ν' {x | σ + x ∈ S}) (σ : M) :
    cexp ν {x | σ + x ∈ S} ≤ cexp ν' {x | σ + x ∈ S} := by
  simp only [cexp_apply]
  --> ⊢ ∑' (n : ℕ), ifac n * (cpow ν n) {x | σ + x ∈ S} ≤ ∑' (n : ℕ), ifac n * (cpow ν' n) {x | σ + x ∈ S}
  refine ENNReal.tsum_le_tsum fun n => mul_le_mul_right ?_ _
  --> n : ℕ  ⊢ (cpow ν n) {x | σ + x ∈ S} ≤ (cpow ν' n) {x | σ + x ∈ S}
  induction n generalizing σ with
  --> ⊢ (cpow ν 0) {x | σ + x ∈ S} ≤ (cpow ν' 0) {x | σ + x ∈ S}
  | zero => exact le_rfl
  | succ n ih =>
    --> ih : ∀ (σ : M), (cpow ν n) {x | σ + x ∈ S} ≤ (cpow ν' n) {x | σ + x ∈ S}
    --> ⊢ (cpow ν (n + 1)) {x | σ + x ∈ S} ≤ (cpow ν' (n + 1)) {x | σ + x ∈ S}
    trans (ν ∗ cpow ν' n) {x | σ + x ∈ S}
    --> ⊢ (cpow ν (n + 1)) {x | σ + x ∈ S} ≤ (ν ∗ cpow ν' n) {x | σ + x ∈ S}
    · simp only [cpow, conv_apply _ _ (measurableSet_shift hS _), mem_ofPred_eq, ← add_assoc]
      --> ⊢ ∫⁻ (x : M), (cpow ν n) {y | σ + x + y ∈ S} ∂ν ≤ ∫⁻ (x : M), (cpow ν' n) {y | σ + x + y ∈ S} ∂ν
      exact lintegral_mono fun x => ih _
    --> ⊢ (ν ∗ cpow ν' n) {x | σ + x ∈ S} ≤ (cpow ν' (n + 1)) {x | σ + x ∈ S}
    · rw [cpow, ν.conv_comm, ν'.conv_comm]
      --> ⊢ (cpow ν' n ∗ ν) {x | σ + x ∈ S} ≤ (cpow ν' n ∗ ν') {x | σ + x ∈ S}
      simp only [conv_apply _ _ (measurableSet_shift hS _), mem_ofPred_eq, ← add_assoc]
      --> ⊢ ∫⁻ (x : M), ν {y | σ + x + y ∈ S} ∂cpow ν' n ≤ ∫⁻ (x : M), ν' {y | σ + x + y ∈ S} ∂cpow ν' n
      exact lintegral_mono fun x => h _

lemma cexp_pad (hS : MeasurableSet S) {c : ℝ} (hc : 0 ≤ c) :
    cexp (ν + ofReal c • .dirac 0) S = ofReal (Real.exp c) * cexp ν S := by
  have (n : ℕ) : cpow (ν + ofReal c • .dirac 0) n S =
      ∑ x ∈ Finset.HasAntidiagonal.antidiagonal n, n.choose x.1 * (ofReal c ^ x.1 * cpow ν x.2 S) := by
    induction n generalizing S with
    --> ⊢ (cpow (ν + ofReal c • Measure.dirac 0) 0) S = ∑ x ∈ Finset.HasAntidiagonal.antidiagonal 0, ↑(Nat.choose 0 x.1) * (ofReal c ^ x.1 * (cpow ν x.2) S)
    | zero => simp [cpow]
    | succ n ih =>
      --> ih : ∀ {S : Set M}, MeasurableSet S → (cpow (ν + ofReal c • Measure.dirac 0) n) S = ∑ x ∈ Finset.HasAntidiagonal.antidiagonal n, ↑(n.choose x.1) * (ofReal c ^ x.1 * (cpow ν x.2) S)
      --> ⊢ (cpow (ν + ofReal c • Measure.dirac 0) (n + 1)) S = ∑ x ∈ Finset.HasAntidiagonal.antidiagonal (n + 1), ↑((n + 1).choose x.1) * (ofReal c ^ x.1 * (cpow ν x.2) S)
      rw [cpow, Measure.add_conv, Measure.conv_smul_left, Measure.dirac_zero_conv, Measure.add_apply,
        Finset.sum_antidiagonal_choose_succ_mul fun i j => ofReal c ^ i * cpow ν j S]
      --> ⊢ (ν ∗ cpow (ν + ofReal c • Measure.dirac 0) n) S + (ofReal c • cpow (ν + ofReal c • Measure.dirac 0) n) S = ∑ ij ∈ Finset.HasAntidiagonal.antidiagonal n, ↑(n.choose ij.1) * (ofReal c ^ ij.1 * (cpow ν (ij.2 + 1)) S) + ∑ ij ∈ Finset.HasAntidiagonal.antidiagonal n, ↑(n.choose ij.2) * (ofReal c ^ (ij.1 + 1) * (cpow ν ij.2) S)
      congr 1
      --> ⊢ (ν ∗ cpow (ν + ofReal c • Measure.dirac 0) n) S = ∑ ij ∈ Finset.HasAntidiagonal.antidiagonal n, ↑(n.choose ij.1) * (ofReal c ^ ij.1 * (cpow ν (ij.2 + 1)) S)
      · simp only [cpow, conv_apply _ _ hS, ih (measurableSet_shift hS _), ← mul_assoc]
        --> ⊢ ∫⁻ (x : M), ∑ x_1 ∈ …, ↑(n.choose x_1.1) * ofReal c ^ x_1.1 * (cpow ν x_1.2) {y | x + y ∈ S} ∂ν = ∑ x ∈ Finset.HasAntidiagonal.antidiagonal n, ↑(n.choose x.1) * ofReal c ^ x.1 * ∫⁻ (x_1 : M), (cpow ν x.2) {y | x_1 + y ∈ S} ∂ν
        rw [lintegral_finsetSum _ fun x _ => (measurable_shift _ hS).const_mul _]
        --> ⊢ ∑ b ∈ …, ∫⁻ (a : M), ↑(n.choose b.1) * ofReal c ^ b.1 * (cpow ν b.2) {y | a + y ∈ S} ∂ν = …
        simp only [lintegral_const_mul _ (measurable_shift _ hS)]
      --> ⊢ (ofReal c • cpow (ν + ofReal c • Measure.dirac 0) n) S = ∑ ij ∈ Finset.HasAntidiagonal.antidiagonal n, ↑(n.choose ij.2) * (ofReal c ^ (ij.1 + 1) * (cpow ν ij.2) S)
      · rw [Measure.smul_apply, ih hS, smul_eq_mul, Finset.mul_sum]
        --> ⊢ ∑ i ∈ …, ofReal c * (↑(n.choose i.1) * (ofReal c ^ i.1 * (cpow ν i.2) S)) = ∑ ij ∈ Finset.HasAntidiagonal.antidiagonal n, …
        refine Finset.sum_congr rfl fun x hx => ?_
        --> x : ℕ × ℕ;  hx : x ∈ Finset.HasAntidiagonal.antidiagonal n
        --> ⊢ ofReal c * (↑(n.choose x.1) * (ofReal c ^ x.1 * (cpow ν x.2) S)) = ↑(n.choose x.2) * (ofReal c ^ (x.1 + 1) * (cpow ν x.2) S)
        rw [Nat.choose_symm_of_eq_add (Finset.HasAntidiagonal.mem_antidiagonal.1 hx).symm]; /-> ⊢ ofReal c * (↑(n.choose x.2) * (ofReal c ^ x.1 * (cpow ν x.2) S)) = … -/ ring
  rw [← tsum_ifac_pow hc, ← ENNReal.tsum_mul_right]
  --> ⊢ (cexp (ν + ofReal c • Measure.dirac 0)) S = ∑' (i : ℕ), ifac i * ofReal c ^ i * (cexp ν) S
  simp only [cexp_apply, this, ← ENNReal.tsum_mul_left]
  --> ⊢ ∑' (n : ℕ), ifac n * ∑ x ∈ Finset.HasAntidiagonal.antidiagonal n, ↑(n.choose x.1) * (ofReal c ^ x.1 * (cpow ν x.2) S) = ∑' (i : ℕ) (i_1 : ℕ), ifac i * ofReal c ^ i * (ifac i_1 * (cpow ν i_1) S)
  rw [← ENNReal.tsum_prod, ← Finset.HasAntidiagonal.sigmaAntidiagonalEquivProd.tsum_eq,
    ENNReal.tsum_sigma']
  --> ⊢ … = ∑' (a : ℕ) (b : ↥(Finset.HasAntidiagonal.antidiagonal a)), ifac (Finset.HasAntidiagonal.sigmaAntidiagonalEquivProd ⟨a, b⟩).1 * ofReal c ^ (Finset.HasAntidiagonal.sigmaAntidiagonalEquivProd ⟨a, b⟩).1 * (ifac (Finset.HasAntidiagonal.sigmaAntidiagonalEquivProd ⟨a, b⟩).2 * (cpow ν (Finset.HasAntidiagonal.sigmaAntidiagonalEquivProd ⟨a, b⟩).2) S)
  refine tsum_congr fun n => ?_
  --> n : ℕ
  --> ⊢ … = ∑' (b : ↥(Finset.HasAntidiagonal.antidiagonal n)), ifac (… ⟨n, b⟩).1 * ofReal c ^ (… ⟨n, b⟩).1 * (ifac (… ⟨n, b⟩).2 * (cpow ν (… ⟨n, b⟩).2) S)
  rw [Finset.mul_sum, ← Finset.tsum_subtype]
  --> ⊢ ∑' (x : …), ifac n * (↑(n.choose (↑x).1) * (ofReal c ^ (↑x).1 * (cpow ν (↑x).2) S)) = ∑' (b : ↥(Finset.HasAntidiagonal.antidiagonal n)), …
  refine tsum_congr fun ⟨⟨i, j⟩, h⟩ => ?_
  --> x✝ : ↥(Finset.HasAntidiagonal.antidiagonal n);  i j : ℕ
  --> h : (i, j) ∈ Finset.HasAntidiagonal.antidiagonal n
  --> ⊢ ifac n * (↑(n.choose (↑⟨(i, j), h⟩).1) * (ofReal c ^ (↑⟨(i, j), h⟩).1 * (cpow ν (↑⟨(i, j), h⟩).2) S)) = ifac (… ⟨n, ⟨(i, j), h⟩⟩).1 * ofReal c ^ (… ⟨n, ⟨(i, j), h⟩⟩).1 * (ifac (… ⟨n, ⟨(i, j), h⟩⟩).2 * (cpow ν (… ⟨n, ⟨(i, j), h⟩⟩).2) S)
  obtain rfl := Finset.HasAntidiagonal.mem_antidiagonal.1 h
  --> x✝ : ↥(Finset.HasAntidiagonal.antidiagonal ((i, j).1 + (i, j).2))
  --> h : (i, j) ∈ Finset.HasAntidiagonal.antidiagonal ((i, j).1 + (i, j).2)
  --> ⊢ ifac ((i, j).1 + (i, j).2) * (↑(((i, j).1 + (i, j).2).choose (↑⟨(i, j), h⟩).1) * …) = ifac (… ⟨(i, j).1 + (i, j).2, ⟨(i, j), h⟩⟩).1 * ofReal c ^ (… ⟨(i, j).1 + (i, j).2, ⟨(i, j), h⟩⟩).1 * (ifac (… ⟨(i, j).1 + (i, j).2, ⟨(i, j), h⟩⟩).2 * (cpow ν (… ⟨(i, j).1 + (i, j).2, ⟨(i, j), h⟩⟩).2) S)
  have : ifac (i + j) * (i + j).choose i = ifac i * ifac j := by
    simp (disch := positivity) only [ifac, ← ENNReal.ofReal_natCast, ← ENNReal.ofReal_mul,
      Nat.cast_add_choose]
    --> ⊢ ofReal ((↑(i + j)!)⁻¹ * (↑(i + j)! / (↑i ! * ↑j !))) = ofReal ((↑i !)⁻¹ * (↑j !)⁻¹)
    field_simp
  simp [← mul_assoc, this]; /-> ⊢ ifac i * ifac j * ofReal c ^ i * (cpow ν j) S = ifac i * ofReal c ^ i * ifac j * (cpow ν j) S -/ ring

/-- If no state is more likely to be spoilt by one point of `ν` than by one of `ν'`, up to `D`. -/
theorem cp_hybrid (hS : MeasurableSet S) (hl : ∀ σ x, σ + x ∈ S → σ ∈ S) (D : ℝ)
    (h : ∀ σ ∈ S, ν.real {x | σ + x ∈ S}ᶜ ≤ ν'.real {x | σ + x ∈ S}ᶜ + D) (σ : M) :
    (cp ν').real {x | σ + x ∈ S} ≤ Real.exp D * (cp ν).real {x | σ + x ∈ S} := by
  have h1 : 0 ≤ ν.real univ + |D| := by positivity
  have h2 : 0 ≤ ν'.real univ + (D + |D|) := add_nonneg measureReal_nonneg (add_abs_nonneg D)
  have := cexp_mono (ν' + ofReal (ν.real univ + |D|) • .dirac 0)
    (ν + ofReal (ν'.real univ + (D + |D|)) • .dirac 0) hS (fun σ => ?_) σ
  --> this : (cexp (ν' + ofReal (ν.real univ + |D|) • Measure.dirac 0)) {x | σ + x ∈ S} ≤ (cexp (ν + ofReal (ν'.real univ + (D + |D|)) • Measure.dirac 0)) {x | σ + x ∈ S}
  · rw [cexp_pad _ (measurableSet_shift hS _) h1, cexp_pad _ (measurableSet_shift hS _) h2] at this
    --> this : ofReal (Real.exp (ν.real univ + |D|)) * (cexp ν') {y | σ + y ∈ S} ≤ ofReal (Real.exp (ν'.real univ + (D + |D|))) * (cexp ν) {y | σ + y ∈ S}
    have _ : IsFiniteMeasure (cexp ν) := ⟨by simp [cexp_univ]⟩
    have := ENNReal.toReal_mono (by finiteness) this
    --> this : (… * (cexp ν') {y | σ + y ∈ S}).toReal ≤ (… * (cexp ν) {y | σ + y ∈ S}).toReal
    simp only [cp, measureReal_ennreal_smul_apply, ENNReal.toReal_mul,
      ENNReal.toReal_ofReal (Real.exp_nonneg _), ← measureReal_def] at this ⊢
    --> this : Real.exp (ν.real univ + |D|) * (cexp ν').real {y | σ + y ∈ S} ≤ Real.exp (ν'.real univ + (D + |D|)) * (cexp ν).real {y | σ + y ∈ S}
    --> ⊢ Real.exp (-ν'.real univ) * (cexp ν').real {x | σ + x ∈ S} ≤ Real.exp D * (Real.exp (-ν.real univ) * (cexp ν).real {x | σ + x ∈ S})
    simp only [Real.exp_add, Real.exp_neg] at this ⊢
    --> this : Real.exp (ν.real univ) * Real.exp |D| * (cexp ν').real {y | σ + y ∈ S} ≤ Real.exp (ν'.real univ) * (Real.exp D * Real.exp |D|) * (cexp ν).real {y | σ + y ∈ S}
    --> ⊢ (Real.exp (ν'.real univ))⁻¹ * (cexp ν').real {x | σ + x ∈ S} ≤ Real.exp D * ((Real.exp (ν.real univ))⁻¹ * (cexp ν).real {x | σ + x ∈ S})
    field_simp at this ⊢
    --> this : Real.exp (ν.real univ) * (cexp ν').real {y | σ + y ∈ S} ≤ Real.exp (ν'.real univ) * Real.exp D * (cexp ν).real {y | σ + y ∈ S}
    --> ⊢ Real.exp (ν.real univ) * (cexp ν').real {y | σ + y ∈ S} ≤ Real.exp (ν'.real univ) * Real.exp D * (cexp ν).real {y | σ + y ∈ S}
    linarith
  --> ⊢ (ν' + ofReal (ν.real univ + |D|) • Measure.dirac 0) {x | σ + x ∈ S} ≤ (ν + ofReal (ν'.real univ + (D + |D|)) • Measure.dirac 0) {x | σ + x ∈ S}
  by_cases hσ : σ ∈ S
  --> hσ : σ ∈ S
  · have := h σ hσ
    --> this : ν.real {x | σ + x ∈ S}ᶜ ≤ ν'.real {x | σ + x ∈ S}ᶜ + D
    rw [← ENNReal.toReal_le_toReal (by finiteness) (by finiteness)]
    --> ⊢ (… {x | σ + x ∈ S}).toReal ≤ (… {x | σ + x ∈ S}).toReal
    simp only [← measureReal_def, measureReal_compl (measurableSet_shift hS _)] at this ⊢
    --> this : ν.real univ - ν.real {x | σ + x ∈ S} ≤ ν'.real univ - ν'.real {x | σ + x ∈ S} + D
    --> ⊢ ….real {x | σ + x ∈ S} ≤ ….real {x | σ + x ∈ S}
    have h3 : (Measure.dirac 0).real {x | σ + x ∈ S} = 1 := by simp [Measure.real, hσ]
    rw [measureReal_add_apply, measureReal_add_apply]
    --> ⊢ ν'.real {x | σ + x ∈ S} + (ofReal (ν.real univ + |D|) • Measure.dirac 0).real {x | σ + x ∈ S} ≤ ν.real {x | σ + x ∈ S} + (ofReal (ν'.real univ + (D + |D|)) • Measure.dirac 0).real {x | σ + x ∈ S}
    simp [h1, h2, h3]
    --> ⊢ ν'.real {x | σ + x ∈ S} + (ν.real univ + |D|) ≤ ν.real {x | σ + x ∈ S} + (ν'.real univ + (D + |D|))
    linarith
  --> hσ : σ ∉ S
  · simp [show ∀ x, σ + x ∉ S from fun x h => hσ (hl _ _ h)]

def tail (ν : Measure ℝ≥0∞) (v : ℝ) : ℝ := ν.real (Ioi (ofReal v))

def cpf (ν : Measure ℝ≥0∞) (u : ℝ) : ℝ := (cp ν).real (Iic (ofReal u))

lemma cpf_hybrid (ν ν' : Measure ℝ≥0∞) [IsFiniteMeasure ν] [IsFiniteMeasure ν'] (D : ℝ) {u : ℝ}
    (hu : 0 ≤ u) (h : ∀ v ∈ Icc 0 u, tail ν v ≤ tail ν' v + D) : cpf ν' u ≤ Real.exp D * cpf ν u := by
  have := cp_hybrid ν ν' (S := Iic (ofReal u)) measurableSet_Iic (fun σ x h => le_trans (le_self_add (a := σ)) h) D ?_ 0
  --> this : (cp ν').real {x | 0 + x ∈ Iic (ofReal u)} ≤ Real.exp D * (cp ν).real {x | 0 + x ∈ Iic (ofReal u)}
  · simpa only [zero_add] using! this
  --> ⊢ ∀ σ ∈ Iic (ofReal u), ν.real {x | σ + x ∈ Iic (ofReal u)}ᶜ ≤ ν'.real {x | σ + x ∈ Iic (ofReal u)}ᶜ + D
  intro σ hσ
  --> σ : ℝ≥0∞;  hσ : σ ∈ Iic (ofReal u)
  have h1 : σ ≠ ⊤ := ne_top_of_le_ne_top (by simp) hσ
  have : {x | σ + x ∈ Iic (ofReal u)}ᶜ = Ioi (ofReal (u - σ.toReal)) := by
    ext x
    --> x : ℝ≥0∞  ⊢ x ∈ {x | σ + x ∈ Iic (ofReal u)}ᶜ ↔ x ∈ Ioi (ofReal (u - σ.toReal))
    simp [ENNReal.ofReal_sub, h1, ENNReal.sub_lt_iff_lt_left h1 hσ]
  rw [this]
  --> ⊢ ν.real (Ioi (ofReal (u - σ.toReal))) ≤ ν'.real (Ioi (ofReal (u - σ.toReal))) + D
  exact h _ ⟨sub_nonneg.2 (ENNReal.toReal_le_of_le_ofReal hu hσ), by simp⟩

end St

end
end

section -- S.Tree


/-! The Poisson weighted infinite tree, with weights up to 60.
The types of vertices are 0 (Steiner), 1 (terminal) and 2 (connected for free). -/
set_option autoImplicit false
noncomputable section
namespace St
open MeasureTheory Set ProbabilityTheory
open ENNReal (ofReal)
open scoped ENNReal

def eps : ℝ := 1e-25

lemma eps_pos : 0 < eps := by norm_num [eps]
lemma eps_lt : 0 < 1 - eps := by norm_num [eps]

def tyW : Fin 3 → ℝ := ![(1 - eps) * 0.75, (1 - eps) * 0.25, eps]

lemma tyW_pos (τ : Fin 3) : 0 < tyW τ := by fin_cases τ <;> norm_num [tyW, eps]

def tyLaw : Measure (Fin 3) := .sum fun τ => ofReal (tyW τ) • .dirac τ

lemma tyLaw_singleton (τ : Fin 3) : tyLaw {τ} = ofReal (tyW τ) := Measure.sum_smul_dirac_singleton

instance prob_tyLaw : IsProbabilityMeasure tyLaw := ⟨by
  --> ⊢ tyLaw univ = 1
  simp [tyLaw, ← ENNReal.ofReal_sum_of_nonneg fun τ _ => (tyW_pos τ).le]
  --> ⊢ ∑ i, tyW i = 1
  simp [Fin.sum_univ_three, tyW]; /-> ⊢ (1 - eps) * 0.75 + (1 - eps) * 0.25 + eps = 1 -/ ring⟩

lemma tyLaw_prod {α : Type} [MeasurableSpace α] (μ : Measure α) [SFinite μ] (S : Set (Fin 3 × α)) :
    tyLaw.prod μ S = ∑ τ, ofReal (tyW τ) * μ {x | (τ, x) ∈ S} := by
  rw [tyLaw, Measure.prod_sum_left]
  --> ⊢ (Measure.sum fun i => (ofReal (tyW i) • Measure.dirac i).prod μ) S = ∑ τ, ofReal (tyW τ) * μ {x | (τ, x) ∈ S}
  simp [Measure.prod_smul_left, Measure.dirac_prod, (measurableEmbedding_prodMk_left _).map_apply, preimage]

lemma tyLaw_prod_real {α : Type} [MeasurableSpace α] (μ : Measure α) [IsFiniteMeasure μ]
    (S : Set (Fin 3 × α)) : (tyLaw.prod μ).real S = (1 - eps) * (0.75 * μ.real {x | (0, x) ∈ S} +
      0.25 * μ.real {x | (1, x) ∈ S}) + eps * μ.real {x | (2, x) ∈ S} := by
  rw [Measure.real, tyLaw_prod, ENNReal.toReal_sum (by finiteness)]
  --> ⊢ ∑ a, (ofReal (tyW a) * μ {x | (a, x) ∈ S}).toReal = …
  simp only [ENNReal.toReal_mul, ENNReal.toReal_ofReal (tyW_pos _).le, ← measureReal_def]
  --> ⊢ ∑ x, tyW x * μ.real {x_1 | (x, x_1) ∈ S} = …
  simp [Fin.sum_univ_three, tyW]; /-> ⊢ (1 - eps) * 0.75 * μ.real {x | (0, x) ∈ S} + (1 - eps) * 0.25 * μ.real {x | (1, x) ∈ S} = … -/ ring

abbrev leb : Measure ℝ := volume.restrict (Ioc 0 60)

instance prob_unif : IsProbabilityMeasure ((60⁻¹ : ℝ≥0∞) • leb) := ⟨by simp [ENNReal.inv_mul_cancel]⟩

def labLaw : Measure (ℝ × Fin 3) := ((60⁻¹ : ℝ≥0∞) • leb).prod tyLaw

instance prob_labLaw : IsProbabilityMeasure labLaw := by unfold labLaw; /-> ⊢ IsProbabilityMeasure ((60⁻¹ • leb).prod tyLaw) -/ infer_instance

abbrev Ω0 := List ℕ → ℕ × (ℕ → ℝ × Fin 3)

abbrev Ω := Fin 3 × Ω0

abbrev ipi (ι : Type) {α : Type} [MeasurableSpace α] (μ : Measure α) : Measure (ι → α) :=
  Measure.infinitePi fun _ => μ

abbrev fpi (n : ℕ) {α : Type} [MeasurableSpace α] (μ : Measure α) : Measure (Fin n → α) :=
  Measure.pi fun _ => μ

def P0 : Measure Ω0 := ipi _ ((poissonMeasure 60).prod (ipi ℕ labLaw))

instance prob_P0 : IsProbabilityMeasure P0 := by unfold P0; /-> ⊢ IsProbabilityMeasure (ipi (List ℕ) (Po(60).prod (ipi ℕ labLaw))) -/ infer_instance

abbrev PP : Measure Ω := tyLaw.prod P0

def deg (ω : Ω0) : ℕ := (ω []).1

def lab (ω : Ω0) (i : ℕ) : ℝ × Fin 3 := (ω []).2 i

def sub (ω : Ω0) (i : ℕ) : Ω0 := fun l => ω (i :: l)

def kid (ω : Ω0) (i : ℕ) : ℝ × Ω := ((lab ω i).1, (lab ω i).2, sub ω i)

section
variable {α : Type} [MeasurableSpace α] (μ : Measure α) [IsProbabilityMeasure μ]

lemma ipi_split {ι κ κ' : Type} (e : κ ⊕ κ' ≃ ι) : ∃ E : (ι → α) ≃ᵐ (κ → α) × (κ' → α),
    MeasurePreserving E (ipi ι μ) ((ipi κ μ).prod (ipi κ' μ)) ∧
      ⇑E = fun x => (fun i => x (e (.inl i)), fun i => x (e (.inr i))) := by
  have h1 : MeasurePreserving (MeasurableEquiv.piCongrLeft (fun _ => α) e) (ipi _ μ) (ipi _ μ) :=
    ⟨by fun_prop, Measure.infinitePi_map_piCongrLeft (fun _ => μ) e⟩
  --> h1 : MeasurePreserving (⇑(MeasurableEquiv.piCongrLeft (fun x => α) e)) (ipi (κ ⊕ κ') μ) (ipi ι μ)
  have h2 : MeasurePreserving (MeasurableEquiv.sumPiEquivProdPi fun _ : κ ⊕ κ' => α).symm
      ((ipi κ μ).prod (ipi κ' μ)) (ipi _ μ) := by
    refine ⟨by fun_prop, Measure.eq_infinitePi _ fun s t ht => ?_⟩
    --> s : Finset (κ ⊕ κ');  t : κ ⊕ κ' → Set α;  ht : ∀ (i : κ ⊕ κ'), MeasurableSet (t i)
    --> ⊢ (Measure.map … ((ipi κ μ).prod (ipi κ' μ))) ((↑s).pi t) = ∏ i ∈ s, μ (t i)
    rw [MeasurableEquiv.map_apply, Finset.prod_sum_eq_prod_toLeft_mul_prod_toRight,
      ← Measure.infinitePi_pi (fun _ => μ) fun i _ => ht _,
      ← Measure.infinitePi_pi (fun _ => μ) fun i _ => ht _, ← Measure.prod_prod]
    --> ⊢ ((ipi κ μ).prod (ipi κ' μ)) (⇑… ⁻¹' (↑s).pi t) = ((Measure.infinitePi fun x => μ).prod (Measure.infinitePi fun x => μ)) (((↑s.toLeft).pi fun i => t (Sum.inl i)) ×ˢ (↑s.toRight).pi fun i => t (Sum.inr i))
    congr 1; ext x
    --> x : (κ → α) × (κ' → α)  ⊢ x ∈ … ⁻¹' (↑s).pi t ↔ x ∈ … ×ˢ …
    simp [MeasurableEquiv.coe_sumPiEquivProdPi_symm]
  --> h2 : MeasurePreserving (⇑(MeasurableEquiv.sumPiEquivProdPi fun x => α).symm) ((ipi κ μ).prod (ipi κ' μ)) (ipi (κ ⊕ κ') μ)
  exact ⟨_, (h1.symm _).trans (h2.symm _), rfl⟩

lemma lintegral_take (n : ℕ) (G : (Fin n → α) → ℝ≥0∞) :
    ∫⁻ x, G (fun i => x i) ∂ipi ℕ μ ≤ ∫⁻ x, G x ∂fpi n μ := by
  obtain ⟨E, h, hE⟩ := ipi_split μ (finSumNatEquiv n)
  --> E : (ℕ → α) ≃ᵐ (Fin n → α) × (ℕ → α)
  --> h : MeasurePreserving (⇑E) (ipi ℕ μ) ((ipi (Fin n) μ).prod (ipi ℕ μ))
  --> hE : ⇑E = fun x => (fun i => x ((finSumNatEquiv n) (Sum.inl i)), fun i => x ((finSumNatEquiv n) (Sum.inr i)))
  simpa [hE, Measure.infinitePi_eq_pi] using
    (h.lintegral_map_equiv (fun x => G x.1)).ge.trans (lintegral_prod_le _)

lemma mp_take (n : ℕ) : MeasurePreserving (fun x (i : Fin n) => x i.1) (ipi ℕ μ) (fpi n μ) :=
  ⟨by fun_prop, (Measure.map_infinitePi_infinitePi_of_inj Fin.val_injective).trans
    (Measure.infinitePi_eq_pi _)⟩

lemma ipi_pop : ∃ E : (List ℕ → α) ≃ᵐ α × (ℕ → List ℕ → α),
    MeasurePreserving E (ipi _ μ) (μ.prod (ipi ℕ (ipi _ μ))) ∧
      ⇑E = fun x => (x [], fun i l => x (i :: l)) := by
  obtain ⟨E, h, hE⟩ := ipi_split μ (κ := Unit) (κ' := ℕ × List ℕ) (.ofBijective
    (Sum.elim (fun _ => []) fun x => x.1 :: x.2) ⟨by rintro (a | a) (b | b) <;> simp [Prod.ext_iff],
      by rintro (_ | _) <;> simp⟩)
  --> E : (List ℕ → α) ≃ᵐ (Unit → α) × (ℕ × List ℕ → α)
  --> h : MeasurePreserving (⇑E) (ipi (List ℕ) μ) ((ipi Unit μ).prod (ipi (ℕ × List ℕ) μ))
  --> hE : ⇑E = fun x => (fun i => x ((Equiv.ofBijective (Sum.elim (fun x => []) fun x => x.1 :: x.2) ⋯) (Sum.inl i)), fun i => x ((Equiv.ofBijective (Sum.elim (fun x => []) fun x => x.1 :: x.2) ⋯) (Sum.inr i)))
  refine ⟨E.trans (.prodCongr (.funUnique _ _) (.curry _ _ _)), h.trans (.prod ?_
    ⟨(MeasurableEquiv.curry _ _ _).measurable, Measure.infinitePi_map_curry fun _ _ => μ⟩), ?_⟩
  --> ⊢ MeasurePreserving (⇑(MeasurableEquiv.funUnique Unit α).toEquiv) (ipi Unit μ) μ
  · rw [ipi, Measure.infinitePi_eq_pi]; /-> ⊢ MeasurePreserving (⇑(MeasurableEquiv.funUnique Unit α).toEquiv) (Measure.pi fun x => μ) μ -/ exact measurePreserving_funUnique _ _
  --> ⊢ ⇑(E.trans ((MeasurableEquiv.funUnique Unit α).prodCongr (MeasurableEquiv.curry ℕ (List ℕ) α))) = …
  · rw [MeasurableEquiv.coe_trans, hE]; /-> ⊢ (⇑… ∘ fun x => (fun i => x ((Equiv.ofBijective (Sum.elim (fun x => []) fun x => x.1 :: x.2) ⋯) (Sum.inl i)), fun i => x ((Equiv.ofBijective (Sum.elim (fun x => []) fun x => x.1 :: x.2) ⋯) (Sum.inr i)))) = … -/ rfl

omit [IsProbabilityMeasure μ] in
lemma lintegral_cons [SigmaFinite μ] (n : ℕ) (G : (Fin (n + 1) → α) → ℝ≥0∞) :
    ∫⁻ x, G x ∂fpi (n + 1) μ ≤ ∫⁻ a, ∫⁻ x, G (Fin.cons a x) ∂fpi n μ ∂μ := by
  rw [((measurePreserving_piFinSuccAbove (fun _ => μ) 0).symm _).lintegral_map_equiv]
  --> ⊢ ∫⁻ (a : α × (Fin n → α)), G ((MeasurableEquiv.piFinSuccAbove (fun x => α) 0).symm a) ∂μ.prod (Measure.pi fun j => μ) ≤ …
  refine (lintegral_prod_le _).trans ?_
  --> ⊢ ∫⁻ (x : α), ∫⁻ (y : Fin n → α), G (… (x, y)) ∂Measure.pi fun j => μ ∂μ ≤ …
  simp [Fin.consEquiv]

end

def poi (n : ℕ) : ℝ≥0∞ := ofReal (Real.exp (-60)) * (ifac n * 60 ^ n)

lemma lintegral_poi (f : ℕ → ℝ≥0∞) : ∫⁻ n, f n ∂poissonMeasure 60 = ∑' n, poi n * f n := by
  rw [lintegral_countable']
  --> ⊢ ∑' (a : ℕ), f a * Po(60) {a} = ∑' (n : ℕ), poi n * f n
  refine tsum_congr fun n => ?_
  --> n : ℕ  ⊢ f n * Po(60) {n} = poi n * f n
  rw [poissonMeasure_singleton, div_eq_mul_inv, ENNReal.ofReal_mul (by positivity),
    ENNReal.ofReal_mul (by positivity), poi, ifac]
  --> ⊢ f n * (ofReal (Real.exp (-↑60)) * ofReal (↑60 ^ n) * ofReal (↑n.factorial)⁻¹) = ofReal (Real.exp (-60)) * (ofReal (↑n.factorial)⁻¹ * 60 ^ n) * f n
  simp
  --> ⊢ f n * (ofReal (Real.exp (-60)) * 60 ^ n * ofReal (↑n.factorial)⁻¹) = …
  ring

lemma lintegral_tree (G : (n : ℕ) → (Fin n → ℝ × Fin 3) → (Fin n → Ω0) → ℝ≥0∞) :
    ∫⁻ ω, G (deg ω) (fun i => lab ω i) (fun i => sub ω i) ∂P0 ≤
      ∑' n, poi n * ∫⁻ a, ∫⁻ b, G n a b ∂fpi n P0 ∂fpi n labLaw := by
  obtain ⟨E, h, hE⟩ := ipi_pop ((poissonMeasure 60).prod (ipi ℕ labLaw))
  --> E : (List ℕ → ℕ × (ℕ → ℝ × Fin 3)) ≃ᵐ (ℕ × (ℕ → ℝ × Fin 3)) × (ℕ → List ℕ → ℕ × (ℕ → ℝ × Fin 3))
  --> h : MeasurePreserving (⇑E) (ipi (List ℕ) (Po(60).prod (ipi ℕ labLaw))) ((Po(60).prod (ipi ℕ labLaw)).prod (ipi ℕ (ipi (List ℕ) (Po(60).prod (ipi ℕ labLaw)))))
  --> hE : ⇑E = fun x => (x [], fun i l => x (i :: l))
  have := h.lintegral_map_equiv fun x => G x.1.1 (fun i => x.1.2 i) fun i => x.2 i
  --> this : ∫⁻ (a : (ℕ × (ℕ → ℝ × Fin 3)) × (ℕ → List ℕ → ℕ × (ℕ → ℝ × Fin 3))), G a.1.1 (fun i => a.1.2 ↑i) fun i => a.2 ↑i ∂(Po(60).prod (ipi ℕ labLaw)).prod (ipi ℕ (ipi (List ℕ) (Po(60).prod (ipi ℕ labLaw)))) = ∫⁻ (a : List ℕ → ℕ × (ℕ → ℝ × Fin 3)), G (E a).1.1 (fun i => (E a).1.2 ↑i) fun i => (E a).2 ↑i ∂ipi (List ℕ) (Po(60).prod (ipi ℕ labLaw))
  rw [hE] at this
  --> this : … = ∫⁻ (a : List ℕ → ℕ × (ℕ → ℝ × Fin 3)), G ((fun x => (x [], fun i l => x (i :: l))) a).1.1 (fun i => ((fun x => (x [], fun i l => x (i :: l))) a).1.2 ↑i) fun i => ((fun x => (x [], fun i l => x (i :: l))) a).2 ↑i ∂…
  rw [← lintegral_poi]
  --> ⊢ … ≤ ∫⁻ (n : ℕ), … ∂Po(60)
  refine this.ge.trans <| (lintegral_prod_le _).trans <| (lintegral_prod_le _).trans <|
    lintegral_mono fun n => le_trans ?_ (lintegral_take _ n _)
  --> n : ℕ
  --> ⊢ ∫⁻ (y : ℕ → ℝ × Fin 3), ∫⁻ (y_1 : ℕ → List ℕ → ℕ × (ℕ → ℝ × Fin 3)), G ((n, y), y_1).1.1 (fun i => ((n, y), y_1).1.2 ↑i) fun i => ((n, y), y_1).2 ↑i ∂ipi ℕ (ipi (List ℕ) (Po(60).prod (ipi ℕ labLaw))) ∂ipi ℕ labLaw ≤ ∫⁻ (x : ℕ → ℝ × Fin 3), ∫⁻ (b : Fin n → Ω0), G n (fun i => x ↑i) b ∂fpi n P0 ∂ipi ℕ labLaw
  exact lintegral_mono fun a => lintegral_take P0 n (G n _)

lemma law_kids (S : (n : ℕ) → Set (Fin n → ℝ × Ω)) (hS : ∀ n, MeasurableSet (S n)) :
    P0 {ω | (fun i : Fin _ => kid ω i) ∈ S (deg ω)} =
      ofReal (Real.exp (-60)) * ∑' n, ifac n * fpi n (leb.prod PP) (S n) := by
  obtain ⟨E, h, hE⟩ := ipi_pop ((poissonMeasure 60).prod (ipi ℕ labLaw))
  --> E : (List ℕ → ℕ × (ℕ → ℝ × Fin 3)) ≃ᵐ (ℕ × (ℕ → ℝ × Fin 3)) × (ℕ → List ℕ → ℕ × (ℕ → ℝ × Fin 3))
  --> h : MeasurePreserving (⇑E) (ipi (List ℕ) (Po(60).prod (ipi ℕ labLaw))) ((Po(60).prod (ipi ℕ labLaw)).prod (ipi ℕ (ipi (List ℕ) (Po(60).prod (ipi ℕ labLaw)))))
  --> hE : ⇑E = fun x => (x [], fun i l => x (i :: l))
  have h1 (n : ℕ) := (measurePreserving_pi _ _ fun _ : Fin n =>
    measurePreserving_prodAssoc ((60⁻¹ : ℝ≥0∞) • leb) tyLaw P0).comp <|
    ((measurePreserving_arrowProdEquivProdArrow _ _ _ _ _).symm _).comp
      ((mp_take labLaw n).prod (mp_take P0 n))
  --> h1 : ∀ (n : ℕ), MeasurePreserving ((fun a i => MeasurableEquiv.prodAssoc (a i)) ∘ ⇑(MeasurableEquiv.arrowProdEquivProdArrow (ℝ × Fin 3) Ω0 (Fin n)).symm ∘ Prod.map (fun x i => x ↑i) fun x i => x ↑i) ((ipi ℕ labLaw).prod (ipi ℕ P0)) (Measure.pi fun x => (60⁻¹ • leb).prod (tyLaw.prod P0))
  have := (h.trans (measurePreserving_prodAssoc _ _ _)).measure_preimage_equiv
    {x | (fun i : Fin _ => ((x.2.1 i).1, (x.2.1 i).2, x.2.2 i)) ∈ S x.1}
  --> this : (ipi (List ℕ) (Po(60).prod (ipi ℕ labLaw))) (⇑(E.trans MeasurableEquiv.prodAssoc) ⁻¹' {x | (fun i => ((x.2.1 ↑i).1, (x.2.1 ↑i).2, x.2.2 ↑i)) ∈ S x.1}) = (Po(60).prod ((ipi ℕ labLaw).prod (ipi ℕ (ipi (List ℕ) (Po(60).prod (ipi ℕ labLaw)))))) {x | (fun i => ((x.2.1 ↑i).1, (x.2.1 ↑i).2, x.2.2 ↑i)) ∈ S x.1}
  rw [MeasurableEquiv.coe_trans, hE] at this
  --> this : … ((⇑MeasurableEquiv.prodAssoc ∘ fun x => (x [], fun i l => x (i :: l))) ⁻¹' …) = …
  refine this.trans ?_
  --> ⊢ (Po(60).prod ((ipi ℕ labLaw).prod (ipi ℕ (ipi (List ℕ) (Po(60).prod (ipi ℕ labLaw)))))) {x | (fun i => ((x.2.1 ↑i).1, (x.2.1 ↑i).2, x.2.2 ↑i)) ∈ S x.1} = …
  rw [Measure.prod_apply, lintegral_poi, ← ENNReal.tsum_mul_left]
  --> ⊢ ∑' (n : ℕ), poi n * … (Prod.mk n ⁻¹' …) = ∑' (i : ℕ), ofReal (Real.exp (-60)) * (ifac i * (fpi i (leb.prod PP)) (S i))
  · refine tsum_congr fun n => ?_
    --> n : ℕ  ⊢ … = ofReal (Real.exp (-60)) * (ifac n * (fpi n (leb.prod PP)) (S n))
    have : fpi n (leb.prod PP) = (60 ^ n : ℝ≥0∞) • fpi n (((60⁻¹ : ℝ≥0∞) • leb).prod PP) :=
      Measure.pi_eq fun s _ => by
        --> s : Fin n → Set (ℝ × Ω);  x✝ : ∀ (i : Fin n), MeasurableSet (s i)
        --> ⊢ (60 ^ n • fpi n ((60⁻¹ • leb).prod PP)) (univ.pi s) = ∏ i, (leb.prod PP) (s i)
        rw [Measure.smul_apply, Measure.pi_pi]
        --> ⊢ 60 ^ n • ∏ i, ((60⁻¹ • leb).prod PP) (s i) = ∏ i, (leb.prod PP) (s i)
        simp [Measure.prod_smul_left, Finset.prod_mul_distrib, ← mul_assoc, ← mul_pow, ENNReal.mul_inv_cancel]
    rw [this, Measure.smul_apply, ← (h1 n).measure_preimage (hS n).nullMeasurableSet, poi, mul_assoc, mul_assoc]
    --> ⊢ ofReal (Real.exp (-60)) * (ifac n * (60 ^ n * …)) = ofReal (Real.exp (-60)) * (ifac n * 60 ^ n • ((ipi ℕ labLaw).prod (ipi ℕ P0)) (((fun a i => MeasurableEquiv.prodAssoc (a i)) ∘ ⇑(MeasurableEquiv.arrowProdEquivProdArrow (ℝ × Fin 3) Ω0 (Fin n)).symm ∘ Prod.map (fun x i => x ↑i) fun x i => x ↑i) ⁻¹' S n))
    rfl
  --> ⊢ MeasurableSet {x | (fun i => ((x.2.1 ↑i).1, (x.2.1 ↑i).2, x.2.2 ↑i)) ∈ S x.1}
  · exact measurableSet_setOf.2 (measurable_from_prod_countable_right fun n =>
      measurable_mem.2 ((h1 n).measurable (hS n)))

variable {M : Type} [AddCommMonoid M] [MeasurableSpace M] [MeasurableAdd₂ M] {f : ℝ × Ω → M}

lemma cp_tree (hf : Measurable f) :
    cp ((leb.prod PP).map f) = ofReal (Real.exp (-60)) • cexp ((leb.prod PP).map f) := by
  rw [cp, map_measureReal_apply hf .univ, preimage_univ, ← univ_prod_univ, measureReal_prod_prod]
  --> ⊢ ofReal (Real.exp (-(leb.real univ * PP.real univ))) • cexp (Measure.map f (leb.prod PP)) = …
  simp

lemma law_sum (hf : Measurable f) {S : Set M} (hS : MeasurableSet S) :
    P0.real {ω | ∑ i : Fin (deg ω), f (kid ω i) ∈ S} = (cp ((leb.prod PP).map f)).real S := by
  refine congrArg _ ((law_kids (fun n => {x | ∑ i, f (x i) ∈ S}) fun n => hS.preimage (by fun_prop)).trans ?_)
  --> ⊢ ofReal (Real.exp (-60)) * ∑' (n : ℕ), ifac n * (fpi n (leb.prod PP)) {x | ∑ i, f (x i) ∈ S} = (cp (Measure.map f (leb.prod PP))) S
  simp [cp_tree hf, cexp_apply, pi_sum_mem _ hf _ hS]

lemma mecke (hf : Measurable f) {R : Set ((ℝ × Ω) × M)} (hR : MeasurableSet R) :
    P0 {ω | ∃ j : Fin (deg ω), (kid ω j, ∑ i ∈ {j}ᶜ, f (kid ω i.1)) ∈ R} ≤
      (leb.prod PP).prod (cp ((leb.prod PP).map f)) R := by
  refine (law_kids (fun n => {x | ∃ j, (x j, ∑ i ∈ {j}ᶜ, f (x i)) ∈ R}) fun n => ?_).trans_le ?_
  --> n : ℕ  ⊢ MeasurableSet {x | ∃ j, (x j, ∑ i ∈ {j}ᶜ, f (x i)) ∈ R}
  · rw [setOf_exists]; /-> ⊢ MeasurableSet (⋃ i, {x | (x i, ∑ i ∈ {i}ᶜ, f (x i)) ∈ R}) -/ exact .iUnion fun j => hR.preimage (by fun_prop)
  --> ⊢ ofReal (Real.exp (-60)) * ∑' (n : ℕ), ifac n * (fpi n (leb.prod PP)) {x | ∃ j, (x j, ∑ i ∈ {j}ᶜ, f (x i)) ∈ R} ≤ …
  rw [cp_tree hf, cexp, Measure.prod_smul_right, Measure.prod_sum_right, Measure.smul_apply,
    Measure.sum_apply _ hR, tsum_eq_zero_add' ENNReal.summable, smul_eq_mul]
  --> ⊢ ofReal (Real.exp (-60)) * (ifac 0 * (fpi 0 (leb.prod PP)) … + ∑' (b : ℕ), ifac (b + 1) * (fpi (b + 1) (leb.prod PP)) {x | ∃ j, (x j, ∑ i ∈ {j}ᶜ, f (x i)) ∈ R}) ≤ ofReal (Real.exp (-60)) * ∑' (i : ℕ), ((leb.prod PP).prod (ifac i • cpow (Measure.map f (leb.prod PP)) i)) R
  simp only [IsEmpty.exists_iff, setOf_false, measure_empty, mul_zero, zero_add, setOf_exists]
  --> ⊢ ofReal (Real.exp (-60)) * ∑' (b : ℕ), ifac (b + 1) * (fpi (b + 1) (leb.prod PP)) (⋃ i, {x | (x i, ∑ i ∈ {i}ᶜ, f (x i)) ∈ R}) ≤ …
  gcongr with n
  --> n : ℕ
  --> ⊢ ifac (n + 1) * (fpi (n + 1) (leb.prod PP)) … ≤ ((leb.prod PP).prod (ifac n • cpow (Measure.map f (leb.prod PP)) n)) R
  grw [measure_iUnion_fintype_le, Measure.prod_smul_right, Measure.smul_apply, ← ifac_succ n, smul_eq_mul,
    mul_assoc, ← nsmul_eq_mul, ← Fin.sum_const]
  --> ⊢ ifac (n + 1) * ∑ i, (fpi (n + 1) (leb.prod PP)) … ≤ ifac (n + 1) * ∑ _i, ((leb.prod PP).prod (cpow (Measure.map f (leb.prod PP)) n)) R
  gcongr 2 with j
  --> j : Fin (n + 1);  a✝ : j ∈ Finset.univ
  --> ⊢ (fpi (n + 1) (leb.prod PP)) {x | (x j, ∑ i ∈ {j}ᶜ, f (x i)) ∈ R} ≤ …
  have := (measurePreserving_piFinSuccAbove (fun _ => leb.prod PP) j).measure_preimage_equiv
    {x | (x.1, ∑ i, f (x.2 i)) ∈ R}
  --> this : (Measure.pi fun x => leb.prod PP) (⇑(MeasurableEquiv.piFinSuccAbove (fun x => ℝ × Ω) j) ⁻¹' {x | (x.1, ∑ i, f (x.2 i)) ∈ R}) = ((leb.prod PP).prod (Measure.pi fun j => leb.prod PP)) {x | (x.1, ∑ i, f (x.2 i)) ∈ R}
  convert this.le using 1
  --> ⊢ … = (Measure.pi fun x => leb.prod PP) (⇑(MeasurableEquiv.piFinSuccAbove (fun x => ℝ × Ω) j) ⁻¹' {x | (x.1, ∑ i, f (x.2 i)) ∈ R})
  · congr 1; ext x
    --> x : Fin (n + 1) → ℝ × Ω  ⊢ x ∈ … ↔ x ∈ … ⁻¹' {x | (x.1, ∑ i, f (x.2 i)) ∈ R}
    simp [← Fin.image_succAbove_univ, Fin.removeNth]
    --> ⊢ (x j, ∑ x_1 ∈ Finset.image j.succAbove Finset.univ, f (x x_1)) ∈ R ↔ (x j, ∑ x_1, f (x (j.succAbove x_1))) ∈ R
    rw [Finset.sum_image Fin.succAbove_right_injective.injOn]
  --> ⊢ … = ((leb.prod PP).prod (Measure.pi fun j => leb.prod PP)) {x | (x.1, ∑ i, f (x.2 i)) ∈ R}
  · rw [Measure.prod_apply hR, Measure.prod_apply (by exact hR.preimage (by fun_prop))]
    --> ⊢ ∫⁻ (x : ℝ × Ω), … (Prod.mk x ⁻¹' R) ∂leb.prod PP = ∫⁻ (x : ℝ × Ω), (Measure.pi fun j => leb.prod PP) (Prod.mk x ⁻¹' {x | (x.1, ∑ i, f (x.2 i)) ∈ R}) ∂leb.prod PP
    exact lintegral_congr fun x => (pi_sum_mem _ hf _ (measurable_prodMk_left hR)).symm

end St

end
end

section -- S.Msg


/-! Messages, and the set of messages that the root of a tree can send under all boundary conditions. -/
set_option autoImplicit false
noncomputable section
namespace St
open MeasureTheory Set

def Msg := {m : ℝ × ℝ // 0 ≤ m.1 ∧ m.1 ≤ m.2 ∧ m.2 ≤ 60}

instance metricMsg : MetricSpace Msg := inferInstanceAs (MetricSpace (Subtype _))

instance compactMsg : CompactSpace Msg := by
  refine isCompact_iff_compactSpace.1 (show IsCompact {m : ℝ × ℝ | 0 ≤ m.1 ∧ m.1 ≤ m.2 ∧ m.2 ≤ 60} from ?_)
  --> ⊢ IsCompact {m | 0 ≤ m.1 ∧ m.1 ≤ m.2 ∧ m.2 ≤ 60}
  refine (isCompact_Icc (a := (0, 0)) (b := (60, 60))).of_isClosed_subset
    (.and ?_ (.and ?_ ?_)) fun m h => ⟨Prod.le_def.2 ⟨h.1, h.1.trans h.2.1⟩,
      Prod.le_def.2 ⟨h.2.1.trans h.2.2, h.2.2⟩⟩ <;>
  exact isClosed_le (by fun_prop) (by fun_prop)

/-- The gain from connecting the vertex for free. -/
def Msg.x (m : Msg) : ℝ := m.1.1
/-- The same if the vertex has to be connected. -/
def Msg.z (m : Msg) : ℝ := m.1.2

lemma Msg.ok (m : Msg) : 0 ≤ m.x ∧ m.x ≤ m.z ∧ m.z ≤ 60 := m.2

grind_pattern Msg.ok => m.x
grind_pattern Msg.ok => m.z

@[fun_prop] lemma Msg.continuous_x : Continuous Msg.x := continuous_subtype_val.fst
@[fun_prop] lemma Msg.continuous_z : Continuous Msg.z := continuous_subtype_val.snd

def init (τ : Fin 3) : Msg := ⟨(if τ = 1 then 60 else 0, if τ = 2 then 0 else 60), by grind⟩

@[simp] lemma init_x (τ : Fin 3) : (init τ).x = if τ = 1 then 60 else 0 := rfl
@[simp] lemma init_z (τ : Fin 3) : (init τ).z = if τ = 2 then 0 else 60 := rfl

instance inhabitedMsg : Inhabited Msg := ⟨init 0⟩

def gOf (w : ℝ) (m : Msg) : ℝ := max (m.x - w) 0
def zOf (w : ℝ) (m : Msg) : ℝ := max m.z (m.z - m.x + w)

def comb (a : Msg) (w : ℝ) (m : Msg) : Msg :=
  ⟨(min (a.x + gOf w m) (min a.z (zOf w m)), min a.z (zOf w m)), by grind [gOf, zOf]⟩

lemma comb_z (a : Msg) (w : ℝ) (m : Msg) : (comb a w m).z = min a.z (zOf w m) := rfl
lemma comb_x (a : Msg) (w : ℝ) (m : Msg) : (comb a w m).x = min (a.x + gOf w m) (comb a w m).z := rfl

@[fun_prop] lemma continuous_comb : Continuous fun x : Msg × ℝ × Msg => comb x.1 x.2.1 x.2.2 :=
  Continuous.subtype_mk (by unfold gOf zOf; fun_prop) _

def node (τ : Fin 3) : {n : ℕ} → (Fin n → ℝ) → (Fin n → Msg) → Msg
  | 0, _, _ => init τ
  | _ + 1, w, m => comb (node τ (fun i => w i.succ) fun i => m i.succ) (w 0) (m 0)

/-- The gain from joining two vertices by a free edge. -/
def gain (a b : Msg) : ℝ := a.x + b.x - min a.z b.z

@[fun_prop] lemma continuous_node (τ : Fin 3) (n : ℕ) :
    Continuous fun x : (Fin n → ℝ) × (Fin n → Msg) => node τ x.1 x.2 := by
  induction n with
  | zero => exact continuous_const
  | succ n ih =>
    --> ih : Continuous fun x => node τ x.1 x.2
    exact continuous_comb.comp₂ (ih.comp₂ (e := fun (x : (Fin (n + 1) → ℝ) × (Fin (n + 1) → Msg)) i => x.1 i.succ)
      (f := fun x i => x.2 i.succ) (by fun_prop) (by fun_prop)) (f := fun x => (x.1 0, x.2 0)) (by fun_prop)

lemma lt_node_z {τ : Fin 3} {n : ℕ} {w : Fin n → ℝ} {m : Fin n → Msg} {t : ℝ} :
    t < (node τ w m).z ↔ t < (init τ).z ∧ ∀ i, t < zOf (w i) (m i) := by
  induction n with
  --> w : Fin 0 → ℝ;  m : Fin 0 → Msg
  --> ⊢ t < (node τ w m).z ↔ t < (init τ).z ∧ ∀ (i : Fin 0), t < zOf (w i) (m i)
  | zero => simp [node]
  --> ih : ∀ {w : Fin n → ℝ} {m : Fin n → Msg}, t < (node τ w m).z ↔ t < (init τ).z ∧ ∀ (i : Fin n), t < zOf (w i) (m i)
  --> w : Fin (n + 1) → ℝ;  m : Fin (n + 1) → Msg
  --> ⊢ t < (node τ w m).z ↔ t < (init τ).z ∧ ∀ (i : Fin (n + 1)), t < zOf (w i) (m i)
  | succ n ih => rw [node, comb_z, lt_min_iff, ih, Fin.forall_fin_succ]; /-> ⊢ (t < (init τ).z ∧ ∀ (i : Fin n), t < zOf (w i.succ) (m i.succ)) ∧ t < zOf (w 0) (m 0) ↔ t < (init τ).z ∧ t < zOf (w 0) (m 0) ∧ ∀ (i : Fin n), t < zOf (w i.succ) (m i.succ) -/ tauto

lemma node_x (τ : Fin 3) {n : ℕ} (w : Fin n → ℝ) (m : Fin n → Msg) :
    (node τ w m).x = min ((init τ).x + ∑ i, gOf (w i) (m i)) (node τ w m).z := by
  induction n with
  --> w : Fin 0 → ℝ;  m : Fin 0 → Msg
  | zero => simp [node]; /-> ⊢ (if τ = 1 then 60 else 0) ≤ if τ = 2 then 0 else 60 -/ grind
  | succ n ih =>
    --> ih : ∀ (w : Fin n → ℝ) (m : Fin n → Msg), (node τ w m).x = min ((init τ).x + ∑ i, gOf (w i) (m i)) (node τ w m).z
    --> w : Fin (n + 1) → ℝ;  m : Fin (n + 1) → Msg
    rw [node, comb_x, comb_z, ih, Fin.sum_univ_succ]
    --> ⊢ min (min ((init τ).x + ∑ i, gOf (w i.succ) (m i.succ)) (node τ (fun i => w i.succ) fun i => m i.succ).z + gOf (w 0) (m 0)) (min (node τ (fun i => w i.succ) fun i => m i.succ).z (zOf (w 0) (m 0))) = min ((init τ).x + (gOf (w 0) (m 0) + ∑ i, gOf (w i.succ) (m i.succ))) (min (node τ (fun i => w i.succ) fun i => m i.succ).z (zOf (w 0) (m 0)))
    have : 0 ≤ gOf (w 0) (m 0) := le_max_right _ _
    grind

def top (ξ : Ω) (m : ℕ → Msg) : Msg := node ξ.1 (fun i : Fin (deg ξ.2) => (kid ξ.2 i).1) fun i => m i

@[fun_prop] lemma continuous_lab (i : ℕ) : Continuous fun ω => lab ω i := by unfold lab; /-> ⊢ Continuous fun ω => (ω []).2 i -/ fun_prop
@[fun_prop] lemma continuous_sub' (i : ℕ) : Continuous fun ω => sub ω i := by unfold sub; /-> ⊢ Continuous fun ω l => ω (i :: l) -/ fun_prop
@[fun_prop] lemma continuous_kid (i : ℕ) : Continuous fun ω => kid ω i := by unfold kid lab sub; /-> ⊢ Continuous fun ω => (((ω []).2 i).1, ((ω []).2 i).2, fun l => ω (i :: l)) -/ fun_prop

lemma continuous_top' : Continuous fun x : Ω × (ℕ → Msg) => top x.1 x.2 := by
  have : Continuous fun x : (Fin 3 × ℕ) × Ω0 × (ℕ → Msg) =>
      node x.1.1 (fun i : Fin x.1.2 => (kid x.2.1 i).1) fun i => x.2.2 i :=
    continuous_prod_of_discrete_left.2 fun a => by dsimp only; /-> a : Fin 3 × ℕ  ⊢ Continuous fun x => node a.1 (fun i => (kid x.1 ↑i).1) fun i => x.2 ↑i -/ fun_prop
  exact this.comp (f := fun x : Ω × (ℕ → Msg) => ((x.1.1, (x.1.2 []).1), x.1.2, x.2)) (by fun_prop)

def MS : ℕ → Ω → Set Msg
  | 0, _ => univ
  | d + 1, ξ => top ξ '' {m | ∀ i, m i ∈ MS d (kid ξ.2 i).2}

def MM (ξ : Ω) : Set Msg := {m | ∀ d, m ∈ MS d ξ}

lemma isClosed_all {α ι : Type} [TopologicalSpace α] {p : ι → α → Prop} (h : ∀ i, IsClosed {x | p i x}) :
    IsClosed {x | ∀ i, p i x} := setOf_forall p ▸ isClosed_iInter h

lemma isClosed_ex {α β : Type} [TopologicalSpace α] [TopologicalSpace β] [CompactSpace β]
    {p : α → β → Prop} (h : IsClosed {x : α × β | p x.1 x.2}) : IsClosed {x | ∃ y, p x y} := by
  simpa [image] using isClosedMap_fst_of_compactSpace _ h

lemma isClosed_MS (d : ℕ) {α : Type} [TopologicalSpace α] {ξ : α → Ω} {m : α → Msg}
    (hξ : Continuous ξ := by fun_prop) (hm : Continuous m := by fun_prop) :
    IsClosed {x | m x ∈ MS d (ξ x)} := by
  induction d generalizing α with
  --> ⊢ IsClosed {x | m x ∈ MS 0 (ξ x)}
  | zero => exact isClosed_univ
  | succ d ih =>
    --> ih : ∀ {α : Type} [inst : TopologicalSpace α] {ξ : α → Ω} {m : α → Msg}, Continuous ξ → Continuous m → IsClosed {x | m x ∈ MS d (ξ x)}
    --> ⊢ IsClosed {x | m x ∈ MS (d + 1) (ξ x)}
    exact isClosed_ex (.and (isClosed_all fun i => ih (by fun_prop) (by fun_prop))
      (isClosed_eq (continuous_top'.comp₂ hξ.fst' continuous_snd) hm.fst'))

lemma isClosed_MM {α : Type} [TopologicalSpace α] {ξ : α → Ω} {m : α → Msg}
    (hξ : Continuous ξ := by fun_prop) (hm : Continuous m := by fun_prop) :
    IsClosed {x | m x ∈ MM (ξ x)} := isClosed_all fun d => isClosed_MS d

lemma MS_succ (d : ℕ) (ξ : Ω) : MS (d + 1) ξ ⊆ MS d ξ := by
  induction d generalizing ξ with
  --> ⊢ MS (0 + 1) ξ ⊆ MS 0 ξ
  | zero => exact subset_univ _
  --> ih : ∀ (ξ : Ω), MS (d + 1) ξ ⊆ MS d ξ  ⊢ MS (d + 1 + 1) ξ ⊆ MS (d + 1) ξ
  | succ d ih => exact image_mono fun m h i => ih _ (h i)

lemma exists_all {α : Type} [TopologicalSpace α] [CompactSpace α] {p : ℕ → α → Prop}
    (h : ∀ d, ∃ x, p d x) (h1 : ∀ d x, p (d + 1) x → p d x) (h2 : ∀ d, IsClosed {x | p d x}) :
    ∃ x, ∀ d, p d x := by
  simpa using IsCompact.nonempty_iInter_of_sequence_nonempty_isCompact_isClosed (fun d => {x | p d x})
    h1 h (h2 0).isCompact h2

lemma MM_nonempty (ξ : Ω) : (MM ξ).Nonempty := by
  refine exists_all (fun d => ?_) (fun d => MS_succ d ξ) fun d => isClosed_MS d
  --> d : ℕ  ⊢ ∃ x, x ∈ MS d ξ
  induction d generalizing ξ with
  --> ⊢ ∃ x, x ∈ MS 0 ξ
  | zero => exact univ_nonempty
  --> ih : ∀ (ξ : Ω), ∃ x, x ∈ MS d ξ  ⊢ ∃ x, x ∈ MS (d + 1) ξ
  | succ d ih => choose m h using ih; /-> m : Ω → Msg;  h : ∀ (ξ : Ω), m ξ ∈ MS d ξ -/ exact ⟨_, _, fun i => h _, rfl⟩

lemma mem_MM {ξ : Ω} {a : Msg} : a ∈ MM ξ ↔ ∃ m : Fin (deg ξ.2) → Msg,
    (∀ i : Fin _, m i ∈ MM (kid ξ.2 i).2) ∧ node ξ.1 (fun i => (kid ξ.2 i).1) m = a := by
  constructor
  --> ⊢ a ∈ MM ξ → ∃ m, (∀ (i : Fin (deg ξ.2)), m i ∈ MM (kid ξ.2 ↑i).2) ∧ node ξ.1 (fun i => (kid ξ.2 ↑i).1) m = a
  · intro h
    --> h : a ∈ MM ξ
    obtain ⟨m, hm⟩ := exists_all (fun d => h (d + 1)) (fun d m h => ⟨fun i => MS_succ _ _ (h.1 i), h.2⟩)
      fun d => .and (isClosed_all fun i => isClosed_MS d)
        (isClosed_eq (continuous_top'.comp₂ continuous_const continuous_id) continuous_const)
    --> m : ℕ → Msg;  hm : ∀ (d : ℕ), m ∈ {m | ∀ (i : ℕ), m i ∈ MS d (kid ξ.2 i).2} ∧ top ξ m = a
    exact ⟨fun i => m i, fun i d => (hm d).1 i, (hm 0).2⟩
  --> ⊢ (∃ m, (∀ (i : Fin (deg ξ.2)), m i ∈ MM (kid ξ.2 ↑i).2) ∧ node ξ.1 (fun i => (kid ξ.2 ↑i).1) m = a) → a ∈ MM ξ
  · rintro ⟨m, hm, rfl⟩ d
    --> m : Fin (deg ξ.2) → Msg;  hm : ∀ (i : Fin (deg ξ.2)), m i ∈ MM (kid ξ.2 ↑i).2;  d : ℕ
    --> ⊢ node ξ.1 (fun i => (kid ξ.2 ↑i).1) m ∈ MS d ξ
    refine MS_succ _ _ ⟨fun i => if h : i < _ then m ⟨i, h⟩ else (MM_nonempty (kid ξ.2 i).2).some,
      fun i => ?_, by simp [top]⟩
    --> i : ℕ  ⊢ (fun i => if h : i < deg ξ.2 then m ⟨i, h⟩ else ⋯.some) i ∈ MS d (kid ξ.2 i).2
    dsimp only; split
    --> h✝ : i < deg ξ.2  ⊢ m ⟨i, h✝⟩ ∈ MS d (kid ξ.2 i).2
    exacts [hm ⟨i, _⟩ d, (MM_nonempty _).some_mem d]

instance borelLab : BorelSpace (ℝ × Fin 3) := inferInstance
instance borelNode : BorelSpace (ℕ × (ℕ → ℝ × Fin 3)) := inferInstance
instance borelΩ0 : BorelSpace Ω0 := inferInstance
instance borelΩ : BorelSpace Ω := inferInstance

lemma measurable_hit_closed {C : Set Msg} (h : IsClosed C) : MeasurableSet {ξ | ∃ m ∈ MM ξ, m ∈ C} :=
  (isClosed_ex (p := fun ξ m => m ∈ MM ξ ∧ m ∈ C)
    ((isClosed_MM continuous_fst continuous_snd).inter (h.preimage continuous_snd))).measurableSet

lemma measurable_hit_open {C : Set Msg} (h : IsOpen C) : MeasurableSet {ξ | ∃ m ∈ MM ξ, m ∈ C} := by
  obtain ⟨F, h1, -, rfl, -⟩ := h.exists_iUnion_isClosed
  --> F : ℕ → Set Msg;  h1 : ∀ (n : ℕ), IsClosed (F n);  h : IsOpen (⋃ n, F n)
  --> ⊢ MeasurableSet {ξ | ∃ m ∈ MM ξ, m ∈ ⋃ n, F n}
  convert MeasurableSet.iUnion fun n => measurable_hit_closed (h1 n)
  --> ⊢ {ξ | ∃ m ∈ MM ξ, m ∈ ⋃ n, F n} = ⋃ b, {ξ | ∃ m ∈ MM ξ, m ∈ F b}
  ext; simp; /-> x✝ : Ω  ⊢ (∃ m ∈ MM x✝, ∃ i, m ∈ F i) ↔ ∃ i, ∃ m ∈ MM x✝, m ∈ F i -/ tauto

def hi (f : Msg → ℝ) (ξ : Ω) : ℝ := sSup (f '' MM ξ)

lemma hi_greatest {f : Msg → ℝ} (hf : UpperSemicontinuous f) (ξ : Ω) : IsGreatest (f '' MM ξ) (hi f ξ) := by
  obtain ⟨m, h1, h2⟩ := (hf.upperSemicontinuousOn _).exists_isMaxOn (MM_nonempty ξ)
    (isClosed_MM continuous_const continuous_id).isCompact
  --> m : Msg;  h1 : m ∈ MM ξ;  h2 : IsMaxOn f (MM ξ) m
  have : IsGreatest (f '' MM ξ) (f m) := ⟨⟨m, h1, rfl⟩, forall_mem_image.2 h2⟩
  rwa [hi, this.csSup_eq]

lemma le_hi_iff {f : Msg → ℝ} (hf : UpperSemicontinuous f) {ξ : Ω} {c : ℝ} :
    c ≤ hi f ξ ↔ ∃ m ∈ MM ξ, c ≤ f m := by
  obtain ⟨⟨m, h1, h2⟩, h3⟩ := hi_greatest hf ξ
  --> h3 : hi f ξ ∈ upperBounds (f '' MM ξ);  m : Msg;  h1 : m ∈ MM ξ;  h2 : f m = hi f ξ
  exact ⟨fun h => ⟨m, h1, h2 ▸ h⟩, fun ⟨m, h1, h⟩ => h.trans (h3 ⟨m, h1, rfl⟩)⟩

lemma lt_hi_iff {f : Msg → ℝ} (hf : ∀ m, f m ≤ 60) {ξ : Ω} {c : ℝ} :
    c < hi f ξ ↔ ∃ m ∈ MM ξ, c < f m := by
  rw [hi, lt_csSup_iff ⟨60, forall_mem_image.2 fun m _ => hf m⟩ ((MM_nonempty ξ).image f), exists_mem_image]

lemma measurable_hi {f : Msg → ℝ} (hf : UpperSemicontinuous f) : Measurable (hi f) :=
  measurable_of_Ici fun c => by
    --> ⊢ MeasurableSet (hi f ⁻¹' Ici c)
    simpa [preimage, le_hi_iff hf] using measurable_hit_closed (hf.isClosed_preimage c)

end St

end
end

section -- S.Bdd


/-! Bounded measurable functions and probabilities of predicates. -/
set_option autoImplicit false
noncomputable section
namespace St
open MeasureTheory Set
open ENNReal (ofReal)

instance measMsg : MeasurableSpace Msg := inferInstanceAs (MeasurableSpace (Subtype _))
instance borelMsg : BorelSpace Msg := inferInstanceAs (BorelSpace (Subtype _))

@[fun_prop] def BM {α : Type} [MeasurableSpace α] (f : α → ℝ) : Prop :=
  Measurable f ∧ ∃ C, ∀ x, |f x| ≤ C

variable {α β : Type} [MeasurableSpace α] [MeasurableSpace β] {f g : α → ℝ} {p q r : α → Prop}

lemma ms (h : Measurable p := by fun_prop) : MeasurableSet {x | p x} := measurableSet_setOf.2 h

@[fun_prop] lemma measurable_if [DecidablePred p] {f g : α → β} (hp : Measurable p) (hf : Measurable f)
    (hg : Measurable g) : Measurable fun x => if p x then f x else g x := .ite (ms hp) hf hg

@[fun_prop] lemma BM.measurable (h : BM f) : Measurable f := h.1

@[fun_prop] lemma bm_const (c : ℝ) : BM fun _ : α => c := ⟨by fun_prop, _, fun _ => le_rfl⟩

@[fun_prop] lemma BM.comp (h : BM f) {k : β → α} (hk : Measurable k) : BM fun x => f (k x) :=
  ⟨h.1.comp hk, h.2.imp fun _ h _ => h _⟩

lemma BM.op (hf : BM f) (hg : BM g) (F : ℝ → ℝ → ℝ)
    (h : Continuous fun x : ℝ × ℝ => F x.1 x.2 := by fun_prop) : BM fun x => F (f x) (g x) := by
  obtain ⟨hf, a, ha⟩ := hf
  --> hf : Measurable f;  a : ℝ;  ha : ∀ (x : α), |f x| ≤ a
  obtain ⟨hg, b, hb⟩ := hg
  --> hg : Measurable g;  b : ℝ;  hb : ∀ (x : α), |g x| ≤ b
  obtain ⟨C, hC⟩ := ((isCompact_Icc (a := -a) (b := a)).prod
    (isCompact_Icc (a := -b) (b := b))).exists_bound_of_continuousOn h.continuousOn
  --> C : ℝ;  hC : ∀ x ∈ Icc (-a) a ×ˢ Icc (-b) b, ‖F x.1 x.2‖ ≤ C
  exact ⟨h.measurable.comp (hf.prodMk hg), C, fun x => hC (_, _) ⟨abs_le.1 (ha x), abs_le.1 (hb x)⟩⟩

@[fun_prop] lemma BM.add (hf : BM f) (hg : BM g) : BM fun x => f x + g x := hf.op hg (· + ·)
@[fun_prop] lemma BM.sub (hf : BM f) (hg : BM g) : BM fun x => f x - g x := hf.op hg (· - ·)
@[fun_prop] lemma BM.mul (hf : BM f) (hg : BM g) : BM fun x => f x * g x := hf.op hg (· * ·)
@[fun_prop] lemma BM.max' (hf : BM f) (hg : BM g) : BM fun x => max (f x) (g x) := hf.op hg max
@[fun_prop] lemma BM.min' (hf : BM f) (hg : BM g) : BM fun x => min (f x) (g x) := hf.op hg min
@[fun_prop] lemma BM.neg (hf : BM f) : BM fun x => -f x := hf.op hf fun a _ => -a
@[fun_prop] lemma BM.pow (hf : BM f) (n : ℕ) : BM fun x => f x ^ n := hf.op hf fun a _ => a ^ n
@[fun_prop] lemma BM.div (hf : BM f) (c : ℝ) : BM fun x => f x / c := hf.op hf fun a _ => a / c

@[fun_prop] lemma bm_if [DecidablePred p] (hp : Measurable p) (hf : BM f) (hg : BM g) :
    BM fun x => if p x then f x else g x := by
  obtain ⟨hf, a, ha⟩ := hf
  obtain ⟨hg, b, hb⟩ := hg
  exact ⟨by fun_prop, max a b, fun x => by dsimp only; split <;> simp [*]⟩

@[fun_prop] lemma bm_x {m : α → Msg} (h : Measurable m) : BM fun a => (m a).x :=
  ⟨Msg.continuous_x.measurable.comp h, 60, by grind⟩
@[fun_prop] lemma bm_z {m : α → Msg} (h : Measurable m) : BM fun a => (m a).z :=
  ⟨Msg.continuous_z.measurable.comp h, 60, by grind⟩
@[fun_prop] lemma measurable_x : Measurable Msg.x := Msg.continuous_x.measurable
@[fun_prop] lemma measurable_z : Measurable Msg.z := Msg.continuous_z.measurable

variable {P : Measure α}

lemma pr_congr (h : ∀ x, p x ↔ q x) : P.real {x | p x} = P.real {x | q x} := by simp only [h]

lemma pr_false (h : ∀ x, ¬p x) : P.real {x | p x} = 0 := by simp [h]

lemma pr_true [IsProbabilityMeasure P] (h : ∀ x, p x) : P.real {x | p x} = 1 := by simp [h]

lemma pr_not [IsProbabilityMeasure P] (h : ∀ x, p x ↔ ¬q x) (hq : Measurable q := by fun_prop) :
    P.real {x | p x} = 1 - P.real {x | q x} := (pr_congr h).trans (probReal_compl_eq_one_sub (ms hq))

lemma pr_map {k : α → β} {p : β → Prop} (hk : Measurable k := by fun_prop)
    (hp : Measurable p := by fun_prop) : (P.map k).real {x | p x} = P.real {x | p (k x)} :=
  map_measureReal_apply hk (ms hp)

lemma pr_integral [DecidablePred p] {c : ℝ} (hp : Measurable p := by fun_prop) :
    ∫ x, (if p x then c else 0) ∂P = c * P.real {x | p x} := by
  simpa [indicator, mul_comm] using integral_indicator_const (μ := P) c (ms hp)

lemma int_congr (h : ∀ x, f x = g x) : ∫ x, f x ∂P = ∫ x, g x ∂P := by simp only [h]

variable [IsFiniteMeasure P]

lemma bi (h : BM f := by fun_prop) : Integrable f P :=
  h.2.elim fun C hC => .of_bound h.1.aestronglyMeasurable C (.of_forall hC)

lemma int_mono (h : ∀ x, f x ≤ g x) (hf : BM f := by fun_prop) (hg : BM g := by fun_prop) :
    ∫ x, f x ∂P ≤ ∫ x, g x ∂P := integral_mono (bi hf) (bi hg) h

lemma int_add (hf : BM f := by fun_prop) (hg : BM g := by fun_prop) :
    ∫ x, f x + g x ∂P = ∫ x, f x ∂P + ∫ x, g x ∂P := integral_add (bi hf) (bi hg)

lemma int_sub (hf : BM f := by fun_prop) (hg : BM g := by fun_prop) :
    ∫ x, f x - g x ∂P = ∫ x, f x ∂P - ∫ x, g x ∂P := integral_sub (bi hf) (bi hg)

lemma pr_mono (h : ∀ x, p x → q x) : P.real {x | p x} ≤ P.real {x | q x} := measureReal_mono h

lemma pr_or (h : ∀ x, r x → p x ∨ q x) : P.real {x | r x} ≤ P.real {x | p x} + P.real {x | q x} :=
  (pr_mono h).trans (measureReal_union_le _ _)

lemma pr_add (h : ∀ x, (r x ↔ p x ∨ q x) ∧ (p x → ¬q x)) (hq : Measurable q := by fun_prop) :
    P.real {x | r x} = P.real {x | p x} + P.real {x | q x} :=
  (pr_congr fun x => (h x).1).trans (measureReal_union (disjoint_left.2 fun x => (h x).2) (ms hq))

lemma pr_prod {Q : Measure β} [IsFiniteMeasure Q] {p : α × β → Prop} (hp : Measurable p := by fun_prop) :
    (P.prod Q).real {x | p x} = ∫ x, Q.real {y | p (x, y)} ∂P := by
  rw [Measure.real, Measure.prod_apply (ms hp),
    ← integral_toReal (measurable_measure_prodMk_left (ms hp)).aemeasurable (by simp)]
  --> ⊢ ∫ (a : α), (Q (Prod.mk a ⁻¹' {x | p x})).toReal ∂P = ∫ (x : α), Q.real {y | p (x, y)} ∂P
  rfl

lemma pr_prod' {Q : Measure β} [IsFiniteMeasure Q] {p : α × β → Prop} (hp : Measurable p := by fun_prop) :
    (P.prod Q).real {x | p x} = ∫ y, P.real {x | p (x, y)} ∂Q := by
  rw [← Measure.prod_swap, pr_map, pr_prod]; /-> ⊢ ∫ (x : β), P.real {y | p (x, y).swap} ∂Q = ∫ (y : β), P.real {x | p (x, y)} ∂Q -/ rfl

lemma vol_between {S : Set ℝ} {a b : ℝ} (h1 : Ioo a b ⊆ S) (h2 : S ⊆ Icc a b) :
    volume S = ofReal (b - a) :=
  le_antisymm (Real.volume_Icc ▸ measure_mono h2) (Real.volume_Ioo ▸ measure_mono h1)

lemma pr_leb {p : ℝ → Prop} {a b c : ℝ} (hc : c ≤ b)
    (h : ∀ w ∈ Ioc a b, (w < c → p w) ∧ (p w → w ≤ c)) :
    (volume.restrict (Ioc a b)).real {w | p w} = max (c - a) 0 := by
  rw [measureReal_restrict_apply' measurableSet_Ioc, Measure.real, vol_between (a := a) (b := c),
    ENNReal.toReal_ofReal'] <;> intro w <;> have := h w <;> grind

lemma pr_anti (P : Measure α) [IsFiniteMeasure P] {p : ℝ → α → Prop}
    (h : ∀ u v x, u ≤ v → p v x → p u x := by grind) : Antitone fun u => P.real {x | p u x} :=
  fun _ _ huv => pr_mono fun _ => h _ _ _ huv

lemma layer {a b : ℝ} (hab : a ≤ b) {p : ℝ → α → Prop} (hf : ∀ x, f x ≤ b)
    (h : ∀ x, ∀ w ∈ Ioc a b, (w < f x → p w x) ∧ (p w x → w ≤ f x))
    (hp : Measurable fun x : ℝ × α => p x.1 x.2 := by fun_prop) :
    ∫ u in a..b, P.real {x | p u x} = ∫ x, max (f x - a) 0 ∂P := by
  rw [intervalIntegral.integral_of_le hab, ← pr_prod hp, pr_prod' hp]
  --> ⊢ ∫ (y : α), (volume.restrict (Ioc a b)).real {x | p (x, y).1 (x, y).2} ∂P = ∫ (x : α), max (f x - a) 0 ∂P
  exact int_congr fun x => pr_leb (hf x) (h x)

end St

end
end

section -- S.Lambert


/-! Formal power series: `Lam 1 p q` is `W (q X exp (p X)) / (q X)` for Lambert's `W`. -/
set_option autoImplicit false
noncomputable section
namespace St
open PowerSeries Finset
open scoped Nat

def lamc (e n k : ℕ) : ℝ := ((k : ℝ) + 1) ^ n / ((k + e)! * (n - k)!)

def lam (e n : ℕ) (p q : ℝ) : ℝ := ∑ k ∈ range (n + 1), lamc e n k * ((-q) ^ k * p ^ (n - k))

def Lam (e : ℕ) (p q : ℝ) : ℝ⟦X⟧ := PowerSeries.mk fun n => lam e n p q

@[simp] lemma coeff_Lam (e n : ℕ) (p q : ℝ) : coeff n (Lam e p q) = lam e n p q := coeff_mk _ _

lemma lamc_nonneg (e n k : ℕ) : 0 ≤ lamc e n k := by unfold lamc; /-> ⊢ 0 ≤ (↑k + 1) ^ n / (↑(k + e)! * ↑(n - k)!) -/ positivity

lemma lamc_sum_le (e n : ℕ) {p q : ℝ} (hp : 0 ≤ p) (hq : 0 ≤ q) :
    ∑ k ∈ range (n + 1), lamc e n k * (q ^ k * p ^ (n - k)) ≤ 3 * (3 * (q + p)) ^ n := by
  rw [mul_pow, add_pow, mul_sum, mul_sum]
  --> ⊢ … ≤ ∑ i ∈ range (n + 1), 3 * (3 ^ n * (q ^ i * p ^ (n - i) * ↑(n.choose i)))
  refine sum_le_sum fun k hk => ?_
  --> k : ℕ;  hk : k ∈ range (n + 1)
  --> ⊢ lamc e n k * (q ^ k * p ^ (n - k)) ≤ 3 * (3 ^ n * (q ^ k * p ^ (n - k) * ↑(n.choose k)))
  have hk : k ≤ n := by grind
  have h : ((k : ℝ) + 1) ^ n / n ! ≤ 3 ^ (n + 1) := calc
    _ ≤ Real.exp (k + 1) := Real.pow_div_factorial_le_exp _ (by positivity) _
    _ = Real.exp 1 ^ (k + 1) := by simp
    _ ≤ 3 ^ (k + 1) := by gcongr; /-> ⊢ Real.exp 1 ≤ 3 -/ linarith [Real.exp_one_lt_d9]
    _ ≤ _ := by gcongr; /-> ⊢ 1 ≤ 3 -/ norm_num
  have : lamc e n k ≤ 3 ^ (n + 1) * n.choose k := calc
    _ ≤ ((k : ℝ) + 1) ^ n / (k ! * (n - k)!) := by unfold lamc; gcongr; /-> ⊢ k ≤ k + e -/ omega
    _ = ((k : ℝ) + 1) ^ n / n ! * n.choose k := by rw [Nat.cast_choose ℝ hk]; /-> ⊢ (↑k + 1) ^ n / (↑k ! * ↑(n - k)!) = (↑k + 1) ^ n / ↑n ! * (↑n ! / (↑k ! * ↑(n - k)!)) -/ field_simp
    _ ≤ _ := by gcongr
  grw [this]
  --> ⊢ 3 ^ (n + 1) * ↑(n.choose k) * (q ^ k * p ^ (n - k)) ≤ 3 * (3 ^ n * (q ^ k * p ^ (n - k) * ↑(n.choose k)))
  exact le_of_eq (by ring)

lemma abs_lam_le (e n : ℕ) {p q R : ℝ} (h : |q| + |p| ≤ R) : |lam e n p q| ≤ 3 * (3 * R) ^ n := by
  grw [← h, ← lamc_sum_le e n (abs_nonneg p) (abs_nonneg q), lam, abs_sum_le_sum_abs]
  --> ⊢ ∑ i ∈ range (n + 1), |lamc e n i * ((-q) ^ i * p ^ (n - i))| ≤ ∑ k ∈ range (n + 1), lamc e n k * (|q| ^ k * |p| ^ (n - k))
  simp [abs_of_nonneg (lamc_nonneg _ _ _)]

lemma coeff_subst_X_mul (g f : ℝ⟦X⟧) (n : ℕ) :
    coeff n (subst (X * g) f) = ∑ k ∈ range (n + 1), coeff k f * coeff n ((X * g) ^ k) := by
  rw [coeff_subst' (.of_constantCoeff_zero' (by simp))]
  --> ⊢ ∑ᶠ (d : ℕ), (coeff d) f • (coeff n) ((X * g) ^ d) = ∑ k ∈ range (n + 1), (coeff k) f * (coeff n) ((X * g) ^ k)
  refine finsum_eq_sum_of_support_subset _ fun k hk => ?_
  --> k : ℕ;  hk : k ∈ Function.support fun d => (coeff d) f • (coeff n) ((X * g) ^ d)
  --> ⊢ k ∈ ↑(range (n + 1))
  simp [mul_pow, coeff_X_pow_mul'] at hk
  --> hk : k ≤ n ∧ ¬(coeff k) f = 0 ∧ ¬(coeff (n - k)) (g ^ k) = 0
  grind

lemma Lam_eq_subst (e : ℕ) (p q : ℝ) : Lam e p q = rescale p (exp ℝ) *
    subst (X * (C q * rescale p (exp ℝ))) (PowerSeries.mk fun k => (-1) ^ k * lamc e k k) := by
  ext n
  --> n : ℕ  ⊢ (coeff n) (Lam e p q) = (coeff n) ((rescale p) (exp ℝ) * …)
  rw [mul_comm, coeff_mul]
  --> ⊢ (coeff n) (Lam e p q) = ∑ p_1 ∈ HasAntidiagonal.antidiagonal n, (coeff p_1.1) (subst (X * (C q * (rescale p) (exp ℝ))) …) * (coeff p_1.2) ((rescale p) (exp ℝ))
  have h (g f : ℝ⟦X⟧) (x : ℕ × ℕ) (hx : x ∈ antidiagonal n) :
      coeff x.1 (subst (X * g) f) = ∑ k ∈ range (n + 1), coeff k f * coeff x.1 ((X * g) ^ k) := by
    rw [coeff_subst_X_mul]
    --> ⊢ ∑ k ∈ range (x.1 + 1), … = ∑ k ∈ range (n + 1), (coeff k) f * (coeff x.1) ((X * g) ^ k)
    refine sum_subset (by simp at hx ⊢; omega) fun k _ hk => ?_
    --> k : ℕ;  x✝ : k ∈ range (n + 1);  hk : k ∉ range (x.1 + 1)
    --> ⊢ (coeff k) f * (coeff x.1) ((X * g) ^ k) = 0
    rw [mul_pow, coeff_X_pow_mul', if_neg (by grind), mul_zero]
  rw [sum_congr rfl fun x hx => by rw [h _ _ x hx, sum_mul], sum_comm, coeff_Lam]
  --> ⊢ lam e n p q = ∑ y ∈ range (n + 1), ∑ x ∈ HasAntidiagonal.antidiagonal n, (coeff y) … * (coeff x.1) ((X * (C q * (rescale p) (exp ℝ))) ^ y) * (coeff x.2) ((rescale p) (exp ℝ))
  refine sum_congr rfl fun k hk => ?_
  --> k : ℕ;  hk : k ∈ range (n + 1)
  --> ⊢ lamc e n k * ((-q) ^ k * p ^ (n - k)) = ∑ x ∈ HasAntidiagonal.antidiagonal n, (coeff k) … * (coeff x.1) ((X * (C q * (rescale p) (exp ℝ))) ^ k) * (coeff x.2) ((rescale p) (exp ℝ))
  obtain ⟨i, rfl⟩ : ∃ i, n = k + i := ⟨n - k, by grind⟩
  --> ⊢ lamc e (k + i) k * ((-q) ^ k * p ^ (k + i - k)) = ∑ x ∈ HasAntidiagonal.antidiagonal (k + i), …
  simp_rw [mul_assoc, ← mul_sum, ← coeff_mul, mul_pow, mul_assoc, ← pow_succ, ← map_pow,
    exp_pow_eq_rescale_exp, coeff_X_pow_mul', coeff_C_mul]
  --> ⊢ … = … * if k ≤ k + i then q ^ k * (coeff (k + i - k)) ((rescale p) ((rescale ↑(k + 1)) (exp ℝ))) else 0
  simp [lamc, neg_pow q]
  --> ⊢ (↑k + 1) ^ (k + i) / (↑(k + e)! * ↑i !) * ((-1) ^ k * q ^ k * p ^ i) = (-1) ^ k * ((↑k + 1) ^ k / ↑(k + e)!) * (q ^ k * (p ^ i * ((↑k + 1) ^ i * (↑i !)⁻¹)))
  ring

lemma sum_fwdDiff (n j : ℕ) (q : ℝ) :
    ∑ k ∈ range (n + 1), ((k : ℝ) + q) ^ j / (k ! * (n - k)!) * (-1) ^ k =
      (-1) ^ n / n ! * ((fwdDiff 1)^[n] fun r : ℝ => r ^ j) q := by
  rw [fwdDiff_iter_eq_sum_shift, mul_sum]
  --> ⊢ … = ∑ i ∈ range (n + 1), (-1) ^ n / ↑n ! * ((-1) ^ (n - i) * ↑(n.choose i)) • (q + i • 1) ^ j
  refine sum_congr rfl fun k hk => ?_
  --> k : ℕ;  hk : k ∈ range (n + 1)
  --> ⊢ … = (-1) ^ n / ↑n ! * ((-1) ^ (n - k) * ↑(n.choose k)) • (q + k • 1) ^ j
  obtain ⟨i, rfl⟩ : ∃ i, n = k + i := ⟨n - k, by grind⟩
  --> ⊢ (↑k + q) ^ j / (↑k ! * ↑(k + i - k)!) * (-1) ^ k = (-1) ^ (k + i) / ↑(k + i)! * ((-1) ^ (k + i - k) * ↑((k + i).choose k)) • (q + k • 1) ^ j
  simp [Nat.cast_add_choose, pow_add, add_comm q]
  --> ⊢ (↑k + q) ^ j / (↑k ! * ↑i !) * (-1) ^ k = (-1) ^ k * (-1) ^ i / ↑(k + i)! * ((-1) ^ i * (↑(k + i)! / (↑k ! * ↑i !)) * (↑k + q) ^ j)
  rcases neg_one_pow_eq_or ℝ i with h | h <;> rw [h] <;> field_simp

lemma lam_diag (e n : ℕ) (q : ℝ) :
    lam e n q q = q ^ n * ∑ k ∈ range (n + 1), lamc e n k * (-1) ^ k := by
  rw [mul_sum]
  --> ⊢ lam e n q q = ∑ i ∈ range (n + 1), q ^ n * (lamc e n i * (-1) ^ i)
  refine sum_congr rfl fun k hk => ?_
  --> k : ℕ;  hk : k ∈ range (n + 1)
  --> ⊢ lamc e n k * ((-q) ^ k * q ^ (n - k)) = q ^ n * (lamc e n k * (-1) ^ k)
  rw [← pow_mul_pow_sub q (show k ≤ n by grind), neg_pow]
  --> ⊢ lamc e n k * ((-1) ^ k * q ^ k * q ^ (n - k)) = q ^ k * q ^ (n - k) * (lamc e n k * (-1) ^ k)
  ring

lemma lam_zero_diag (n : ℕ) : lam 0 n 1 1 = (-1) ^ n := by
  simp [lam_diag, lamc, sum_fwdDiff, fwdDiff_iter_eq_factorial, Nat.factorial_ne_zero]

lemma Lam_diag (q : ℝ) : Lam 1 q q = 1 := by
  ext (_ | n)
  --> ⊢ (coeff 0) (Lam 1 q q) = (coeff 0) 1
  · simp [lam, lamc]
  --> n : ℕ  ⊢ (coeff (n + 1)) (Lam 1 q q) = (coeff (n + 1)) 1
  have := sum_fwdDiff (n + 2) (n + 1) 0
  --> this : ∑ k ∈ range (n + 2 + 1), (↑k + 0) ^ (n + 1) / (↑k ! * ↑(n + 2 - k)!) * (-1) ^ k = (-1) ^ (n + 2) / ↑(n + 2)! * (fwdDiff 1)^[n + 2] (fun r => r ^ (n + 1)) 0
  rw [fwdDiff_iter_pow_eq_zero_of_lt (by omega), sum_range_succ'] at this
  --> this : ∑ k ∈ range (n + 2), (↑(k + 1) + 0) ^ (n + 1) / (↑(k + 1)! * ↑(n + 2 - (k + 1))!) * (-1) ^ (k + 1) + (↑0 + 0) ^ (n + 1) / (↑0! * ↑(n + 2 - 0)!) * (-1) ^ 0 = (-1) ^ (n + 2) / ↑(n + 2)! * 0 0
  simp [pow_succ (-1 : ℝ)] at this
  --> this : ∑ x ∈ range (n + 2), (↑x + 1) ^ (n + 1) / (↑(x + 1)! * ↑(n + 1 - x)!) * (-1) ^ x = 0
  simp [lam_diag, lamc, this]

lemma Lam_one_eq (p q : ℝ) : Lam 1 p q = Lam 0 p q * (1 + X * (C q * Lam 1 p q)) := by
  let F (e : ℕ) : ℝ⟦X⟧ := PowerSeries.mk fun k => (-1) ^ k * lamc e k k
  have key (p q : ℝ) : Lam 1 p q - Lam 0 p q * (1 + X * (C q * Lam 1 p q)) = rescale p (exp ℝ) *
      subst (X * (C q * rescale p (exp ℝ))) (F 1 - F 0 - X * F 0 * F 1) := by
    have h : HasSubst (X * (C q * rescale p (exp ℝ))) := .of_constantCoeff_zero' (by simp)
    simp only [subst_sub h, subst_mul h, subst_X h, Lam_eq_subst, F]
    ring
  have h1 : Lam 0 1 1 * (1 + X) = 1 := by
    ext (_ | n) <;> simp [mul_add, lam_zero_diag, pow_succ, -coeff_zero_eq_constantCoeff, coeff_zero_mul_X]
  generalize F 1 - F 0 - X * F 0 * F 1 = G at key
  --> G : ℝ⟦X⟧;  key : ∀ (p q : ℝ), … = (rescale p) (exp ℝ) * subst (X * (C q * (rescale p) (exp ℝ))) G
  have h2 := key 1 1
  --> h2 : Lam 1 1 1 - Lam 0 1 1 * (1 + X * (C 1 * Lam 1 1 1)) = (rescale 1) (exp ℝ) * subst (X * (C 1 * (rescale 1) (exp ℝ))) G
  simp only [Lam_diag, map_one, mul_one, h1, sub_self, rescale_one, RingHom.id_apply, one_mul,
    zero_eq_mul, (isUnit_exp ℝ).ne_zero, false_or] at h2
  --> h2 : subst (X * exp ℝ) G = 0
  have h3 (n : ℕ) : coeff n G = 0 := by
    induction n using Nat.strong_induction_on with | _ n ih
    --> ih : ∀ m < n, (coeff m) G = 0
    have := congrArg (coeff n) h2
    --> this : (coeff n) (subst (X * exp ℝ) G) = (coeff n) 0
    rw [coeff_subst_X_mul, sum_range_succ, sum_eq_zero fun k hk => by simp [ih k (by grind)]] at this
    --> this : 0 + (coeff n) G * (coeff n) ((X * exp ℝ) ^ n) = (coeff n) 0
    simpa [mul_pow, coeff_X_pow_mul'] using this
  rw [← sub_eq_zero, key]
  --> ⊢ (rescale p) (exp ℝ) * subst (X * (C q * (rescale p) (exp ℝ))) G = 0
  refine mul_eq_zero_of_right _ ?_
  --> ⊢ subst (X * (C q * (rescale p) (exp ℝ))) G = 0
  ext n
  --> n : ℕ  ⊢ (coeff n) (subst (X * (C q * (rescale p) (exp ℝ))) G) = (coeff n) 0
  simp [coeff_subst_X_mul, h3]

lemma lam_euler (n : ℕ) (p q : ℝ) :
    lam 1 n p q * (n + 1) = lam 0 n p q + p * coeff n (X * Lam 0 p q) := by
  obtain _ | n := n
  --> ⊢ lam 1 0 p q * (↑0 + 1) = lam 0 0 p q + p * (coeff 0) (X * Lam 0 p q)
  · simp [lam, lamc]
  --> ⊢ lam 1 (n + 1) p q * (↑(n + 1) + 1) = lam 0 (n + 1) p q + p * (coeff (n + 1)) (X * Lam 0 p q)
  simp only [coeff_succ_X_mul, coeff_Lam, lam]
  --> ⊢ (∑ k ∈ range (n + 1 + 1), lamc 1 (n + 1) k * ((-q) ^ k * p ^ (n + 1 - k))) * (↑(n + 1) + 1) = ∑ k ∈ range (n + 1 + 1), lamc 0 (n + 1) k * ((-q) ^ k * p ^ (n + 1 - k)) + p * ∑ k ∈ range (n + 1), lamc 0 n k * ((-q) ^ k * p ^ (n - k))
  rw [sum_range_succ, sum_range_succ _ (n + 1), add_mul, sum_mul, mul_sum, add_right_comm _ _ (∑ _ ∈ _, _),
    ← sum_add_distrib]
  --> ⊢ ∑ i ∈ range (n + 1), lamc 1 (n + 1) i * ((-q) ^ i * p ^ (n + 1 - i)) * (↑(n + 1) + 1) + lamc 1 (n + 1) (n + 1) * ((-q) ^ (n + 1) * p ^ (n + 1 - (n + 1))) * (↑(n + 1) + 1) = ∑ x ∈ range (n + 1), (lamc 0 (n + 1) x * ((-q) ^ x * p ^ (n + 1 - x)) + p * (lamc 0 n x * ((-q) ^ x * p ^ (n - x)))) + lamc 0 (n + 1) (n + 1) * ((-q) ^ (n + 1) * p ^ (n + 1 - (n + 1)))
  congr 1
  --> ⊢ ∑ i ∈ range (n + 1), lamc 1 (n + 1) i * ((-q) ^ i * p ^ (n + 1 - i)) * (↑(n + 1) + 1) = ∑ x ∈ range (n + 1), (lamc 0 (n + 1) x * ((-q) ^ x * p ^ (n + 1 - x)) + p * (lamc 0 n x * ((-q) ^ x * p ^ (n - x))))
  · refine sum_congr rfl fun k hk => ?_
    --> k : ℕ;  hk : k ∈ range (n + 1)
    --> ⊢ lamc 1 (n + 1) k * ((-q) ^ k * p ^ (n + 1 - k)) * (↑(n + 1) + 1) = lamc 0 (n + 1) k * ((-q) ^ k * p ^ (n + 1 - k)) + p * (lamc 0 n k * ((-q) ^ k * p ^ (n - k)))
    obtain ⟨i, rfl⟩ : ∃ i, n = k + i := ⟨n - k, by grind⟩
    --> ⊢ lamc 1 (k + i + 1) k * ((-q) ^ k * p ^ (k + i + 1 - k)) * (↑(k + i + 1) + 1) = lamc 0 (k + i + 1) k * ((-q) ^ k * p ^ (k + i + 1 - k)) + p * (lamc 0 (k + i) k * ((-q) ^ k * p ^ (k + i - k)))
    simp [lamc, add_assoc, Nat.factorial_succ]
    --> ⊢ (↑k + 1) ^ (k + (i + 1)) / ((↑k + 1) * ↑k ! * ((↑i + 1) * ↑i !)) * ((-q) ^ k * p ^ (i + 1)) * (↑k + (↑i + (1 + 1))) = (↑k + 1) ^ (k + (i + 1)) / (↑k ! * ((↑i + 1) * ↑i !)) * ((-q) ^ k * p ^ (i + 1)) + p * ((↑k + 1) ^ (k + i) / (↑k ! * ↑i !) * ((-q) ^ k * p ^ i))
    field_simp
    --> ⊢ (↑k + 1) ^ (k + (i + 1)) * (-q) ^ k * p ^ (i + 1) * (↑k + (↑i + (1 + 1))) = (↑k + 1) * (-q) ^ k * ((↑k + 1) ^ (k + (i + 1)) * p ^ (i + 1) + (↑i + 1) * p * (↑k + 1) ^ (k + i) * p ^ i)
    ring
  --> ⊢ lamc 1 (n + 1) (n + 1) * ((-q) ^ (n + 1) * p ^ (n + 1 - (n + 1))) * (↑(n + 1) + 1) = lamc 0 (n + 1) (n + 1) * ((-q) ^ (n + 1) * p ^ (n + 1 - (n + 1)))
  · simp [lamc, Nat.factorial_succ]
    --> ⊢ (↑n + 1 + 1) ^ (n + 1) / ((↑n + 1 + 1) * ((↑n + 1) * ↑n !)) * (-q) ^ (n + 1) * (↑n + 1 + 1) = (↑n + 1 + 1) ^ (n + 1) / ((↑n + 1) * ↑n !) * (-q) ^ (n + 1)
    field_simp

lemma Lam_euler (p q : ℝ) : Lam 1 p q + X * d⁄dX ℝ (Lam 1 p q) = (1 + C p * X) * Lam 0 p q := by
  ext n
  --> n : ℕ  ⊢ (coeff n) (Lam 1 p q + X * (d⁄dX ℝ) (Lam 1 p q)) = (coeff n) ((1 + C p * X) * Lam 0 p q)
  rw [add_mul, one_mul, mul_assoc, map_add, map_add, coeff_C_mul, coeff_Lam, coeff_Lam, ← lam_euler]
  --> ⊢ lam 1 n p q + (coeff n) (X * (d⁄dX ℝ) (Lam 1 p q)) = lam 1 n p q * (↑n + 1)
  obtain _ | n := n
  --> ⊢ lam 1 0 p q + (coeff 0) (X * (d⁄dX ℝ) (Lam 1 p q)) = lam 1 0 p q * (↑0 + 1)
  · simp
  --> ⊢ lam 1 (n + 1) p q + (coeff (n + 1)) (X * (d⁄dX ℝ) (Lam 1 p q)) = lam 1 (n + 1) p q * (↑(n + 1) + 1)
  · simp [coeff_derivative]; /-> ⊢ lam 1 (n + 1) p q + lam 1 (n + 1) p q * (↑n + 1) = lam 1 (n + 1) p q * (↑n + 1 + 1) -/ ring

/-- The series of `H`. -/
def LamH (p q : ℝ) : ℝ⟦X⟧ := C p + C (-q) * Lam 1 p q

lemma Lam_eq_exp (p q : ℝ) : Lam 1 p q = subst (X * LamH p q) (exp ℝ) := by
  have h1 : d⁄dX ℝ (Lam 1 p q) = Lam 1 p q * d⁄dX ℝ (X * LamH p q) := by
    simp [LamH]
    --> ⊢ (d⁄dX ℝ) (Lam 1 p q) = Lam 1 p q * (-(X * (C q * (d⁄dX ℝ) (Lam 1 p q))) + (C p + -(C q * Lam 1 p q)))
    apply mul_left_cancel₀ X_ne_zero
    --> ⊢ X * (d⁄dX ℝ) (Lam 1 p q) = X * (Lam 1 p q * …)
    linear_combination (1 + X * (C q * Lam 1 p q)) * Lam_euler p q - (1 + C p * X) * Lam_one_eq p q
  have h2 := derivative_subst (f := exp ℝ) (g := X * LamH p q) (.of_constantCoeff_zero' (by simp))
  --> h2 : (d⁄dX ℝ) (subst (X * LamH p q) (exp ℝ)) = subst (X * LamH p q) ((d⁄dX ℝ) (exp ℝ)) * (d⁄dX ℝ) (X * LamH p q)
  rw [derivative_exp] at h2
  --> h2 : (d⁄dX ℝ) (subst (X * LamH p q) (exp ℝ)) = subst (X * LamH p q) (exp ℝ) * (d⁄dX ℝ) (X * LamH p q)
  ext n
  --> n : ℕ  ⊢ (coeff n) (Lam 1 p q) = (coeff n) (subst (X * LamH p q) (exp ℝ))
  induction n using Nat.strong_induction_on with | _ n ih
  --> ih : ∀ m < n, (coeff m) (Lam 1 p q) = (coeff m) (subst (X * LamH p q) (exp ℝ))
  obtain _ | n := n
  --> ih : ∀ m < 0, (coeff m) (Lam 1 p q) = (coeff m) (subst (X * LamH p q) (exp ℝ))
  --> ⊢ (coeff 0) (Lam 1 p q) = (coeff 0) (subst (X * LamH p q) (exp ℝ))
  · rw [coeff_subst_X_mul]; /-> ⊢ (coeff 0) (Lam 1 p q) = ∑ k ∈ range (0 + 1), (coeff k) (exp ℝ) * (coeff 0) ((X * LamH p q) ^ k) -/ simp [lam, lamc]
  --> ih : ∀ m < n + 1, (coeff m) (Lam 1 p q) = (coeff m) (subst (X * LamH p q) (exp ℝ))
  --> ⊢ (coeff (n + 1)) (Lam 1 p q) = (coeff (n + 1)) (subst (X * LamH p q) (exp ℝ))
  apply mul_right_cancel₀ (Nat.cast_add_one_ne_zero (R := ℝ) n)
  --> ⊢ (coeff (n + 1)) (Lam 1 p q) * (↑n + 1) = (coeff (n + 1)) (subst (X * LamH p q) (exp ℝ)) * (↑n + 1)
  rw [← coeff_derivative, ← coeff_derivative, h1, h2, coeff_mul, coeff_mul]
  --> ⊢ ∑ p_1 ∈ HasAntidiagonal.antidiagonal n, (coeff p_1.1) (Lam 1 p q) * (coeff p_1.2) ((d⁄dX ℝ) (X * LamH p q)) = ∑ p_1 ∈ HasAntidiagonal.antidiagonal n, (coeff p_1.1) (subst (X * LamH p q) (exp ℝ)) * (coeff p_1.2) ((d⁄dX ℝ) (X * LamH p q))
  exact sum_congr rfl fun x hx => by rw [ih _ (by simp at hx; /-> x : ℕ × ℕ;  hx : x.1 + x.2 = n  ⊢ x.1 < n + 1 -/ omega)]

lemma hasSum_lam (n : ℕ) (p q : ℝ) :
    HasSum (fun k => coeff n ((X * LamH p q) ^ k) / (k ! : ℝ)) (coeff n (Lam 1 p q)) := by
  rw [Lam_eq_exp, coeff_subst_X_mul]
  --> ⊢ HasSum … (∑ k ∈ range (n + 1), (coeff k) (exp ℝ) * (coeff n) ((X * LamH p q) ^ k))
  simp only [coeff_exp, one_div, map_inv₀, map_natCast, inv_mul_eq_div]
  --> ⊢ HasSum … (∑ x ∈ range (n + 1), (coeff n) ((X * LamH p q) ^ x) / ↑x !)
  refine hasSum_sum_of_ne_finset_zero fun k hk => ?_
  --> k : ℕ;  hk : k ∉ range (n + 1)  ⊢ (coeff n) ((X * LamH p q) ^ k) / ↑k ! = 0
  rw [mul_pow, coeff_X_pow_mul', if_neg (by grind), zero_div]

def lin2 (a b : ℝ) : ℝ × ℝ →L[ℝ] ℝ := a • .fst ℝ ℝ ℝ + b • .snd ℝ ℝ ℝ

@[simp] lemma lin2_apply (a b : ℝ) (x : ℝ × ℝ) : lin2 a b x = a * x.1 + b * x.2 := rfl

lemma hasFDerivAt_lam (n : ℕ) (x : ℝ × ℝ) : HasFDerivAt (fun x : ℝ × ℝ => x.2 * lam 1 n x.1 x.2)
    (lin2 (x.2 * coeff n (X * Lam 0 x.1 x.2)) (lam 0 n x.1 x.2)) x := by
  have := HasFDerivAt.fun_sum (u := range (n + 1)) fun k _ =>
    (((hasFDerivAt_snd (𝕜 := ℝ) (p := x)).fun_neg.pow (k + 1)).fun_mul
      (hasFDerivAt_fst.pow (n - k))).const_mul (-lamc 1 n k)
  --> this : HasFDerivAt (fun y => ∑ i ∈ range (n + 1), -lamc 1 n i * ((-y.2) ^ (i + 1) * y.1 ^ (n - i))) (∑ i ∈ range (n + 1), -lamc 1 n i • ((-x.2) ^ (i + 1) • ((n - i) • x.1 ^ (n - i - 1)) • ContinuousLinearMap.fst ℝ ℝ ℝ + x.1 ^ (n - i) • ((i + 1) • (-x.2) ^ (i + 1 - 1)) • -ContinuousLinearMap.snd ℝ ℝ ℝ)) x
  convert! this using 1
  --> ⊢ (fun x => x.2 * lam 1 n x.1 x.2) = fun y => ∑ i ∈ range (n + 1), -lamc 1 n i * ((-y.2) ^ (i + 1) * y.1 ^ (n - i))
  · ext x
    --> this : HasFDerivAt … (∑ i ∈ range (n + 1), -lamc 1 n i • ((-x✝.2) ^ (i + 1) • ((n - i) • x✝.1 ^ (n - i - 1)) • ContinuousLinearMap.fst ℝ ℝ ℝ + x✝.1 ^ (n - i) • ((i + 1) • (-x✝.2) ^ (i + 1 - 1)) • -ContinuousLinearMap.snd ℝ ℝ ℝ)) x✝
    --> ⊢ x.2 * lam 1 n x.1 x.2 = ∑ i ∈ range (n + 1), -lamc 1 n i * ((-x.2) ^ (i + 1) * x.1 ^ (n - i))
    rw [lam, mul_sum]
    --> ⊢ ∑ i ∈ range (n + 1), x.2 * (lamc 1 n i * ((-x.2) ^ i * x.1 ^ (n - i))) = …
    exact sum_congr rfl fun k _ => by ring
  --> e_4✝ : Prod.instAddCommGroup = Prod.normedAddCommGroup.toAddCommGroup
  --> he✝¹ : Prod.instModule = Prod.normedSpace.toModule
  --> e_6✝ : instTopologicalSpaceProd = PseudoMetricSpace.toUniformSpace.toTopologicalSpace
  --> e_8✝ : Real.instAddCommGroup = Real.normedAddCommGroup.toAddCommGroup
  --> he✝ : Semiring.toModule = RCLike.toInnerProductSpaceReal.toModule
  --> ⊢ lin2 … (lam 0 n x.1 x.2) = ∑ i ∈ range (n + 1), -lamc 1 n i • ((-x.2) ^ (i + 1) • ((n - i) • x.1 ^ (n - i - 1)) • ContinuousLinearMap.fst ℝ ℝ ℝ + x.1 ^ (n - i) • ((i + 1) • (-x.2) ^ (i + 1 - 1)) • -ContinuousLinearMap.snd ℝ ℝ ℝ)
  ext
  --> ⊢ (… ∘SL ContinuousLinearMap.inl ℝ ℝ ℝ) 1 = ((∑ i ∈ range (n + 1), …) ∘SL ContinuousLinearMap.inl ℝ ℝ ℝ) 1
  · obtain _ | n := n
    --> this : HasFDerivAt (fun y => ∑ i ∈ range (0 + 1), -lamc 1 0 i * ((-y.2) ^ (i + 1) * y.1 ^ (0 - i))) (∑ i ∈ range (0 + 1), -lamc 1 0 i • ((-x.2) ^ (i + 1) • ((0 - i) • x.1 ^ (0 - i - 1)) • ContinuousLinearMap.fst ℝ ℝ ℝ + x.1 ^ (0 - i) • …)) x
    --> ⊢ (lin2 (x.2 * (coeff 0) (X * Lam 0 x.1 x.2)) (lam 0 0 x.1 x.2) ∘SL ContinuousLinearMap.inl ℝ ℝ ℝ) 1 = ((∑ i ∈ range (0 + 1), -lamc 1 0 i • ((-x.2) ^ (i + 1) • ((0 - i) • x.1 ^ (0 - i - 1)) • ContinuousLinearMap.fst ℝ ℝ ℝ + x.1 ^ (0 - i) • …)) ∘SL ContinuousLinearMap.inl ℝ ℝ ℝ) 1
    · simp
    --> this : HasFDerivAt (fun y => ∑ i ∈ range (n + 1 + 1), -lamc 1 (n + 1) i * ((-y.2) ^ (i + 1) * y.1 ^ (n + 1 - i))) (∑ i ∈ range (n + 1 + 1), -lamc 1 (n + 1) i • ((-x.2) ^ (i + 1) • ((n + 1 - i) • x.1 ^ (n + 1 - i - 1)) • ContinuousLinearMap.fst ℝ ℝ ℝ + x.1 ^ (n + 1 - i) • …)) x
    --> ⊢ (lin2 (x.2 * (coeff (n + 1)) (X * Lam 0 x.1 x.2)) (lam 0 (n + 1) x.1 x.2) ∘SL ContinuousLinearMap.inl ℝ ℝ ℝ) 1 = ((∑ i ∈ range (n + 1 + 1), -lamc 1 (n + 1) i • ((-x.2) ^ (i + 1) • ((n + 1 - i) • x.1 ^ (n + 1 - i - 1)) • ContinuousLinearMap.fst ℝ ℝ ℝ + x.1 ^ (n + 1 - i) • …)) ∘SL ContinuousLinearMap.inl ℝ ℝ ℝ) 1
    simp [sum_range_succ _ (n + 1), lam, mul_sum, -sum_neg_distrib]
    --> ⊢ ∑ i ∈ range (n + 1), x.2 * (lamc 0 n i * ((-x.2) ^ i * x.1 ^ (n - i))) = ∑ x_1 ∈ range (n + 1), -(lamc 1 (n + 1) x_1 * ((-x.2) ^ (x_1 + 1) * (↑(n + 1 - x_1) * x.1 ^ (n + 1 - x_1 - 1))))
    refine sum_congr rfl fun k hk => ?_
    --> k : ℕ;  hk : k ∈ range (n + 1)
    --> ⊢ x.2 * (lamc 0 n k * ((-x.2) ^ k * x.1 ^ (n - k))) = -(lamc 1 (n + 1) k * ((-x.2) ^ (k + 1) * (↑(n + 1 - k) * x.1 ^ (n + 1 - k - 1))))
    obtain ⟨i, rfl⟩ : ∃ i, n = k + i := ⟨n - k, by grind⟩
    --> ⊢ x.2 * (lamc 0 (k + i) k * ((-x.2) ^ k * x.1 ^ (k + i - k))) = -(lamc 1 (k + i + 1) k * ((-x.2) ^ (k + 1) * (↑(k + i + 1 - k) * x.1 ^ (k + i + 1 - k - 1))))
    simp [lamc, add_assoc, Nat.factorial_succ]
    --> ⊢ x.2 * ((↑k + 1) ^ (k + i) / (↑k ! * ↑i !) * ((-x.2) ^ k * x.1 ^ i)) = -((↑k + 1) ^ (k + (i + 1)) / ((↑k + 1) * ↑k ! * ((↑i + 1) * ↑i !)) * ((-x.2) ^ (k + 1) * ((↑i + 1) * x.1 ^ i)))
    field_simp
    --> ⊢ x.2 * (↑k + 1) * (↑k + 1) ^ (k + i) * (-x.2) ^ k * x.1 ^ i = -(x.1 ^ i * (↑k + 1) ^ (k + (i + 1)) * (-x.2) ^ (k + 1))
    ring
  --> ⊢ (… ∘SL ContinuousLinearMap.inr ℝ ℝ ℝ) 1 = ((∑ i ∈ range (n + 1), …) ∘SL ContinuousLinearMap.inr ℝ ℝ ℝ) 1
  · simp [lam]
    --> ⊢ ∑ k ∈ range (n + 1), lamc 0 n k * ((-x.2) ^ k * x.1 ^ (n - k)) = ∑ x_1 ∈ range (n + 1), lamc 1 n x_1 * (x.1 ^ (n - x_1) * ((↑x_1 + 1) * (-x.2) ^ x_1))
    refine sum_congr rfl fun k hk => ?_
    --> k : ℕ;  hk : k ∈ range (n + 1)
    --> ⊢ lamc 0 n k * ((-x.2) ^ k * x.1 ^ (n - k)) = lamc 1 n k * (x.1 ^ (n - k) * ((↑k + 1) * (-x.2) ^ k))
    simp [lamc, Nat.factorial_succ]
    --> ⊢ (↑k + 1) ^ n / (↑k ! * ↑(n - k)!) * ((-x.2) ^ k * x.1 ^ (n - k)) = (↑k + 1) ^ n / ((↑k + 1) * ↑k ! * ↑(n - k)!) * …
    field_simp

end St

end
end

section -- S.Borel


/-! The Borel transform turns products of power series into convolutions. -/
set_option autoImplicit false
noncomputable section
namespace St
open PowerSeries Finset
open scoped Nat

lemma summable_of_le_exp {f : ℕ → ℝ} {c R : ℝ} (h : ∀ n, |f n| ≤ c * (R ^ n / n !)) : Summable f :=
  .of_norm_bounded ((Real.summable_pow_div_factorial R).mul_left c) h

lemma continuous_tsum_of_le_exp {α : Type} [TopologicalSpace α] {f : ℕ → α → ℝ} {c : ℝ} {R : α → ℝ}
    (hf : ∀ n, Continuous (f n)) (hR : Continuous R) (h : ∀ x n, |f n x| ≤ c * (R x ^ n / n !)) :
    Continuous fun x => ∑' n, f n x := by
  refine continuous_iff_continuousAt.2 fun x => ?_
  --> x : α  ⊢ ContinuousAt (fun x => ∑' (n : ℕ), f n x) x
  refine (continuousOn_tsum (s := {y | |R y| < |R x| + 1}) (fun n => (hf n).continuousOn)
    ((Real.summable_pow_div_factorial (|R x| + 1)).mul_left |c|) fun n y hy => ?_).continuousAt
    ((isOpen_lt hR.abs continuous_const).mem_nhds (by simp))
  --> n : ℕ;  y : α;  hy : y ∈ {y | |R y| < |R x| + 1}  ⊢ ‖f n y‖ ≤ |c| * ((|R x| + 1) ^ n / ↑n !)
  refine (h y n).trans ((le_abs_self _).trans ?_)
  --> ⊢ |c * (R y ^ n / ↑n !)| ≤ |c| * ((|R x| + 1) ^ n / ↑n !)
  rw [abs_mul, abs_div, abs_pow, Nat.abs_cast]
  --> ⊢ |c| * (|R y| ^ n / ↑n !) ≤ |c| * ((|R x| + 1) ^ n / ↑n !)
  gcongr
  --> ⊢ |R y| ≤ |R x| + 1
  exact le_of_lt hy

def GeoB (c R : ℝ) (f : ℝ⟦X⟧) : Prop := ∀ n, |coeff n f| ≤ c * R ^ n

def Geo (f : ℝ⟦X⟧) : Prop := ∃ c R, 0 ≤ R ∧ GeoB c R f

variable {f g : ℝ⟦X⟧} {c d R S : ℝ}

lemma GeoB.nonneg (h : GeoB c R f) : 0 ≤ c := by simpa using (abs_nonneg _).trans (h 0)

lemma GeoB.mono (h : GeoB c R f) (hR : 0 ≤ R) (hS : R ≤ S) : GeoB c S f :=
  fun n => (h n).trans (by have := h.nonneg; /-> this : 0 ≤ c  ⊢ c * R ^ n ≤ c * S ^ n -/ gcongr)

lemma GeoB.mul (hf : GeoB c R f) (hg : GeoB d (2 * R) g) (hR : 0 ≤ R) :
    GeoB (2 * c * d) (2 * R) (f * g) := fun n => by
  --> ⊢ |(coeff n) (f * g)| ≤ 2 * c * d * (2 * R) ^ n
  have := hf.nonneg
  --> this : 0 ≤ c
  have := hg.nonneg
  --> this : 0 ≤ d
  calc
    _ ≤ ∑ k ∈ range (n + 1), c * d * (2 * R) ^ n * (1 / 2) ^ k := by
      grw [coeff_mul, Nat.sum_antidiagonal_eq_sum_range_succ_mk, abs_sum_le_sum_abs]
      --> ⊢ ∑ i ∈ range n.succ, |(coeff (i, n - i).1) f * (coeff (i, n - i).2) g| ≤ …
      refine sum_le_sum fun k hk => ?_
      --> k : ℕ;  hk : k ∈ range n.succ
      --> ⊢ |(coeff (k, n - k).1) f * (coeff (k, n - k).2) g| ≤ c * d * (2 * R) ^ n * (1 / 2) ^ k
      grw [abs_mul, hf _, hg _, ← pow_mul_pow_sub (2 * R) (show k ≤ n by grind)]
      --> ⊢ c * R ^ (k, n - k).1 * (d * (2 * R) ^ (k, n - k).2) ≤ c * d * ((2 * R) ^ k * (2 * R) ^ (n - k)) * (1 / 2) ^ k
      apply le_of_eq
      --> ⊢ c * R ^ (k, n - k).1 * (d * (2 * R) ^ (k, n - k).2) = c * d * ((2 * R) ^ k * (2 * R) ^ (n - k)) * (1 / 2) ^ k
      simp only [mul_pow, div_pow, one_pow]
      --> ⊢ c * R ^ k * (d * (2 ^ (n - k) * R ^ (n - k))) = c * d * (2 ^ k * R ^ k * (2 ^ (n - k) * R ^ (n - k))) * (1 / 2 ^ k)
      field_simp
    _ ≤ _ := by grw [← mul_sum, sum_geometric_two_le]; /-> ⊢ c * d * (2 * R) ^ n * 2 ≤ 2 * c * d * (2 * R) ^ n -/ linarith

lemma Geo.mul (hf : Geo f) (hg : Geo g) : Geo (f * g) := by
  obtain ⟨c, R, hR, hf⟩ := hf
  --> c R : ℝ;  hR : 0 ≤ R;  hf : GeoB c R f
  obtain ⟨d, S, hS, hg⟩ := hg
  --> d S : ℝ;  hS : 0 ≤ S;  hg : GeoB d S g
  exact ⟨_, 2 * (R + S), by linarith, (hf.mono hR (by linarith)).mul (hg.mono hS (by linarith)) (by linarith)⟩

lemma Geo.add (hf : Geo f) (hg : Geo g) : Geo (f + g) := by
  obtain ⟨c, R, hR, hf⟩ := hf
  --> c R : ℝ;  hR : 0 ≤ R;  hf : GeoB c R f
  obtain ⟨d, S, hS, hg⟩ := hg
  --> d S : ℝ;  hS : 0 ≤ S;  hg : GeoB d S g
  refine ⟨c + d, R + S, by linarith, fun n => ?_⟩
  --> n : ℕ  ⊢ |(coeff n) (f + g)| ≤ (c + d) * (R + S) ^ n
  grw [map_add, abs_add_le, add_mul]
  --> ⊢ |(coeff n) f| + |(coeff n) g| ≤ c * (R + S) ^ n + d * (R + S) ^ n
  exact add_le_add (hf.mono hR (by linarith) n) (hg.mono hS (by linarith) n)

lemma geo_C (a : ℝ) : Geo (C a) := ⟨|a|, 1, zero_le_one, fun n => by rw [coeff_C]; /-> ⊢ |if n = 0 then a else 0| ≤ |a| * 1 ^ n -/ split <;> simp⟩

lemma geo_X : Geo X := ⟨1, 1, zero_le_one, fun n => by rw [coeff_X]; /-> ⊢ |if n = 1 then 1 else 0| ≤ 1 * 1 ^ n -/ split <;> simp⟩

lemma geo_one : Geo 1 := by simpa using geo_C 1

lemma Geo.pow (hf : Geo f) (n : ℕ) : Geo (f ^ n) := by
  induction n with
  --> ⊢ Geo (f ^ 0)
  | zero => exact geo_one
  --> ih : Geo (f ^ n)  ⊢ Geo (f ^ (n + 1))
  | succ n ih => exact ih.mul hf

def bor (f : ℝ⟦X⟧) (u : ℝ) : ℝ := ∑' n, coeff n f * (u ^ n / n !)

lemma GeoB.term (h : GeoB c R f) (u : ℝ) (n : ℕ) :
    |coeff n f * (u ^ n / n !)| ≤ c * ((R * |u|) ^ n / n !) := by
  grw [abs_mul, h n, abs_div, abs_pow, Nat.abs_cast]
  --> ⊢ c * R ^ n * (|u| ^ n / ↑n !) ≤ c * ((R * |u|) ^ n / ↑n !)
  exact le_of_eq (by ring)

lemma Geo.hasSum (hf : Geo f) (u : ℝ) : HasSum (fun n => coeff n f * (u ^ n / n !)) (bor f u) := by
  obtain ⟨c, R, -, hf⟩ := hf
  --> c R : ℝ;  hf : GeoB c R f
  exact (summable_of_le_exp (hf.term u)).hasSum

lemma Geo.continuous (hf : Geo f) : Continuous (bor f) := by
  obtain ⟨c, R, -, hf⟩ := hf
  --> c R : ℝ;  hf : GeoB c R f
  exact continuous_tsum_of_le_exp (by fun_prop) (by fun_prop) hf.term

lemma bor_add (hf : Geo f) (hg : Geo g) (u : ℝ) : bor (f + g) u = bor f u + bor g u := by
  simpa [bor, add_mul] using ((hf.hasSum u).add (hg.hasSum u)).tsum_eq

lemma bor_C_mul (a : ℝ) (f : ℝ⟦X⟧) (u : ℝ) : bor (C a * f) u = a * bor f u := by
  simp [bor, mul_assoc, tsum_mul_left]

@[simp] lemma bor_C (a u : ℝ) : bor (C a) u = a := by simp [bor, coeff_C]

@[simp] lemma bor_one (u : ℝ) : bor 1 u = 1 := by simp [bor, coeff_one]

def vconv (f g : ℝ → ℝ) (u : ℝ) : ℝ := ∫ v in 0..u, f (u - v) * g v

lemma vconv_comm (f g : ℝ → ℝ) (u : ℝ) : vconv f g u = vconv g f u := by
  simpa [vconv, mul_comm] using intervalIntegral.integral_comp_sub_left (a := 0) (b := u)
    (fun v => g (u - v) * f v) u

lemma beta_nat (u : ℝ) (i j : ℕ) :
    ∫ v in 0..u, (u - v) ^ i / i ! * (v ^ j / j !) = u ^ (i + j + 1) / (i + j + 1)! := by
  have hd (j : ℕ) (v : ℝ) : HasDerivAt (fun v : ℝ => v ^ (j + 1) / (j + 1)!) (v ^ j / j !) v :=
    ((hasDerivAt_pow (j + 1) v).div_const _).congr_deriv (by simp [Nat.factorial_succ]; /-> v : ℝ  ⊢ (↑j + 1) * v ^ j / ((↑j + 1) * ↑j !) = v ^ j / ↑j ! -/ field_simp)
  induction i generalizing j with
  --> ⊢ ∫ (v : ℝ) in 0..u, (u - v) ^ 0 / ↑0! * (v ^ j / ↑j !) = u ^ (0 + j + 1) / ↑(0 + j + 1)!
  | zero => simp [Nat.factorial_succ, div_div]
  | succ i ih =>
    --> ih : ∀ (j : ℕ), ∫ (v : ℝ) in 0..u, (u - v) ^ i / ↑i ! * (v ^ j / ↑j !) = u ^ (i + j + 1) / ↑(i + j + 1)!
    --> ⊢ ∫ (v : ℝ) in 0..u, (u - v) ^ (i + 1) / ↑(i + 1)! * (v ^ j / ↑j !) = u ^ (i + 1 + j + 1) / ↑(i + 1 + j + 1)!
    rw [intervalIntegral.integral_mul_deriv_eq_deriv_mul (fun v _ => (hd i _).comp_const_sub u v)
      (fun v _ => hd j v) (Continuous.intervalIntegrable (by fun_prop) _ _)
      (Continuous.intervalIntegrable (by fun_prop) _ _)]
    --> ⊢ (u - u) ^ (i + 1) / ↑(i + 1)! * (u ^ (j + 1) / ↑(j + 1)!) - (u - 0) ^ (i + 1) / ↑(i + 1)! * (0 ^ (j + 1) / ↑(j + 1)!) - ∫ (x : ℝ) in 0..u, -((u - x) ^ i / ↑i !) * (x ^ (j + 1) / ↑(j + 1)!) = …
    simp [ih, add_right_comm i 1 j, ← add_assoc]

lemma hasSum_antidiagonal {F : ℕ × ℕ → ℝ} {a : ℝ} (h : HasSum F a) :
    HasSum (fun n => ∑ x ∈ antidiagonal n, F x) a :=
  (HasAntidiagonal.sigmaAntidiagonalEquivProd.hasSum_iff.2 h).sigma fun n => (antidiagonal n).hasSum F

lemma bor_conv (hf : Geo f) (hg : Geo g) (u : ℝ) : vconv (bor f) (bor g) u = bor (X * (f * g)) u := by
  have hs (a b : ℝ) := summable_mul_of_summable_norm (hf.hasSum a).summable.norm (hg.hasSum b).summable.norm
  --> hs : ∀ (a b : ℝ), Summable fun x => (coeff x.1) f * (a ^ x.1 / ↑x.1!) * ((coeff x.2) g * (b ^ x.2 / ↑x.2!))
  have := intervalIntegral.hasSum_integral_of_dominated_convergence (a := 0) (b := u)
    (μ := MeasureTheory.volume) _ (fun n => Continuous.aestronglyMeasurable (by fun_prop))
    (fun n => .of_forall fun v hv => ?_) (.of_forall fun _ _ => (hs u u).norm) intervalIntegrable_const
    (.of_forall fun v _ => (hf.hasSum (u - v)).mul (hg.hasSum v) (hs _ _))
  --> this : HasSum (fun n => ∫ (t : ℝ) in 0..u, (coeff n.1) f * ((u - t) ^ n.1 / ↑n.1!) * ((coeff n.2) g * (t ^ n.2 / ↑n.2!))) (∫ (t : ℝ) in 0..u, bor f (u - t) * bor g t)
  · rw [bor, ((geo_X.mul (hf.mul hg)).hasSum u).summable.tsum_eq_zero_add, coeff_zero_X_mul, zero_mul,
      zero_add]
    --> ⊢ vconv (bor f) (bor g) u = ∑' (b : ℕ), (coeff (b + 1)) (X * (f * g)) * (u ^ (b + 1) / ↑(b + 1)!)
    refine (hasSum_antidiagonal this).tsum_eq.symm.trans (tsum_congr fun n => ?_)
    --> n : ℕ
    --> ⊢ ∑ x ∈ HasAntidiagonal.antidiagonal n, ∫ (t : ℝ) in 0..u, (coeff x.1) f * ((u - t) ^ x.1 / ↑x.1!) * ((coeff x.2) g * (t ^ x.2 / ↑x.2!)) = (coeff (n + 1)) (X * (f * g)) * (u ^ (n + 1) / ↑(n + 1)!)
    rw [coeff_succ_X_mul, coeff_mul, sum_mul]
    --> ⊢ … = ∑ i ∈ HasAntidiagonal.antidiagonal n, (coeff i.1) f * (coeff i.2) g * (u ^ (n + 1) / ↑(n + 1)!)
    refine sum_congr rfl fun x hx => ?_
    --> x : ℕ × ℕ;  hx : x ∈ HasAntidiagonal.antidiagonal n
    --> ⊢ … = (coeff x.1) f * (coeff x.2) g * (u ^ (n + 1) / ↑(n + 1)!)
    rw [← mem_antidiagonal.1 hx, ← beta_nat, ← intervalIntegral.integral_const_mul]
    --> ⊢ … = ∫ (x_1 : ℝ) in 0..u, (coeff x.1) f * (coeff x.2) g * ((u - x_1) ^ x.1 / ↑x.1! * (x_1 ^ x.2 / ↑x.2!))
    congr! 2
    --> ⊢ (coeff x.1) f * ((u - x✝) ^ x.1 / ↑x.1!) * ((coeff x.2) g * (x✝ ^ x.2 / ↑x.2!)) = (coeff x.1) f * (coeff x.2) g * ((u - x✝) ^ x.1 / ↑x.1! * (x✝ ^ x.2 / ↑x.2!))
    ring
  --> n : ℕ × ℕ;  v : ℝ;  hv : v ∈ Set.uIoc 0 u
  --> ⊢ ‖(coeff n.1) f * ((u - v) ^ n.1 / ↑n.1!) * ((coeff n.2) g * (v ^ n.2 / ↑n.2!))‖ ≤ ‖(coeff n.1) f * (u ^ n.1 / ↑n.1!) * ((coeff n.2) g * (u ^ n.2 / ↑n.2!))‖
  · simp only [norm_mul, norm_div, norm_pow, Real.norm_eq_abs]
    --> ⊢ |(coeff n.1) f| * (|u - v| ^ n.1 / |↑n.1!|) * (|(coeff n.2) g| * (|v| ^ n.2 / |↑n.2!|)) ≤ |(coeff n.1) f| * (|u| ^ n.1 / |↑n.1!|) * (|(coeff n.2) g| * (|u| ^ n.2 / |↑n.2!|))
    have : |u - v| ≤ |u| ∧ |v| ≤ |u| := by rw [Set.mem_uIoc] at hv; /-> hv : 0 < v ∧ v ≤ u ∨ u < v ∧ v ≤ 0 -/ grind
    grw [this.1, this.2]

lemma bor_integral (hf : Geo f) (u : ℝ) : ∫ v in 0..u, bor f v = bor (X * f) u := by
  simpa [vconv] using bor_conv geo_one hf u

lemma hasSum_bor_exp (hg : Geo g) (h : ∀ n, HasSum (fun k => coeff n (g ^ k) / (k ! : ℝ)) (coeff n f))
    (u : ℝ) : HasSum (fun k => bor (g ^ k) u / k !) (bor f u) := by
  have hs : Summable fun x : ℕ × ℕ => coeff x.2 (g ^ x.1) * (u ^ x.2 / x.2 !) / x.1 ! := by
    obtain ⟨c, R, hR, hg⟩ := hg
    --> c R : ℝ;  hR : 0 ≤ R;  hg : GeoB c R g
    have (k : ℕ) : GeoB ((2 * c) ^ k) (2 * R) (g ^ k) := by
      induction k with
      --> ⊢ GeoB ((2 * c) ^ 0) (2 * R) (g ^ 0)
      | zero => rintro (_ | n) <;> simp; /-> n : ℕ  ⊢ 0 ≤ (2 * R) ^ (n + 1) -/ positivity
      --> ih : GeoB ((2 * c) ^ k) (2 * R) (g ^ k)  ⊢ GeoB ((2 * c) ^ (k + 1)) (2 * R) (g ^ (k + 1))
      | succ k ih => simpa only [pow_succ'] using hg.mul ih hR
    refine .of_norm_bounded (summable_mul_of_summable_norm (Real.summable_pow_div_factorial (2 * c)).norm
      (Real.summable_pow_div_factorial (2 * R * |u|)).norm) fun x => ?_
    --> x : ℕ × ℕ
    --> ⊢ ‖(coeff x.2) (g ^ x.1) * (u ^ x.2 / ↑x.2!) / ↑x.1!‖ ≤ (2 * c) ^ x.1 / ↑x.1! * ((2 * R * |u|) ^ x.2 / ↑x.2!)
    grw [Real.norm_eq_abs, abs_div, (this _).term, Nat.abs_cast, mul_div_right_comm]
  convert hs.hasSum.prod_fiberwise fun k => ((hg.pow k).hasSum u).div_const (k ! : ℝ)
  --> ⊢ bor f u = ∑' (b : ℕ × ℕ), (coeff b.2) (g ^ b.1) * (u ^ b.2 / ↑b.2!) / ↑b.1!
  rw [← (Equiv.prodComm _ _).tsum_eq]
  --> ⊢ bor f u = ∑' (c : ℕ × ℕ), (coeff ((Equiv.prodComm ℕ ℕ) c).2) (g ^ ((Equiv.prodComm ℕ ℕ) c).1) * (u ^ ((Equiv.prodComm ℕ ℕ) c).2 / ↑((Equiv.prodComm ℕ ℕ) c).2!) / ↑((Equiv.prodComm ℕ ℕ) c).1!
  refine (hs.prod_symm.hasSum.prod_fiberwise fun n => ?_).tsum_eq
  --> n : ℕ
  --> ⊢ HasSum (fun c => (coeff (n, c).swap.2) (g ^ (n, c).swap.1) * (u ^ (n, c).swap.2 / ↑(n, c).swap.2!) / ↑(n, c).swap.1!) ((coeff n) f * (u ^ n / ↑n !))
  simpa [div_mul_eq_mul_div] using (h n).mul_right (u ^ n / n !)

end St

end
end

section -- S.Special



/-! The special functions of the replica-symmetric solution. -/
set_option autoImplicit false
noncomputable section
namespace St
open PowerSeries
open scoped Nat

def Ser (e b : ℕ) (p q : ℝ) : ℝ := ∑' n, lam e n p q / (n + b)!

def fJ (p q u : ℝ) : ℝ := q * Ser 1 0 (p * u) (q * u)
def fH (p q u : ℝ) : ℝ := p - fJ p q u
def fW (p q u : ℝ) : ℝ := q * u * Ser 1 1 (p * u) (q * u)
def fK (p q u : ℝ) : ℝ := p * u - fW p q u
def fΨ (p q u : ℝ) : ℝ := Ser 0 0 (p * u) (q * u)
def fρ (p q u : ℝ) : ℝ := 1 - q * u * Ser 0 1 (p * u) (q * u)
def fσ (p q u : ℝ) : ℝ := u - q * u ^ 2 * Ser 0 2 (p * u) (q * u)
def fC (p q u : ℝ) : ℝ := p * fK p q u - 0.5 * p * (p * u) + fH p q u - p
  + q * Ser 1 1 (p * u) (q * u) + p * (q * u) * Ser 1 2 (p * u) (q * u)

lemma abs_ser_term (e b n : ℕ) {p q R : ℝ} (h : |q| + |p| ≤ R) :
    |lam e n p q / (n + b)!| ≤ 3 * ((3 * R) ^ n / n !) := by
  grw [abs_div, Nat.abs_cast, ← mul_div_assoc, ← abs_lam_le e n h]
  --> ⊢ |lam e n p q| / ↑(n + b)! ≤ |lam e n p q| / ↑n !
  gcongr; /-> ⊢ n ≤ n + b -/ omega

lemma summable_ser (e b : ℕ) (p q : ℝ) : Summable fun n => lam e n p q / (n + b)! :=
  summable_of_le_exp fun n => abs_ser_term e b n le_rfl

@[fun_prop] lemma continuous_Ser (e b : ℕ) : Continuous fun x : ℝ × ℝ => Ser e b x.1 x.2 :=
  continuous_tsum_of_le_exp (by unfold lam; fun_prop) (by fun_prop) fun x n => abs_ser_term e b n le_rfl

section
variable {α : Type} [TopologicalSpace α] {p q u : α → ℝ} (hp : Continuous p) (hq : Continuous q)
  (hu : Continuous u)
include hp hq hu
@[fun_prop] lemma continuous_fJ : Continuous fun x => fJ (p x) (q x) (u x) := by unfold fJ; /-> ⊢ Continuous fun x => q x * Ser 1 0 (p x * u x) (q x * u x) -/ fun_prop
@[fun_prop] lemma continuous_fH : Continuous fun x => fH (p x) (q x) (u x) := by unfold fH; /-> ⊢ Continuous fun x => p x - fJ (p x) (q x) (u x) -/ fun_prop
@[fun_prop] lemma continuous_fK : Continuous fun x => fK (p x) (q x) (u x) := by unfold fK fW; /-> ⊢ Continuous fun x => p x * u x - q x * u x * Ser 1 1 (p x * u x) (q x * u x) -/ fun_prop
@[fun_prop] lemma continuous_fΨ : Continuous fun x => fΨ (p x) (q x) (u x) := by unfold fΨ; /-> ⊢ Continuous fun x => Ser 0 0 (p x * u x) (q x * u x) -/ fun_prop
@[fun_prop] lemma continuous_fρ : Continuous fun x => fρ (p x) (q x) (u x) := by unfold fρ; /-> ⊢ Continuous fun x => 1 - q x * u x * Ser 0 1 (p x * u x) (q x * u x) -/ fun_prop
@[fun_prop] lemma continuous_fσ : Continuous fun x => fσ (p x) (q x) (u x) := by unfold fσ; /-> ⊢ Continuous fun x => u x - q x * u x ^ 2 * Ser 0 2 (p x * u x) (q x * u x) -/ fun_prop
@[fun_prop] lemma continuous_fC : Continuous fun x => fC (p x) (q x) (u x) := by unfold fC; /-> ⊢ Continuous fun x => p x * fK (p x) (q x) (u x) - 0.5 * p x * (p x * u x) + fH (p x) (q x) (u x) - p x + q x * Ser 1 1 (p x * u x) (q x * u x) + p x * (q x * u x) * Ser 1 2 (p x * u x) (q x * u x) -/ fun_prop
end

lemma geo_Lam (e : ℕ) (p q : ℝ) : Geo (Lam e p q) :=
  ⟨3, 3 * (|q| + |p|), by positivity, fun n => by simpa using abs_lam_le e n le_rfl⟩

lemma geo_LamH (p q : ℝ) : Geo (LamH p q) := (geo_C _).add ((geo_C _).mul (geo_Lam _ _ _))

macro "geo" : tactic => `(tactic| repeat' with_reducible first
  | apply geo_Lam | apply geo_LamH | apply geo_C | apply geo_X | apply geo_one | apply Geo.add
  | apply Geo.mul | apply Geo.pow)

lemma bor_Lam (e b : ℕ) (p q u : ℝ) : bor (X ^ b * Lam e p q) u = u ^ b * Ser e b (p * u) (q * u) := by
  rw [bor, ← (Geo.hasSum (by geo) u).summable.sum_add_tsum_nat_add b,
    Finset.sum_eq_zero fun i hi => by rw [coeff_X_pow_mul', if_neg (by grind), zero_mul],
    zero_add, Ser, ← tsum_mul_left]
  --> ⊢ ∑' (i : ℕ), (coeff (i + b)) (X ^ b * Lam e p q) * (u ^ (i + b) / ↑(i + b)!) = ∑' (x : ℕ), u ^ b * (lam e x (p * u) (q * u) / ↑(x + b)!)
  refine tsum_congr fun n => ?_
  --> n : ℕ
  --> ⊢ (coeff (n + b)) (X ^ b * Lam e p q) * (u ^ (n + b) / ↑(n + b)!) = u ^ b * (lam e n (p * u) (q * u) / ↑(n + b)!)
  simp only [coeff_X_pow_mul, coeff_Lam, lam, Finset.sum_mul, Finset.sum_div, Finset.mul_sum]
  --> ⊢ ∑ i ∈ Finset.range (n + 1), lamc e n i * ((-q) ^ i * p ^ (n - i)) * (u ^ (n + b) / ↑(n + b)!) = ∑ i ∈ Finset.range (n + 1), u ^ b * (lamc e n i * ((-(q * u)) ^ i * (p * u) ^ (n - i)) / ↑(n + b)!)
  refine Finset.sum_congr rfl fun k hk => ?_
  --> k : ℕ;  hk : k ∈ Finset.range (n + 1)
  --> ⊢ lamc e n k * ((-q) ^ k * p ^ (n - k)) * (u ^ (n + b) / ↑(n + b)!) = u ^ b * (lamc e n k * ((-(q * u)) ^ k * (p * u) ^ (n - k)) / ↑(n + b)!)
  rw [pow_add, ← pow_mul_pow_sub u (show k ≤ n by grind)]
  --> ⊢ … * (u ^ k * u ^ (n - k) * u ^ b / ↑(n + b)!) = …
  ring

variable (p q u : ℝ)

lemma bor_Lam0 (e : ℕ) : bor (Lam e p q) u = Ser e 0 (p * u) (q * u) := by simpa using bor_Lam e 0 p q u
lemma bor_Lam1 (e : ℕ) : bor (X * Lam e p q) u = u * Ser e 1 (p * u) (q * u) := by
  simpa using bor_Lam e 1 p q u

lemma fJ_eq : fJ p q = bor (C q * Lam 1 p q) := by ext u; /-> u : ℝ  ⊢ fJ p q u = bor (C q * Lam 1 p q) u -/ rw [bor_C_mul, bor_Lam0, fJ]
lemma fΨ_eq : fΨ p q = bor (Lam 0 p q) := by ext u; /-> u : ℝ  ⊢ fΨ p q u = bor (Lam 0 p q) u -/ rw [bor_Lam0, fΨ]
lemma fH_eq : fH p q = bor (LamH p q) := by
  ext u; rw [LamH, bor_add (by geo) (by geo), bor_C_mul, bor_Lam0, bor_C, fH, fJ]; /-> u : ℝ  ⊢ p - q * Ser 1 0 (p * u) (q * u) = p + -q * Ser 1 0 (p * u) (q * u) -/ ring
lemma fρ_eq : fρ p q = bor (1 + C (-q) * (X * Lam 0 p q)) := by
  ext u; rw [bor_add (by geo) (by geo), bor_C_mul, bor_Lam1, bor_one, fρ]; /-> u : ℝ  ⊢ 1 - q * u * Ser 0 1 (p * u) (q * u) = 1 + -q * (u * Ser 0 1 (p * u) (q * u)) -/ ring

lemma cii {f : ℝ → ℝ} {a b : ℝ} (h : Continuous f := by fun_prop) :
    IntervalIntegrable f MeasureTheory.volume a b := h.intervalIntegrable _ _

lemma integral_fJ : ∫ v in 0..u, fJ p q v = fW p q u := by
  rw [fJ_eq, bor_integral (by geo), mul_left_comm, bor_C_mul, bor_Lam1, fW, mul_assoc]

lemma integral_fH : ∫ v in 0..u, fH p q v = fK p q u := by
  unfold fH
  --> ⊢ ∫ (v : ℝ) in 0..u, p - fJ p q v = fK p q u
  rw [intervalIntegral.integral_sub cii cii, integral_fJ]
  --> ⊢ (∫ (x : ℝ) in 0..u, p) - fW p q u = fK p q u
  simp [fK, mul_comm]

lemma integral_fΨ : q * ∫ v in 0..u, fΨ p q v = 1 - fρ p q u := by
  rw [fΨ_eq, bor_integral (by geo), bor_Lam1, fρ]; /-> ⊢ q * (u * Ser 0 1 (p * u) (q * u)) = 1 - (1 - q * u * Ser 0 1 (p * u) (q * u)) -/ ring

lemma bor_X : bor X u = u := by simp [bor, coeff_X]

lemma integral_fρ : ∫ v in 0..u, fρ p q v = fσ p q u := by
  rw [fρ_eq, bor_integral (by geo), show X * (1 + C (-q) * (X * Lam 0 p q)) =
    X + C (-q) * (X ^ 2 * Lam 0 p q) by ring, bor_add (by geo) (by geo), bor_C_mul, bor_Lam, bor_X, fσ]
  --> ⊢ u + -q * (u ^ 2 * Ser 0 2 (p * u) (q * u)) = u - q * u ^ 2 * Ser 0 2 (p * u) (q * u)
  ring

lemma vconv_fJ_fρ : vconv (fJ p q) (fρ p q) u = 1 - fρ p q u := by
  trans bor (C q * (X * Lam 0 p q)) u
  --> ⊢ vconv (fJ p q) (fρ p q) u = bor (C q * (X * Lam 0 p q)) u
  · rw [fJ_eq, fρ_eq, bor_conv (by geo) (by geo), map_neg]
    --> ⊢ bor (X * (C q * Lam 1 p q * (1 + -C q * (X * Lam 0 p q)))) u = bor (C q * (X * Lam 0 p q)) u
    congr 1
    --> ⊢ X * (C q * Lam 1 p q * (1 + -C q * (X * Lam 0 p q))) = C q * (X * Lam 0 p q)
    linear_combination C q * X * Lam_one_eq p q
  --> ⊢ bor (C q * (X * Lam 0 p q)) u = 1 - fρ p q u
  · rw [bor_C_mul, bor_Lam1, fρ]; ring

lemma vconv_fJ_fΨ : q * vconv (fJ p q) (fΨ p q) u = fJ p q u - q * fΨ p q u := by
  rw [fJ_eq, fΨ_eq, bor_conv (by geo) (by geo), eq_sub_iff_add_eq, ← mul_add, bor_C_mul,
    ← bor_add (by geo) (by geo)]
  --> ⊢ q * bor (X * (C q * Lam 1 p q * Lam 0 p q) + Lam 0 p q) u = q * bor (Lam 1 p q) u
  congr 2
  --> ⊢ X * (C q * Lam 1 p q * Lam 0 p q) + Lam 0 p q = Lam 1 p q
  linear_combination -Lam_one_eq p q

lemma fσ_eq : p * fσ p q u = u * fH p q u + 1 - fρ p q u := by
  have h (p q : ℝ) : bor (Lam 1 p q) 1 = bor (X * Lam 0 p q + C p * (X ^ 2 * Lam 0 p q)) 1 := by
    symm
    --> ⊢ bor (X * Lam 0 p q + C p * (X ^ 2 * Lam 0 p q)) 1 = bor (Lam 1 p q) 1
    rw [bor, (Geo.hasSum (by geo) 1).summable.tsum_eq_zero_add]
    --> ⊢ (coeff 0) … * (1 ^ 0 / ↑0!) + ∑' (b : ℕ), (coeff (b + 1)) (X * Lam 0 p q + C p * (X ^ 2 * Lam 0 p q)) * (1 ^ (b + 1) / ↑(b + 1)!) = bor (Lam 1 p q) 1
    simp [sq, mul_assoc, ← lam_euler, bor, Nat.factorial_succ]
    --> ⊢ ∑' (b : ℕ), lam 1 b p q * ((↑b + 1) * ((↑b !)⁻¹ * (↑b + 1)⁻¹)) = ∑' (n : ℕ), lam 1 n p q * (↑n !)⁻¹
    field_simp
  have := h (p * u) (q * u)
  --> this : bor (Lam 1 (p * u) (q * u)) 1 = bor (X * Lam 0 (p * u) (q * u) + C (p * u) * (X ^ 2 * Lam 0 (p * u) (q * u))) 1
  rw [bor_add (by geo) (by geo), bor_C_mul, bor_Lam, bor_Lam1, bor_Lam0] at this
  --> this : Ser 1 0 (p * u * 1) (q * u * 1) = 1 * Ser 0 1 (p * u * 1) (q * u * 1) + p * u * (1 ^ 2 * Ser 0 2 (p * u * 1) (q * u * 1))
  simp at this
  --> this : Ser 1 0 (p * u) (q * u) = Ser 0 1 (p * u) (q * u) + p * u * Ser 0 2 (p * u) (q * u)
  rw [fσ, fH, fJ, fρ, this]; /-> ⊢ p * (u - q * u ^ 2 * Ser 0 2 (p * u) (q * u)) = u * (p - q * (Ser 0 1 (p * u) (q * u) + p * u * Ser 0 2 (p * u) (q * u))) + 1 - (1 - q * u * Ser 0 1 (p * u) (q * u)) -/ ring

lemma bor_X_deriv (f : ℝ⟦X⟧) (hf : Geo (X * d⁄dX ℝ (X * f))) :
    bor (X * d⁄dX ℝ (X * f)) u = u * bor f u := by
  rw [bor, (hf.hasSum u).summable.tsum_eq_zero_add, coeff_zero_X_mul, zero_mul, zero_add, bor,
    ← tsum_mul_left]
  --> ⊢ ∑' (b : ℕ), (coeff (b + 1)) (X * (d⁄dX ℝ) (X * f)) * (u ^ (b + 1) / ↑(b + 1)!) = ∑' (x : ℕ), u * ((coeff x) f * (u ^ x / ↑x !))
  refine tsum_congr fun n => ?_
  --> n : ℕ
  --> ⊢ (coeff (n + 1)) (X * (d⁄dX ℝ) (X * f)) * (u ^ (n + 1) / ↑(n + 1)!) = u * ((coeff n) f * (u ^ n / ↑n !))
  rw [coeff_succ_X_mul, coeff_derivative, coeff_succ_X_mul, Nat.factorial_succ]
  --> ⊢ (coeff n) f * (↑n + 1) * (u ^ (n + 1) / ↑((n + 1) * n !)) = u * ((coeff n) f * (u ^ n / ↑n !))
  push_cast
  --> ⊢ (coeff n) f * (↑n + 1) * (u ^ (n + 1) / ((↑n + 1) * ↑n !)) = u * ((coeff n) f * (u ^ n / ↑n !))
  field

lemma vconv_fH : vconv (fH p q) (fH p q) u = 2 * fC p q u := by
  rcases eq_or_ne u 0 with rfl | hu
  --> ⊢ vconv (fH p q) (fH p q) 0 = 2 * fC p q 0
  · have (b : ℕ) : Ser 1 b 0 0 = 1 / b ! := by simp [Ser, ← coeff_Lam, Lam_diag, coeff_one, ite_div]
    simp [vconv, fC, fK, fW, fH, fJ, this]
  --> hu : u ≠ 0
  have h : X * d⁄dX ℝ (X * (X * (LamH p q * LamH p q))) = C 2 * (C (p ^ 2) * X ^ 2
      + C (-(p * q)) * (X * d⁄dX ℝ (X * (X * Lam 1 p q))) + C (-q) * (X * d⁄dX ℝ (X * Lam 1 p q))
      + C q * (X * Lam 1 p q) + C (p * q) * (X ^ 2 * Lam 1 p q)) := by
    simp [LamH, map_ofNat]
    linear_combination 2 * C q * X *
      ((1 + X * (C q * Lam 1 p q)) * Lam_euler p q - (1 + C p * X) * Lam_one_eq p q)
  have g1 : Geo (d⁄dX ℝ (X * Lam 1 p q)) := by
    simp; rw [add_comm, Lam_euler]; /-> ⊢ Geo ((1 + C p * X) * Lam 0 p q) -/ geo
  have g2 : Geo (d⁄dX ℝ (X * (X * Lam 1 p q))) := by
    rw [Derivation.leibniz, derivative_X, smul_eq_mul, smul_eq_mul]; geo; /-> ⊢ Geo ((d⁄dX ℝ) (X * Lam 1 p q)) -/ exact g1
  apply mul_left_cancel₀ hu
  --> ⊢ u * vconv (fH p q) (fH p q) u = u * (2 * fC p q u)
  rw [fH_eq, bor_conv (by geo) (by geo), ← bor_X_deriv u _ (by rw [h]; geo <;> assumption), h]
  --> ⊢ bor (C 2 * (C (p ^ 2) * X ^ 2 + C (-(p * q)) * (X * (d⁄dX ℝ) (X * (X * Lam 1 p q))) + C (-q) * (X * (d⁄dX ℝ) (X * Lam 1 p q)) + C q * (X * Lam 1 p q) + C (p * q) * (X ^ 2 * Lam 1 p q))) u = u * (2 * fC p q u)
  simp (disch := geo <;> assumption) only [bor_C_mul, bor_add, bor_X_deriv, bor_Lam, bor_Lam0, bor_Lam1]
  --> ⊢ 2 * (p ^ 2 * bor (X ^ 2) u + -(p * q) * (u * (u * Ser 1 1 (p * u) (q * u))) + -q * (u * Ser 1 0 (p * u) (q * u)) + q * (u * Ser 1 1 (p * u) (q * u)) + p * q * (u ^ 2 * Ser 1 2 (p * u) (q * u))) = u * (2 * fC p q u)
  simp [bor, coeff_X_pow, fC, fK, fW, fH, fJ]
  --> ⊢ 2 * (p ^ 2 * (u ^ 2 / 2) + -(p * q * (u * (u * Ser 1 1 (p * u) (q * u)))) + -(q * (u * Ser 1 0 (p * u) (q * u))) + q * (u * Ser 1 1 (p * u) (q * u)) + …) = u * (2 * (p * (p * u - q * u * Ser 1 1 (p * u) (q * u)) - 0.5 * p * (p * u) + (p - q * Ser 1 0 (p * u) (q * u)) - p + q * Ser 1 1 (p * u) (q * u) + p * (q * u) * Ser 1 2 (p * u) (q * u)))
  ring

lemma hasFDerivAt_ser {a : ℕ → ℝ} (ha : ∀ n, |a n| ≤ u ^ n / n !) (x : ℝ × ℝ) :
    HasFDerivAt (fun x : ℝ × ℝ => x.2 * ∑' n, lam 1 n x.1 x.2 * a n)
      (lin2 (x.2 * ∑' n, coeff n (X * Lam 0 x.1 x.2) * a n) (∑' n, lam 0 n x.1 x.2 * a n)) x := by
  obtain ⟨R, hR, hx⟩ : ∃ R, 1 ≤ R ∧ x ∈ Metric.ball 0 R := ⟨‖x‖ + 1, by simp, by simp⟩
  have hb (y : ℝ × ℝ) (hy : y ∈ Metric.ball 0 R) : |y.2| ≤ R ∧ |y.2| + |y.1| ≤ 2 * R := by
    simp [Prod.norm_def] at hy; /-> hy : |y.1| < R ∧ |y.2| < R -/ constructor <;> linarith
  have h1 (e : ℕ) (y : ℝ × ℝ) (hy : y ∈ Metric.ball 0 R) (n : ℕ) :
      |lam e n y.1 y.2 * a n| ≤ 3 * ((3 * (2 * R) * u) ^ n / n !) := by
    grw [abs_mul, abs_lam_le e n (hb y hy).2, ha, mul_pow _ u]; /-> ⊢ 3 * (3 * (2 * R)) ^ n * (u ^ n / ↑n !) ≤ 3 * ((3 * (2 * R)) ^ n * u ^ n / ↑n !) -/ exact le_of_eq (by ring)
  have h2 (y : ℝ × ℝ) (hy : y ∈ Metric.ball 0 R) (n : ℕ) :
      |coeff n (X * Lam 0 y.1 y.2) * a n| ≤ 3 * ((3 * (2 * R) * u) ^ n / n !) := by
    have : |coeff n (X * Lam 0 y.1 y.2)| ≤ 3 * (3 * (2 * R)) ^ n := by
      obtain _ | n := n
      --> ⊢ |(coeff 0) (X * Lam 0 y.1 y.2)| ≤ 3 * (3 * (2 * R)) ^ 0
      · simp
      --> ⊢ |(coeff (n + 1)) (X * Lam 0 y.1 y.2)| ≤ 3 * (3 * (2 * R)) ^ (n + 1)
      grw [coeff_succ_X_mul, coeff_Lam, abs_lam_le 0 n (hb y hy).2]
      --> ⊢ 3 * (3 * (2 * R)) ^ n ≤ 3 * (3 * (2 * R)) ^ (n + 1)
      gcongr <;> linarith
    grw [abs_mul, this, ha, mul_pow _ u]; exact le_of_eq (by ring)
  have := hasFDerivAt_tsum_of_isPreconnected (s := Metric.ball 0 R)
    (((Real.summable_pow_div_factorial (3 * (2 * R) * u)).mul_left 3).mul_left (R + 1))
    Metric.isOpen_ball Metric.isPreconnected_ball (f := fun n (y : ℝ × ℝ) => y.2 * lam 1 n y.1 y.2 * a n)
    (f' := fun n y => lin2 (y.2 * (coeff n (X * Lam 0 y.1 y.2) * a n)) (lam 0 n y.1 y.2 * a n))
    (fun n y _ => ((hasFDerivAt_lam n y).mul_const (a n)).congr_fderiv (by ext <;> simp <;> ring))
    (fun n y hy => by
      --> n : ℕ;  y : ℝ × ℝ;  hy : y ∈ Metric.ball 0 R
      --> ⊢ ‖lin2 (y.2 * ((coeff n) (X * Lam 0 y.1 y.2) * a n)) (lam 0 n y.1 y.2 * a n)‖ ≤ (R + 1) * (3 * ((3 * (2 * R) * u) ^ n / ↑n !))
      grw [lin2, norm_add_le, norm_smul, norm_smul, ContinuousLinearMap.norm_fst_le,
        ContinuousLinearMap.norm_snd_le, Real.norm_eq_abs, Real.norm_eq_abs, abs_mul, (hb y hy).1,
        h1 0 y hy, h2 y hy]
      --> ⊢ R * … * 1 + 3 * ((3 * (2 * R) * u) ^ n / ↑n !) * 1 ≤ (R + 1) * (3 * ((3 * (2 * R) * u) ^ n / ↑n !))
      linarith) hx (by simpa only [mul_assoc] using (summable_of_le_exp (h1 1 x hx)).mul_left x.2) hx
  --> this : HasFDerivAt (fun y => ∑' (n : ℕ), y.2 * lam 1 n y.1 y.2 * a n) (∑' (n : ℕ), lin2 (x.2 * ((coeff n) (X * Lam 0 x.1 x.2) * a n)) (lam 0 n x.1 x.2 * a n)) x
  simp only [mul_assoc, tsum_mul_left] at this
  --> this : HasFDerivAt (fun y => y.2 * ∑' (x : ℕ), lam 1 x y.1 y.2 * a x) … x
  exact this.congr_fderiv ((((summable_of_le_exp (h2 x hx)).hasSum.mul_left _).smul_const _).add
    ((summable_of_le_exp (h1 0 x hx)).hasSum.smul_const _)).tsum_eq

lemma hasDerivAt_fH {p q : ℝ → ℝ} {p' q' t : ℝ} (hp : HasDerivAt p p' t) (hq : HasDerivAt q q' t) :
    HasDerivAt (fun t => fH (p t) (q t) u) (fρ (p t) (q t) u * p' - fΨ (p t) (q t) u * q') t := by
  convert! hp.sub ((hasFDerivAt_ser |u| (a := fun n => u ^ n / n !) (by simp [abs_div]) _).comp_hasDerivAt t
    (hp.prodMk hq)) using 1
  --> ⊢ (fun t => fH (p t) (q t) u) = p - (fun x => x.2 * ∑' (n : ℕ), lam 1 n x.1 x.2 * (u ^ n / ↑n !)) ∘ fun x => (p x, q x)
  · ext t
    --> hp : HasDerivAt p p' t✝;  hq : HasDerivAt q q' t✝
    --> ⊢ fH (p t) (q t) u = (p - (fun x => x.2 * ∑' (n : ℕ), lam 1 n x.1 x.2 * (u ^ n / ↑n !)) ∘ fun x => (p x, q x)) t
    rw [fH, fJ_eq, bor_C_mul]
    --> ⊢ p t - q t * bor (Lam 1 (p t) (q t)) u = …
    simp [bor]
  --> ⊢ fρ (p t) (q t) u * p' - fΨ (p t) (q t) u * q' = p' - (lin2 ((p t, q t).2 * ∑' (n : ℕ), (coeff n) (X * Lam 0 (p t, q t).1 (p t, q t).2) * (u ^ n / ↑n !)) (∑' (n : ℕ), lam 0 n (p t, q t).1 (p t, q t).2 * (u ^ n / ↑n !))) (p', q')
  · rw [fρ_eq, fΨ_eq, bor_add (by geo) (by geo), bor_C_mul, bor_one]
    --> ⊢ (1 + -q t * bor (X * Lam 0 (p t) (q t)) u) * p' - bor (Lam 0 (p t) (q t)) u * q' = …
    simp [bor]; /-> ⊢ (1 + -(q t * ∑' (n : ℕ), (coeff n) (X * Lam 0 (p t) (q t)) * (u ^ n / ↑n !))) * p' - (∑' (n : ℕ), lam 0 n (p t) (q t) * (u ^ n / ↑n !)) * q' = p' - ((q t * ∑' (n : ℕ), (coeff n) (X * Lam 0 (p t) (q t)) * (u ^ n / ↑n !)) * p' + (∑' (n : ℕ), lam 0 n (p t) (q t) * (u ^ n / ↑n !)) * q') -/ ring

lemma hasDerivAt_fK {p q : ℝ → ℝ} {p' q' t : ℝ} (hp : HasDerivAt p p' t) (hq : HasDerivAt q q' t)
    (h0 : q t ≠ 0) : HasDerivAt (fun t => fK (p t) (q t) t)
      (fH (p t) (q t) t + fσ (p t) (q t) t * p' + (fρ (p t) (q t) t - 1) * q' / q t) t := by
  convert! (hp.mul (hasDerivAt_id t)).sub ((hasFDerivAt_ser 1 (a := fun n => ((n + 1)! : ℝ)⁻¹)
    (fun n => by simp; gcongr; omega) _).comp_hasDerivAt t
    ((hp.mul (hasDerivAt_id t)).prodMk (hq.mul (hasDerivAt_id t)))) using 1
  --> ⊢ … + (fρ (p t) (q t) t - 1) * q' / q t = p' * id t + p t * 1 - (lin2 (((p * id) t, (q * id) t).2 * ∑' (n : ℕ), (coeff n) (X * Lam 0 ((p * id) t, (q * id) t).1 ((p * id) t, (q * id) t).2) * (↑(n + 1)!)⁻¹) (∑' (n : ℕ), lam 0 n ((p * id) t, (q * id) t).1 ((p * id) t, (q * id) t).2 * (↑(n + 1)!)⁻¹)) (p' * id t + p t * 1, q' * id t + q t * 1)
  have h1 (p q : ℝ) : ∑' n, coeff n (X * Lam 0 p q) * ((n + 1)! : ℝ)⁻¹ = Ser 0 2 p q := by
    have := bor_Lam 0 2 p q 1
    --> this : bor (X ^ 2 * Lam 0 p q) 1 = 1 ^ 2 * Ser 0 2 (p * 1) (q * 1)
    rw [bor, (Geo.hasSum (by geo) 1).summable.tsum_eq_zero_add] at this
    --> this : (coeff 0) (X ^ 2 * Lam 0 p q) * (1 ^ 0 / ↑0!) + ∑' (b : ℕ), (coeff (b + 1)) (X ^ 2 * Lam 0 p q) * (1 ^ (b + 1) / ↑(b + 1)!) = 1 ^ 2 * Ser 0 2 (p * 1) (q * 1)
    simpa [sq, mul_assoc] using this
  have h2 : q t * Ser 1 0 (p t * t) (q t * t) =
      q t * (Ser 0 1 (p t * t) (q t * t) + p t * t * Ser 0 2 (p t * t) (q t * t)) := by
    generalize p t = a, q t = b
    --> a b : ℝ
    --> ⊢ b * Ser 1 0 (a * t) (b * t) = b * (Ser 0 1 (a * t) (b * t) + a * t * Ser 0 2 (a * t) (b * t))
    refine congrFun (Continuous.ext_on (f := fun t => b * Ser 1 0 (a * t) (b * t))
      (g := fun t => b * (Ser 0 1 (a * t) (b * t) + a * t * Ser 0 2 (a * t) (b * t)))
      (dense_compl_singleton 0) (by fun_prop) (by fun_prop) fun t ht => mul_left_cancel₀ ht ?_) t
    --> hp : HasDerivAt p p' t✝;  hq : HasDerivAt q q' t✝;  h0 : q t✝ ≠ 0;  ht : t ∈ {0}ᶜ
    --> ⊢ t * (fun t => b * Ser 1 0 (a * t) (b * t)) t = t * (fun t => …) t
    have := fσ_eq a b t
    --> this : a * fσ a b t = t * fH a b t + 1 - fρ a b t
    rw [fσ, fH, fJ, fρ] at this
    --> this : a * (t - b * t ^ 2 * Ser 0 2 (a * t) (b * t)) = t * (a - b * Ser 1 0 (a * t) (b * t)) + 1 - (1 - b * t * Ser 0 1 (a * t) (b * t))
    linear_combination this
  rw [h1]
  --> ⊢ … = p' * id t + p t * 1 - (lin2 (((p * id) t, (q * id) t).2 * Ser 0 2 ((p * id) t, (q * id) t).1 ((p * id) t, (q * id) t).2) …) …
  simp [← div_eq_mul_inv, ← Ser.eq_1, fH, fJ, fσ, fρ, h2]
  --> ⊢ p t - q t * (Ser 0 1 (p t * t) (q t * t) + p t * t * Ser 0 2 (p t * t) (q t * t)) + (t - q t * t ^ 2 * Ser 0 2 (p t * t) (q t * t)) * p' + -(q t * t * Ser 0 1 (p t * t) (q t * t) * q') / q t = p' * t + p t - (q t * t * Ser 0 2 (p t * t) (q t * t) * (p' * t + p t) + Ser 0 1 (p t * t) (q t * t) * (q' * t + q t))
  field

end St

end
end

section -- S.Volterra



/-! Comparisons with the solution of the Volterra equation at one level. -/
set_option autoImplicit false
noncomputable section
namespace St
open MeasureTheory Set
open ENNReal (ofReal)
open scoped ENNReal

structure Good (p q t : ℝ) : Prop where
  p_pos : 0 < p
  q_pos : 0 < q
  t_nonneg : 0 ≤ t
  ρ_pos : ∀ u ∈ Icc 0 t, 0 < fρ p q u
  H_nonneg : ∀ u ∈ Icc 0 t, 0 ≤ fH p q u
  W_lt : fW p q t < 1

def mass (p q : ℝ) : ℝ := Real.log (0.75 * p / q)

def dens (f : ℝ → ℝ) (t : ℝ) : Measure ℝ := (volume.restrict (Ioc 0 t)).withDensity fun v => ofReal (f v)

lemma finite_dens {f : ℝ → ℝ} {t : ℝ} (hf : IntervalIntegrable f volume 0 t) :
    IsFiniteMeasure (dens f t) := isFiniteMeasure_withDensity_ofReal hf.1.2

lemma lintegral_Ioc {f : ℝ → ℝ} {a b : ℝ} (hab : a ≤ b) (hf : IntervalIntegrable f volume a b)
    (h0 : ∀ v ∈ Icc a b, 0 ≤ f v) : ∫⁻ v in Ioc a b, ofReal (f v) = ofReal (∫ v in a..b, f v) := by
  rw [intervalIntegral.integral_of_le hab, ofReal_integral_eq_lintegral_ofReal hf.1]
  --> ⊢ 0 ≤ᵐ[volume.restrict (Ioc a b)] f
  exact ae_restrict_of_forall_mem measurableSet_Ioc fun v hv => h0 v (Ioc_subset_Icc_self hv)

lemma dens_real {f : ℝ → ℝ} {t a b : ℝ} {S : Set ℝ} (hS : S ∩ Ioc 0 t = Ioc a b) (hab : a ≤ b)
    (hf : IntervalIntegrable f volume a b) (h0 : ∀ v ∈ Icc a b, 0 ≤ f v) :
    (dens f t).real S = ∫ v in a..b, f v := by
  rw [Measure.real, dens, withDensity_apply', Measure.restrict_restrict' measurableSet_Ioc, hS,
    lintegral_Ioc hab hf h0, ENNReal.toReal_ofReal (intervalIntegral.integral_nonneg hab h0)]

namespace Good
variable {p q t u : ℝ} (G : Good p q t)
include G

lemma ref : ∃ ν : Measure ℝ≥0∞, IsFiniteMeasure ν ∧ (∀ v ∈ Icc 0 t, tail ν v = fK p q t - fK p q v) ∧
    ∀ u ∈ Icc 0 t, fJ p q u = q * Real.exp (fK p q t) * cpf ν u := by
  have := finite_dens (f := fH p q) (t := t) cii
  --> this : IsFiniteMeasure (dens (fH p q) t)
  let ν := (dens (fH p q) t).map ofReal
  have hm := ENNReal.measurable_ofReal
  --> hm : Measurable ofReal
  refine ⟨ν, inferInstance, fun v hv => ?_, fun u hu => ?_⟩
  --> v : ℝ;  hv : v ∈ Icc 0 t  ⊢ tail ν v = fK p q t - fK p q v
  · rw [tail, map_measureReal_apply hm measurableSet_Ioi,
      dens_real _ hv.2 cii fun u hu => G.H_nonneg u (by grind), ← integral_fH, ← integral_fH,
      intervalIntegral.integral_interval_sub_left cii cii]
    --> ⊢ ofReal ⁻¹' Ioi (ofReal v) ∩ Ioc 0 t = Ioc v t
    ext x; simp [ENNReal.ofReal_lt_ofReal_iff']; /-> x : ℝ  ⊢ (v < x ∧ 0 < x) ∧ 0 < x ∧ x ≤ t ↔ v < x ∧ x ≤ t -/ grind
  --> u : ℝ;  hu : u ∈ Icc 0 t
  have h (n : ℕ) : 0 ≤ bor ((.X * LamH p q) ^ n) u ∧
      cpow ν n (Iic (ofReal u)) = ofReal (bor ((.X * LamH p q) ^ n) u) := by
    induction n generalizing u with
    --> ⊢ 0 ≤ bor ((PowerSeries.X * LamH p q) ^ 0) u ∧ (cpow ν 0) (Iic (ofReal u)) = ofReal (bor ((PowerSeries.X * LamH p q) ^ 0) u)
    | zero => simp [cpow]
    | succ n ih =>
      --> ih : ∀ u ∈ Icc 0 t, 0 ≤ bor ((PowerSeries.X * LamH p q) ^ n) u ∧ (cpow ν n) (Iic (ofReal u)) = ofReal (bor ((PowerSeries.X * LamH p q) ^ n) u)
      --> ⊢ 0 ≤ bor ((PowerSeries.X * LamH p q) ^ (n + 1)) u ∧ (cpow ν (n + 1)) (Iic (ofReal u)) = ofReal (bor ((PowerSeries.X * LamH p q) ^ (n + 1)) u)
      have hc : Continuous (bor ((.X * LamH p q) ^ n)) := Geo.continuous (by geo)
      have h0 (v) (hv : v ∈ Icc 0 u) := mul_nonneg (ih (u - v) (by grind)).1 (G.H_nonneg v (by grind))
      --> h0 : ∀ v ∈ Icc 0 u, 0 ≤ bor ((PowerSeries.X * LamH p q) ^ n) (u - v) * fH p q v
      rw [pow_succ, mul_left_comm, ← bor_conv (by geo) (by geo), ← fH_eq]
      --> ⊢ 0 ≤ vconv (bor ((PowerSeries.X * LamH p q) ^ n)) (fH p q) u ∧ (cpow ν (n + 1)) (Iic (ofReal u)) = ofReal (vconv (bor ((PowerSeries.X * LamH p q) ^ n)) (fH p q) u)
      refine ⟨intervalIntegral.integral_nonneg hu.1 h0, ?_⟩
      --> ⊢ (cpow ν (n + 1)) (Iic (ofReal u)) = ofReal (vconv (bor ((PowerSeries.X * LamH p q) ^ n)) (fH p q) u)
      rw [vconv, ← lintegral_Ioc hu.1 cii h0, cpow, conv_apply _ _ measurableSet_Iic,
        lintegral_map (measurable_shift _ measurableSet_Iic) hm, dens,
        lintegral_withDensity_eq_lintegral_mul_non_measurable _ (Continuous.measurable (by fun_prop)).ennreal_ofReal (by simp),
        ← lintegral_indicator measurableSet_Ioc, ← lintegral_indicator measurableSet_Ioc]
      --> ⊢ ∫⁻ (a : ℝ), (Ioc 0 t).indicator ((fun x => ofReal (fH p q x)) * fun a => (cpow ν n) {y | ofReal a + y ∈ Iic (ofReal u)}) a ∂volume = ∫⁻ (a : ℝ), (Ioc 0 u).indicator (fun v => ofReal (bor ((PowerSeries.X * LamH p q) ^ n) (u - v) * fH p q v)) a
      refine lintegral_congr fun v => ?_
      --> v : ℝ  ⊢ (Ioc 0 t).indicator … v = (Ioc 0 u).indicator … v
      by_cases hv : v ∈ Ioc 0 u
      --> hv : v ∈ Ioc 0 u
      · rw [indicator_of_mem hv, indicator_of_mem (by grind), ENNReal.ofReal_mul (ih _ (by grind)).1,
          ← (ih _ (by grind)).2, Pi.mul_apply, mul_comm, ENNReal.ofReal_sub _ hv.1.le]
        --> ⊢ (cpow ν n) {y | ofReal v + y ∈ Iic (ofReal u)} * ofReal (fH p q v) = (cpow ν n) (Iic (ofReal u - ofReal v)) * ofReal (fH p q v)
        congr 2; ext y
        --> y : ℝ≥0∞  ⊢ y ∈ {y | ofReal v + y ∈ Iic (ofReal u)} ↔ y ∈ Iic (ofReal u - ofReal v)
        exact (ENNReal.le_sub_iff_add_le_left (by simp) (ENNReal.ofReal_le_ofReal hv.2)).symm
      --> hv : v ∉ Ioc 0 u
      · rw [indicator_of_notMem hv, indicator_apply_eq_zero]
        --> ⊢ v ∈ Ioc 0 t → ((fun x => ofReal (fH p q x)) * fun a => (cpow ν n) {y | ofReal a + y ∈ Iic (ofReal u)}) v = 0
        refine fun h => mul_eq_zero_of_right _ (measure_mono_null (fun y hy => ?_) measure_empty)
        --> h : v ∈ Ioc 0 t;  y : ℝ≥0∞;  hy : y ∈ {y | ofReal v + y ∈ Iic (ofReal u)}  ⊢ y ∈ ∅
        exact hv ⟨h.1, (ENNReal.ofReal_le_ofReal_iff hu.1).1 (le_self_add.trans hy)⟩
  have hs := hasSum_bor_exp (by geo) (hasSum_lam · p q) u
  --> hs : HasSum (fun k => bor ((PowerSeries.X * LamH p q) ^ k) u / ↑k.factorial) (bor (Lam 1 p q) u)
  have h1 : ν.real univ = fK p q t := by
    rw [map_measureReal_apply hm .univ, dens_real (by simp) G.t_nonneg cii G.H_nonneg, integral_fH]
  rw [cpf, cp, measureReal_ennreal_smul_apply, h1, Measure.real, cexp_apply]
  --> ⊢ fJ p q u = q * Real.exp (fK p q t) * ((ofReal (Real.exp (-fK p q t))).toReal * (∑' (n : ℕ), ifac n * (cpow ν n) (Iic (ofReal u))).toReal)
  simp only [h]
  --> ⊢ fJ p q u = q * Real.exp (fK p q t) * (… * (∑' (n : ℕ), ifac n * ofReal (bor ((PowerSeries.X * LamH p q) ^ n) u)).toReal)
  rw [tsum_ifac (fun n => (h n).1) hs, ENNReal.toReal_ofReal (Real.exp_nonneg _), Real.exp_neg,
    ENNReal.toReal_ofReal (hs.nonneg fun n => div_nonneg (h n).1 (by simp)), fJ_eq, bor_C_mul]
  --> ⊢ q * bor (Lam 1 p q) u = q * Real.exp (fK p q t) * ((Real.exp (fK p q t))⁻¹ * bor (Lam 1 p q) u)
  field

lemma J_nonneg (hu : u ∈ Icc 0 t) : 0 ≤ fJ p q u := by
  obtain ⟨ν, _, -, h⟩ := G.ref
  --> ν : Measure ℝ≥0∞;  left✝ : IsFiniteMeasure ν
  --> h : ∀ u ∈ Icc 0 t, fJ p q u = q * Real.exp (fK p q t) * cpf ν u
  have := G.q_pos
  --> this : 0 < q
  rw [h u hu, cpf]; /-> ⊢ 0 ≤ q * Real.exp (fK p q t) * (cp ν).real (Iic (ofReal u)) -/ positivity

lemma J_mono : MonotoneOn (fJ p q) (Icc 0 t) := fun u hu v hv huv => by
  --> ⊢ fJ p q u ≤ fJ p q v
  obtain ⟨ν, _, -, h⟩ := G.ref
  --> ν : Measure ℝ≥0∞;  left✝ : IsFiniteMeasure ν
  --> h : ∀ u ∈ Icc 0 t, fJ p q u = q * Real.exp (fK p q t) * cpf ν u
  have := G.q_pos
  --> this : 0 < q
  rw [h u hu, h v hv, cpf, cpf]; gcongr; /-> ⊢ autoParam ((cp ν) (Iic (ofReal v)) ≠ ∞) measureReal_mono._auto_1 -/ finiteness

lemma W_nonneg : 0 ≤ fW p q t :=
  integral_fJ p q t ▸ intervalIntegral.integral_nonneg G.t_nonneg fun _ => G.J_nonneg

lemma K_nonneg : 0 ≤ fK p q t := integral_fH p q t ▸ intervalIntegral.integral_nonneg G.t_nonneg G.H_nonneg

lemma exp_mass : Real.exp (mass p q) = 0.75 * p / q :=
  Real.exp_log (by have := G.p_pos; have := G.q_pos; /-> this✝ : 0 < p;  this : 0 < q  ⊢ 0 < 0.75 * p / q -/ positivity)

variable (ν : Measure ℝ≥0∞) [IsFiniteMeasure ν]

lemma cp_ge (D : ℝ) (hu : u ∈ Icc 0 t) (h : ∀ v ∈ Icc 0 u, tail ν v ≤ mass p q + D - fK p q v) :
    Real.exp (-D) * fJ p q u ≤ 0.75 * p * cpf ν u := by
  obtain ⟨ν', _, h1, h2⟩ := G.ref
  --> ν' : Measure ℝ≥0∞;  left✝ : IsFiniteMeasure ν';  h1 : ∀ v ∈ Icc 0 t, tail ν' v = fK p q t - fK p q v
  --> h2 : ∀ u ∈ Icc 0 t, fJ p q u = q * Real.exp (fK p q t) * cpf ν' u
  have := G.q_pos
  --> this : 0 < q
  grw [h2 u hu, cpf_hybrid ν ν' (mass p q + D - fK p q t) hu.1 fun v hv => by
    --> v : ℝ;  hv : v ∈ Icc 0 u  ⊢ tail ν v ≤ tail ν' v + (mass p q + D - fK p q t)
    linarith [h v hv, h1 v (by grind)], Real.exp_sub, Real.exp_add, G.exp_mass, Real.exp_neg]
  --> ⊢ (Real.exp D)⁻¹ * (q * Real.exp (fK p q t) * (0.75 * p / q * Real.exp D / Real.exp (fK p q t) * cpf ν u)) ≤ 0.75 * p * cpf ν u
  exact le_of_eq (by field)

lemma cp_le (D : ℝ) (hu : u ∈ Icc 0 t) (h : ∀ v ∈ Icc 0 u, mass p q - D - fK p q v ≤ tail ν v) :
    0.75 * p * cpf ν u ≤ Real.exp D * fJ p q u := by
  obtain ⟨ν', _, h1, h2⟩ := G.ref
  --> ν' : Measure ℝ≥0∞;  left✝ : IsFiniteMeasure ν';  h1 : ∀ v ∈ Icc 0 t, tail ν' v = fK p q t - fK p q v
  --> h2 : ∀ u ∈ Icc 0 t, fJ p q u = q * Real.exp (fK p q t) * cpf ν' u
  have := G.p_pos
  --> this : 0 < p
  grw [h2 u hu, cpf_hybrid ν' ν (D + fK p q t - mass p q) hu.1 fun v hv => by
    --> v : ℝ;  hv : v ∈ Icc 0 u  ⊢ tail ν' v ≤ tail ν v + (D + fK p q t - mass p q)
    linarith [h v hv, h1 v (by grind)], Real.exp_sub, Real.exp_add, G.exp_mass]
  --> ⊢ 0.75 * p * (Real.exp D * Real.exp (fK p q t) / (0.75 * p / q) * cpf ν' u) ≤ Real.exp D * (q * Real.exp (fK p q t) * cpf ν' u)
  exact le_of_eq (by field)

lemma cp_ge' {D : ℝ} (hD : 0 ≤ D) (hu : u ∈ Icc 0 t)
    (h : ∀ v ∈ Icc 0 u, tail ν v ≤ mass p q + D - fK p q v) :
    p * (1 - 0.75 * cpf ν u) ≤ fH p q u + D * fJ p q u := by
  have := G.cp_ge ν D hu h
  --> this : Real.exp (-D) * fJ p q u ≤ 0.75 * p * cpf ν u
  rw [fH]; /-> ⊢ p * (1 - 0.75 * cpf ν u) ≤ p - fJ p q u + D * fJ p q u -/ nlinarith [G.J_nonneg hu, Real.add_one_le_exp (-D)]

omit G in
lemma integral_le_pos {f : ℝ → ℝ} (hf : IntervalIntegrable f volume 0 t) {v : ℝ} (hv : v ∈ Icc 0 t) :
    ∫ w in v..t, f w ≤ ∫ w in 0..t, max (f w) 0 := by
  have h := hf.mono_set (uIcc_subset_uIcc_right (Icc_subset_uIcc hv))
  --> h : IntervalIntegrable f volume v t
  exact (intervalIntegral.integral_mono hv.2 h ⟨h.1.pos_part, h.2.pos_part⟩ fun _ => le_max_left _ _).trans
    (intervalIntegral.integral_mono_interval hv.1 hv.2 le_rfl (.of_forall fun _ => le_max_right _ _)
      ⟨hf.1.pos_part, hf.2.pos_part⟩)

lemma integral_pos_le {f : ℝ → ℝ} (hf : IntervalIntegrable f volume 0 t) {c : ℝ} (hc : 0 ≤ c)
    (h : ∀ u ∈ Icc 0 t, f u ≤ c * fJ p q u) : ∫ w in 0..t, max (f w) 0 ≤ c * fW p q t := by
  rw [← integral_fJ, ← intervalIntegral.integral_const_mul]
  --> ⊢ ∫ (w : ℝ) in 0..t, max (f w) 0 ≤ ∫ (x : ℝ) in 0..t, c * fJ p q x
  exact intervalIntegral.integral_mono_on G.t_nonneg ⟨hf.1.pos_part, hf.2.pos_part⟩ cii
    fun u hu => max_le (h u hu) (mul_nonneg hc (G.J_nonneg hu))

omit G in
lemma integral_fH' (a b : ℝ) : ∫ w in a..b, fH p q w = fK p q b - fK p q a := by
  rw [← integral_fH, ← integral_fH, intervalIntegral.integral_interval_sub_left cii cii]

section
variable {F : ℝ → ℝ} {n : ℝ} (hF : Antitone F) (hν : ∀ v ∈ Icc 0 t, tail ν v = (∫ w in v..t, F w) + n)
include hF hν

lemma level_upper (hn : n ≤ mass p q - fK p q t) (h : ∀ u ∈ Icc 0 t, F u ≤ p * (1 - 0.75 * cpf ν u))
    (hu : u ∈ Icc 0 t) : F u ≤ fH p q u := by
  have hi : IntervalIntegrable (fun w => F w - fH p q w) volume 0 t := hF.intervalIntegrable.sub cii
  set D := ∫ w in 0..t, max (F w - fH p q w) 0
  have hD : 0 ≤ D := intervalIntegral.integral_nonneg G.t_nonneg (by simp)
  have h1 (u) (hu : u ∈ Icc 0 t) : F u - fH p q u ≤ D * fJ p q u := by
    refine sub_le_iff_le_add'.2 ((h u hu).trans (G.cp_ge' ν hD hu fun v hv => ?_))
    --> v : ℝ;  hv : v ∈ Icc 0 u  ⊢ tail ν v ≤ mass p q + D - fK p q v
    have := integral_le_pos hi (v := v) (by grind)
    --> this : ∫ (w : ℝ) in v..t, F w - fH p q w ≤ ∫ (w : ℝ) in 0..t, max (F w - fH p q w) 0
    rw [intervalIntegral.integral_sub hF.intervalIntegrable cii, integral_fH'] at this
    --> this : (∫ (x : ℝ) in v..t, F x) - (fK p q t - fK p q v) ≤ ∫ (w : ℝ) in 0..t, max (F w - fH p q w) 0
    linarith [hν v (by grind)]
  have : D = 0 := by nlinarith [G.integral_pos_le hi hD h1, G.W_lt]
  simpa [this] using h1 u hu

lemma level_lower (h0 : ∀ u, 0 ≤ F u) (hP : p * t ≤ 1.22) (hW : fW p q t ≤ 0.58)
    (hn : mass p q - fK p q t ≤ n) (h : ∀ u ∈ Icc 0 t, p * (1 - 0.75 * cpf ν u) ≤ F u)
    (hu : u ∈ Icc 0 t) : fH p q u ≤ F u := by
  have hi : IntervalIntegrable (fun w => fH p q w - F w) volume 0 t := .sub cii hF.intervalIntegrable
  set D := ∫ w in 0..t, max (fH p q w - F w) 0
  have hD : 0 ≤ D := intervalIntegral.integral_nonneg G.t_nonneg (by simp)
  have hK : D ≤ fK p q t := integral_fH p q t ▸ intervalIntegral.integral_mono_on G.t_nonneg
    ⟨hi.1.pos_part, hi.2.pos_part⟩ cii fun u hu => max_le (by simp [h0]) (G.H_nonneg u hu)
  have hW0 := G.W_nonneg
  --> hW0 : 0 ≤ fW p q t
  rw [fK] at hK
  --> hK : D ≤ p * t - fW p q t
  have he : Real.exp D ≤ 1 + D * (1 + D) := by
    have h1 := Real.exp_bound' (x := D / 2) (by linarith) (by linarith) (n := 2) (by simp)
    --> h1 : Real.exp (D / 2) ≤ ∑ m ∈ Finset.range 2, (D / 2) ^ m / ↑m.factorial + (D / 2) ^ 2 * (↑2 + 1) / (↑(Nat.factorial 2) * ↑2)
    norm_num [Finset.sum_range_succ] at h1
    --> h1 : Real.exp (D / 2) ≤ 1 + D / 2 + (D / 2) ^ 2 * 3 / 4
    have h2 : D ≤ 1.22 := by linarith
    nth_rw 1 [← add_halves D]
    --> ⊢ Real.exp (D / 2 + D / 2) ≤ 1 + D * (1 + D)
    grw [Real.exp_add, h1]
    --> ⊢ (1 + D / 2 + (D / 2) ^ 2 * 3 / 4) * Real.exp (D / 2) ≤ 1 + D * (1 + D)
    have : 3 / 16 * D + 9 / 256 * D ^ 2 ≤ 3 / 8 := by nlinarith
    nlinarith [sq_nonneg D]
  have h1 (u) (hu : u ∈ Icc 0 t) : fH p q u - F u ≤ D * (1 + D) * fJ p q u := by
    have := G.cp_le ν D hu fun v hv => by
      --> v : ℝ;  hv : v ∈ Icc 0 u  ⊢ mass p q - D - fK p q v ≤ tail ν v
      have := integral_le_pos hi (v := v) ⟨hv.1, hv.2.trans hu.2⟩
      --> this : ∫ (w : ℝ) in v..t, fH p q w - F w ≤ ∫ (w : ℝ) in 0..t, max (fH p q w - F w) 0
      rw [intervalIntegral.integral_sub cii hF.intervalIntegrable, integral_fH'] at this
      --> this : fK p q t - fK p q v - ∫ (x : ℝ) in v..t, F x ≤ ∫ (w : ℝ) in 0..t, max (fH p q w - F w) 0
      linarith [hν v ⟨hv.1, hv.2.trans hu.2⟩]
    --> this : 0.75 * p * cpf ν u ≤ Real.exp D * fJ p q u
    rw [fH]; /-> ⊢ p - fJ p q u - F u ≤ D * (1 + D) * fJ p q u -/ linarith [mul_le_mul_of_nonneg_right he (G.J_nonneg hu), h u hu]
  have h2 : D ≤ _ := G.integral_pos_le hi (by positivity) h1
  --> h2 : D ≤ D * (1 + D) * fW p q t
  clear_value D
  have h3 : (1 + D) * fW p q t < 1 := by nlinarith
  have : D = 0 := by nlinarith only [h2, h3, hD]
  simpa [this] using h1 u hu

lemma volterra (hn : mass p q ≤ tail ν 0) (h : ∀ u ∈ Icc 0 t, F u ≤ p * (1 - 0.75 * cpf ν u))
    (hu : u ∈ Icc 0 t) : 0.75 * p * cpf ν u ≤ fJ p q u := by
  refine (G.cp_le ν 0 hu fun v hv => ?_).trans (by simp)
  --> v : ℝ;  hv : v ∈ Icc 0 u  ⊢ mass p q - 0 - fK p q v ≤ tail ν v
  have hc := intervalIntegral.continuous_primitive (μ := volume) (fun _ _ => hF.intervalIntegrable) t
  --> hc : Continuous fun b => ∫ (x : ℝ) in t..b, F x
  obtain ⟨a, ha, hm⟩ := isCompact_Icc.exists_isMaxOn (nonempty_Icc.2 hv.1)
    (f := fun w => tail ν w + fK p q w) (ContinuousOn.congr
      (f := fun w => -(∫ x in t..w, F x) + n + fK p q w) (by fun_prop)
      fun w hw => by simp [hν w (by grind), ← intervalIntegral.integral_symm])
  --> a : ℝ;  ha : a ∈ Icc 0 v;  hm : IsMaxOn (fun w => tail ν w + fK p q w) (Icc 0 v) a
  rw [isMaxOn_iff] at hm
  --> hm : ∀ x ∈ Icc 0 v, tail ν x + fK p q x ≤ tail ν a + fK p q a
  have hD : 0 ≤ tail ν a + fK p q a - mass p q := by
    linarith [hm 0 (by grind), show fK p q 0 = 0 by simp [fK, fW]]
  have h1 := intervalIntegral.integral_mono_on ha.2 hF.intervalIntegrable cii fun w hw =>
    (h w (by grind)).trans (G.cp_ge' ν hD (by grind) fun x hx => by linarith [hm x (by grind)])
  --> h1 : ∫ (u : ℝ) in a..v, F u ≤ ∫ (u : ℝ) in a..v, fH p q u + (tail ν a + fK p q a - mass p q) * fJ p q u
  have h2 : ∫ w in a..v, fJ p q w ≤ fW p q t := integral_fJ p q t ▸
    intervalIntegral.integral_mono_interval ha.1 ha.2 (by grind)
      (ae_restrict_of_forall_mem measurableSet_Ioc fun w hw => G.J_nonneg (by grind)) cii
  rw [intervalIntegral.integral_add cii cii, integral_fH', intervalIntegral.integral_const_mul] at h1
  --> h1 : ∫ (u : ℝ) in a..v, F u ≤ fK p q v - fK p q a + (tail ν a + fK p q a - mass p q) * ∫ (x : ℝ) in a..v, fJ p q x
  have := intervalIntegral.integral_add_adjacent_intervals (a := a) (b := v) (c := t) (μ := volume)
    hF.intervalIntegrable hF.intervalIntegrable
  --> this : (∫ (x : ℝ) in a..v, F x) + ∫ (x : ℝ) in v..t, F x = ∫ (x : ℝ) in a..t, F x
  nlinarith [G.W_lt, hν a (by grind), hν v (by grind)]

end

omit G in
lemma vconv_assoc {f g k : ℝ → ℝ} (hf : Continuous f) (hg : Continuous g) (ht : 0 ≤ t)
    (hk : IntervalIntegrable k volume 0 t) : IntervalIntegrable (fun u => f (t - u) * vconv g k u) volume 0 t ∧
      vconv f (vconv g k) t = vconv (vconv f g) k t := by
  rw [intervalIntegrable_iff_integrableOn_Icc_of_le ht] at hk ⊢
  --> hk : IntegrableOn k (Icc 0 t) volume
  --> ⊢ IntegrableOn (fun u => f (t - u) * vconv g k u) (Icc 0 t) volume ∧ …
  let F := {x : ℝ × ℝ | x.2 ≤ x.1}.indicator fun x => f (t - x.1) * g (x.1 - x.2) * k x.2
  have hF : Integrable F ((volume.restrict (Icc 0 t)).prod (volume.restrict (Icc 0 t))) := by
    have := hk.comp_snd (volume.restrict (Icc 0 t))
    --> this : Integrable (fun x => k x.2) ((volume.restrict (Icc 0 t)).prod (volume.restrict (Icc 0 t)))
    rw [Measure.prod_restrict] at this ⊢
    --> this : Integrable (fun x => k x.2) ((volume.prod volume).restrict (Icc 0 t ×ˢ Icc 0 t))
    --> ⊢ Integrable F ((volume.prod volume).restrict (Icc 0 t ×ˢ Icc 0 t))
    exact (IntegrableOn.continuousOn_mul (by fun_prop) this (isCompact_Icc.prod isCompact_Icc)).indicator
      (measurableSet_le measurable_snd measurable_fst)
  have h1 (u) (hu : u ∈ Icc 0 t) : ∫ v in Icc 0 t, F (u, v) = f (t - u) * vconv g k u := by
    rw [vconv, intervalIntegral.integral_of_le hu.1, ← integral_Icc_eq_integral_Ioc, ← integral_const_mul,
      ← integral_indicator measurableSet_Icc, ← integral_indicator measurableSet_Icc]
    --> ⊢ ∫ (x : ℝ), (Icc 0 t).indicator (fun v => F (u, v)) x = ∫ (x : ℝ), (Icc 0 u).indicator (fun a => f (t - u) * (g (u - a) * k a)) x ∂volume
    congr! 2; simp only [F, indicator]; /-> ⊢ (if x✝ ∈ Icc 0 t then if (u, x✝) ∈ {x | x.2 ≤ x.1} then f (t - u) * g (u - x✝) * k x✝ else 0 else 0) = if x✝ ∈ Icc 0 u then f (t - u) * (g (u - x✝) * k x✝) else 0 -/ grind
  have h2 (v) (hv : v ∈ Icc 0 t) : ∫ u in Icc 0 t, F (u, v) = vconv f g (t - v) * k v := by
    have := intervalIntegral.integral_comp_sub_right (a := v) (b := t) (fun w => f (t - v - w) * g w) v
    --> this : ∫ (x : ℝ) in v..t, f (t - v - (x - v)) * g (x - v) = ∫ (x : ℝ) in v - v..t - v, f (t - v - x) * g x
    rw [sub_self] at this
    --> this : ∫ (x : ℝ) in v..t, f (t - v - (x - v)) * g (x - v) = ∫ (x : ℝ) in 0..t - v, f (t - v - x) * g x
    rw [vconv, ← this, intervalIntegral.integral_of_le hv.2, ← integral_Icc_eq_integral_Ioc,
      ← integral_mul_const, ← integral_indicator measurableSet_Icc, ← integral_indicator measurableSet_Icc]
    --> ⊢ ∫ (x : ℝ), (Icc 0 t).indicator (fun u => F (u, v)) x = ∫ (x : ℝ), (Icc v t).indicator (fun a => f (t - v - (a - v)) * g (a - v) * k v) x ∂volume
    congr! 2; simp only [F, indicator, sub_sub_sub_cancel_right]; /-> ⊢ (if x✝ ∈ Icc 0 t then if (x✝, v) ∈ {x | x.2 ≤ x.1} then f (t - x✝) * g (x✝ - v) * k v else 0 else 0) = if x✝ ∈ Icc v t then f (t - x✝) * g (x✝ - v) * k v else 0 -/ grind
  refine ⟨IntegrableOn.congr_fun hF.integral_prod_left h1 measurableSet_Icc, ?_⟩
  --> ⊢ vconv f (vconv g k) t = vconv (vconv f g) k t
  rw [vconv, vconv]
  --> ⊢ ∫ (v : ℝ) in 0..t, f (t - v) * vconv g k v = ∫ (v : ℝ) in 0..t, vconv f g (t - v) * k v
  simp only [intervalIntegral.integral_of_le ht, ← integral_Icc_eq_integral_Ioc]
  --> ⊢ ∫ (v : ℝ) in Icc 0 t, f (t - v) * vconv g k v ∂volume = ∫ (v : ℝ) in Icc 0 t, vconv f g (t - v) * k v ∂volume
  rw [← setIntegral_congr_fun measurableSet_Icc h1, ← setIntegral_congr_fun measurableSet_Icc h2]
  --> ⊢ ∫ (x : ℝ) in Icc 0 t, ∫ (v : ℝ) in Icc 0 t, F (x, v) ∂volume = ∫ (x : ℝ) in Icc 0 t, ∫ (u : ℝ) in Icc 0 t, F (u, x) ∂volume
  exact integral_integral_swap hF

lemma test {f : ℝ → ℝ} (hf : IntervalIntegrable f volume 0 t) (a b : ℝ)
    (h : ∀ u ∈ Icc 0 t, a - b * fJ p q u ≤ f u + vconv (fJ p q) f u) :
    a * fσ p q t - b * (1 - fρ p q t) ≤ ∫ u in 0..t, f u := by
  obtain ⟨h1, h2⟩ := vconv_assoc (f := fρ p q) (g := fJ p q) (by fun_prop) (by fun_prop) G.t_nonneg hf
  --> h1 : IntervalIntegrable (fun u => fρ p q (t - u) * vconv (fJ p q) f u) volume 0 t
  --> h2 : vconv (fρ p q) (vconv (fJ p q) f) t = vconv (vconv (fρ p q) (fJ p q)) f t
  have h3 := hf.continuousOn_mul (g := fun u => fρ p q (t - u)) (by fun_prop)
  --> h3 : IntervalIntegrable (fun x => fρ p q (t - x) * f x) volume 0 t
  have := intervalIntegral.integral_mono_on (f := fun u => a * fρ p q (t - u) - b * (fρ p q (t - u) * fJ p q u))
    G.t_nonneg cii (h3.add h1) fun u hu => by nlinarith [h u hu, G.ρ_pos (t - u) (by grind)]
  --> this : ∫ (u : ℝ) in 0..t, a * fρ p q (t - u) - b * (fρ p q (t - u) * fJ p q u) ≤ ∫ (u : ℝ) in 0..t, fρ p q (t - u) * f u + fρ p q (t - u) * vconv (fJ p q) f u
  rw [intervalIntegral.integral_add h3 h1, intervalIntegral.integral_sub cii cii, ← vconv.eq_1 _ (vconv _ _),
    h2, intervalIntegral.integral_const_mul, intervalIntegral.integral_const_mul, vconv, ← vconv] at this
  --> this : (a * ∫ (x : ℝ) in 0..t, fρ p q (t - x)) - b * vconv (fρ p q) (fJ p q) t ≤ (∫ (x : ℝ) in 0..t, fρ p q (t - x) * f x) + ∫ (v : ℝ) in 0..t, vconv (fρ p q) (fJ p q) (t - v) * f v
  simpa [vconv_comm (fρ p q), vconv_fJ_fρ, integral_fρ, sub_mul, intervalIntegral.integral_sub hf h3] using this

/-- The density in `t` of the event that `z = t` and `x > u` is a survival function of `u`. -/
lemma survival {a Z : ℝ} (hZ : 0 ≤ Z) (hσ : p * fσ p q t < 1)
    (h : p * fρ p q t * Z ≤ (1 - p * fσ p q t) * a) :
    (∀ u ∈ Icc 0 t, a * fρ p q u - Z * q * fΨ p q u ∈ Icc 0 a) ∧
      AntitoneOn (fun u => a * fρ p q u - Z * q * fΨ p q u) (Icc 0 t) := by
  set n := fun u => a * fρ p q u - Z * q * fΨ p q u
  --> ⊢ (∀ u ∈ Icc 0 t, a * fρ p q u - Z * q * fΨ p q u ∈ Icc 0 a) ∧ AntitoneOn n (Icc 0 t)
  have hn : Continuous n := by fun_prop
  have h1 (u) : n u = a - Z * fJ p q u - vconv (fJ p q) n u := by
    simp only [n, vconv, mul_sub, mul_left_comm (fJ p q _)]
    --> ⊢ a * fρ p q u - Z * q * fΨ p q u = a - Z * fJ p q u - ∫ (v : ℝ) in 0..u, a * (fJ p q (u - v) * fρ p q v) - Z * q * (fJ p q (u - v) * fΨ p q v)
    rw [intervalIntegral.integral_sub cii cii]
    --> ⊢ a * fρ p q u - Z * q * fΨ p q u = a - Z * fJ p q u - ((∫ (x : ℝ) in 0..u, a * (fJ p q (u - x) * fρ p q x)) - ∫ (x : ℝ) in 0..u, Z * q * (fJ p q (u - x) * fΨ p q x))
    simp only [intervalIntegral.integral_const_mul, ← vconv.eq_1, vconv_fJ_fρ]
    --> ⊢ a * fρ p q u - Z * q * fΨ p q u = a - Z * fJ p q u - (a * (1 - fρ p q u) - Z * q * vconv (fJ p q) (fΨ p q) u)
    linear_combination -Z * vconv_fJ_fΨ p q u
  have h2 : p * (Z + ∫ u in 0..t, n u) ≤ a := by
    rw [intervalIntegral.integral_sub cii cii]
    --> ⊢ p * (Z + ((∫ (x : ℝ) in 0..t, a * fρ p q x) - ∫ (x : ℝ) in 0..t, Z * q * fΨ p q x)) ≤ a
    simp only [intervalIntegral.integral_const_mul, mul_assoc, integral_fΨ, integral_fρ]
    --> ⊢ p * (Z + (a * fσ p q t - Z * (1 - fρ p q t))) ≤ a
    linarith
  change (∀ u ∈ Icc 0 t, n u ∈ _) ∧ _
  --> ⊢ (∀ u ∈ Icc 0 t, n u ∈ Icc 0 a) ∧ AntitoneOn n (Icc 0 t)
  clear_value n
  have hp := G.p_pos
  --> hp : 0 < p
  have h3 {f : ℝ → ℝ} {u : ℝ} (hu : 0 ≤ u) (h : ∀ v ∈ Icc 0 u, f v ≤ 0) : ∫ v in 0..u, f v ≤ 0 := by
    simpa using intervalIntegral.integral_nonneg (μ := volume) hu fun v hv => neg_nonneg.2 (h v hv)
  have h4 := G.test (f := fun u => min (n u) 0) cii (p * ∫ u in 0..t, min (n u) 0) 0 fun u hu => by
    --> u : ℝ;  hu : u ∈ Icc 0 t
    --> ⊢ (p * ∫ (u : ℝ) in 0..t, min (n u) 0) - 0 * fJ p q u ≤ min (n u) 0 + vconv (fJ p q) (fun u => min (n u) 0) u
    have k1 (f : ℝ → ℝ) (hf : Continuous f) (h0 : ∀ v, 0 ≤ f v) :
        vconv (fJ p q) f u ≤ p * ∫ v in 0..t, f v := by
      grw [← intervalIntegral.integral_mono_interval le_rfl hu.1 hu.2 (.of_forall h0) cii,
        ← intervalIntegral.integral_const_mul]
      --> ⊢ vconv (fJ p q) f u ≤ ∫ (x : ℝ) in 0..u, p * f x
      exact intervalIntegral.integral_mono_on hu.1 cii cii fun v hv =>
        mul_le_mul_of_nonneg_right (sub_nonneg.1 (G.H_nonneg _ (by grind))) (h0 v)
    have k2 := k1 (fun v => -min (n v) 0) (by fun_prop) (by simp)
    --> k2 : vconv (fJ p q) (fun v => -min (n v) 0) u ≤ p * ∫ (v : ℝ) in 0..t, -min (n v) 0
    have k3 := k1 (fun v => n v - min (n v) 0) (by fun_prop) (by simp)
    --> k3 : vconv (fJ p q) (fun v => n v - min (n v) 0) u ≤ p * ∫ (v : ℝ) in 0..t, n v - min (n v) 0
    have k4 := h1 u
    --> k4 : n u = a - Z * fJ p q u - vconv (fJ p q) n u
    simp only [vconv, mul_sub, mul_neg, intervalIntegral.integral_neg] at k2 k3 k4 ⊢
    --> k4 : n u = a - Z * fJ p q u - ∫ (v : ℝ) in 0..u, fJ p q (u - v) * n v
    --> k2 : -∫ (x : ℝ) in 0..u, fJ p q (u - x) * min (n x) 0 ≤ -(p * ∫ (x : ℝ) in 0..t, min (n x) 0)
    --> k3 : ∫ (v : ℝ) in 0..u, fJ p q (u - v) * n v - fJ p q (u - v) * min (n v) 0 ≤ …
    --> ⊢ … ≤ min (n u) 0 + ∫ (v : ℝ) in 0..u, fJ p q (u - v) * min (n v) 0
    rw [intervalIntegral.integral_sub cii cii, intervalIntegral.integral_sub cii cii] at k3
    --> k3 : (∫ (x : ℝ) in 0..u, fJ p q (u - x) * n x) - ∫ (x : ℝ) in 0..u, fJ p q (u - x) * min (n x) 0 ≤ p * ((∫ (x : ℝ) in 0..t, n x) - ∫ (x : ℝ) in 0..t, min (n x) 0)
    rw [← min_add_add_right, le_min_iff]
    --> ⊢ … ≤ n u + … ∧ (p * ∫ (u : ℝ) in 0..t, min (n u) 0) - 0 * fJ p q u ≤ 0 + ∫ (v : ℝ) in 0..u, fJ p q (u - v) * min (n v) 0
    constructor <;> linarith [mul_le_mul_of_nonneg_left (sub_nonneg.1 (G.H_nonneg u hu)) hZ]
  --> h4 : (p * ∫ (u : ℝ) in 0..t, min (n u) 0) * fσ p q t - 0 * (1 - fρ p q t) ≤ ∫ (u : ℝ) in 0..t, min (n u) 0
  have h5 (u) (hu : u ∈ Icc 0 t) : 0 ≤ n u := by
    by_contra! hc
    --> hc : n u < 0  ⊢ False
    rcases G.t_nonneg.eq_or_lt with rfl | ht
    --> G : Good p q 0;  hσ : p * fσ p q 0 < 1;  h : p * fρ p q 0 * Z ≤ (1 - p * fσ p q 0) * a
    --> h2 : p * (Z + ∫ (u : ℝ) in 0..0, n u) ≤ a
    --> h4 : (p * ∫ (u : ℝ) in 0..0, min (n u) 0) * fσ p q 0 - 0 * (1 - fρ p q 0) ≤ ∫ (u : ℝ) in 0..0, min (n u) 0
    --> hu : u ∈ Icc 0 0
    · obtain rfl : u = 0 := by grind
      have := h1 0
      --> this : n 0 = a - Z * fJ p q 0 - vconv (fJ p q) n 0
      simp [vconv] at this h2
      --> this : n 0 = a - Z * fJ p q 0;  h2 : p * Z ≤ a
      linarith [mul_le_mul_of_nonneg_left (sub_nonneg.1 (G.H_nonneg 0 hu)) hZ]
    --> ht : 0 < t
    have := intervalIntegral.integral_lt_integral_of_continuousOn_of_le_of_exists_lt ht
      (f := fun u => min (n u) 0) (g := fun _ => 0) (by fun_prop) (by fun_prop) (by simp) ⟨u, hu, by simpa⟩
    --> this : ∫ (x : ℝ) in 0..t, min (n x) 0 < ∫ (x : ℝ) in 0..t, 0
    rw [intervalIntegral.integral_zero] at this
    --> this : ∫ (x : ℝ) in 0..t, min (n x) 0 < 0
    nlinarith
  have h6 (u) (hu : u ∈ Icc 0 t) (v) (hv : v ∈ Icc 0 u) : 0 ≤ fJ p q (u - v) * n v :=
    mul_nonneg (G.J_nonneg (by grind)) (h5 v (by grind))
  refine ⟨fun u hu => ⟨h5 u hu, ?_⟩, fun u hu v hv huv => ?_⟩
  --> u : ℝ;  hu : u ∈ Icc 0 t  ⊢ n u ≤ a
  · rw [h1, vconv]
    --> ⊢ a - Z * fJ p q u - ∫ (v : ℝ) in 0..u, fJ p q (u - v) * n v ≤ a
    linarith [mul_nonneg hZ (G.J_nonneg hu), intervalIntegral.integral_nonneg (μ := volume) hu.1 (h6 u hu)]
  --> u : ℝ;  hu : u ∈ Icc 0 t;  v : ℝ;  hv : v ∈ Icc 0 t;  huv : u ≤ v  ⊢ n v ≤ n u
  · grw [h1, h1, G.J_mono hu hv huv, sub_le_sub_iff_left, vconv, vconv,
      ← intervalIntegral.integral_mono_interval le_rfl hu.1 huv
        (ae_restrict_of_forall_mem measurableSet_Ioc fun w hw => h6 v hv w (Ioc_subset_Icc_self hw)) cii]
    --> ⊢ ∫ (v : ℝ) in 0..u, fJ p q (u - v) * n v ≤ ∫ (x : ℝ) in 0..u, fJ p q (v - x) * n x
    exact intervalIntegral.integral_mono_on hu.1 cii cii fun w hw => mul_le_mul_of_nonneg_right
      (G.J_mono (by grind) (by grind) (by grind)) (h5 w (by grind))

end Good

lemma backward {f : ℝ → ℝ} {c L : ℝ} (hf : ∀ a b, IntervalIntegrable f volume a b) (hc : 0 < c)
    (h : ∀ t ∈ Ico 0 L, ∫ u in t..L, f u ≤ c → f t ≤ 0) {t : ℝ} (ht : t ∈ Icc 0 L) :
    ∫ u in t..L, f u ≤ c := by
  by_contra! h1
  --> h1 : c < ∫ (u : ℝ) in t..L, f u  ⊢ False
  have h2 : Continuous fun t => ∫ u in t..L, f u := by
    simpa [← intervalIntegral.integral_symm] using (intervalIntegral.continuous_primitive hf L).fun_neg
  obtain ⟨a, ⟨ha, h3⟩, h4⟩ := (isCompact_Icc.inter_right (isClosed_le continuous_const h2)).exists_isGreatest
    ⟨t, ht, h1.le⟩
  --> a : ℝ;  h4 : a ∈ upperBounds (Icc 0 L ∩ {b | c ≤ ∫ (u : ℝ) in b..L, f u});  ha : a ∈ Icc 0 L
  --> h3 : a ∈ {b | c ≤ ∫ (u : ℝ) in b..L, f u}
  refine (hc.trans_le h3).not_ge ?_
  --> ⊢ ∫ (u : ℝ) in a..L, f u ≤ 0
  rw [intervalIntegral.integral_of_le ha.2, integral_Ioc_eq_integral_Ioo]
  --> ⊢ ∫ (t : ℝ) in Ioo a L, f t ∂volume ≤ 0
  exact setIntegral_nonpos measurableSet_Ioo fun u hu => h u (by grind)
    (le_of_not_ge fun h5 => hu.1.not_ge (h4 ⟨by grind, h5⟩))

end St

end
end

section -- S.Marks



/-! Marks: what a child contributes at one level. Gains `g` add up; `d` is positive if the child has
arrived, and larger the earlier it did. -/
set_option autoImplicit false
noncomputable section
namespace St
open MeasureTheory Set
open ENNReal (ofReal)
open scoped ENNReal NNReal

def Mk := ℝ≥0 × ℝ≥0

instance measMk : MeasurableSpace Mk := inferInstanceAs (MeasurableSpace (ℝ≥0 × ℝ≥0))
instance addMk : Add Mk := ⟨fun a b => (a.1 + b.1, max a.2 b.2)⟩
instance zeroMk : Zero Mk := ⟨(0, 0)⟩

def Mk.g (σ : Mk) : ℝ := σ.1
def Mk.d (σ : Mk) : ℝ := σ.2
def mk2 (g d : ℝ) : Mk := (g.toNNReal, d.toNNReal)

lemma Mk.ok (σ : Mk) : 0 ≤ σ.g ∧ 0 ≤ σ.d := ⟨σ.1.2, σ.2.2⟩

grind_pattern Mk.ok => σ.g
grind_pattern Mk.ok => σ.d

@[ext] lemma Mk.ext {a b : Mk} (h : a.g = b.g) (h' : a.d = b.d) : a = b :=
  Prod.ext (NNReal.eq h) (NNReal.eq h')

@[simp, grind =] lemma add_g (a b : Mk) : (a + b).g = a.g + b.g := rfl
@[simp, grind =] lemma add_d (a b : Mk) : (a + b).d = max a.d b.d := NNReal.coe_max _ _
@[simp, grind =] lemma zero_g : (0 : Mk).g = 0 := rfl
@[simp, grind =] lemma zero_d : (0 : Mk).d = 0 := rfl
@[simp, grind =] lemma mk2_g (g d : ℝ) : (mk2 g d).g = max g 0 := rfl
@[simp, grind =] lemma mk2_d (g d : ℝ) : (mk2 g d).d = max d 0 := rfl

instance monoidMk : AddCommMonoid Mk where
  add_assoc a b c := by ext <;> grind
  zero_add a := by ext <;> grind
  add_zero a := by ext <;> grind
  add_comm a b := by ext <;> grind
  nsmul := nsmulRec

instance measAddMk : MeasurableAdd₂ Mk :=
  ⟨(by fun_prop : Measurable fun x : (ℝ≥0 × ℝ≥0) × ℝ≥0 × ℝ≥0 => (x.1.1 + x.2.1, max x.1.2 x.2.2))⟩

@[fun_prop] lemma measurable_g : Measurable Mk.g := measurable_fst.coe_nnreal_real
@[fun_prop] lemma measurable_d : Measurable Mk.d := measurable_snd.coe_nnreal_real
@[fun_prop] lemma measurable_mk2 : Measurable fun x : ℝ × ℝ => mk2 x.1 x.2 :=
  measurable_fst.real_toNNReal.prodMk measurable_snd.real_toNNReal

lemma sum_g {ι : Type} (s : Finset ι) (f : ι → Mk) : (∑ i ∈ s, f i).g = ∑ i ∈ s, (f i).g := by
  induction s using Finset.cons_induction <;> simp [*]

lemma sum_d {ι : Type} {s : Finset ι} {f : ι → Mk} : (∑ i ∈ s, f i).d ≤ 0 ↔ ∀ i ∈ s, (f i).d ≤ 0 := by
  induction s using Finset.cons_induction <;> simp [*]

section
variable (M : Measure Mk)

def gHom : Mk →+ ℝ≥0∞ where
  toFun σ := ofReal σ.g
  map_zero' := by simp
  map_add' a b := ENNReal.ofReal_add a.ok.1 b.ok.1

@[simp] lemma gHom_apply (σ : Mk) : gHom σ = ofReal σ.g := rfl

lemma measurable_gHom : Measurable gHom := measurable_g.ennreal_ofReal

def quiet : Measure ℝ≥0∞ := (M.restrict {σ | σ.d ≤ 0}).map gHom

lemma tail_quiet {v : ℝ} (hv : 0 ≤ v) : tail (quiet M) v = M.real {σ | σ.d ≤ 0 ∧ v < σ.g} := by
  rw [tail, quiet, map_measureReal_apply measurable_gHom measurableSet_Ioi, measureReal_restrict_apply' ms]
  --> ⊢ M.real (⇑gHom ⁻¹' Ioi (ofReal v) ∩ {x | x.d ≤ 0}) = M.real {σ | σ.d ≤ 0 ∧ v < σ.g}
  congr 1; ext σ
  --> σ : Mk  ⊢ σ ∈ ⇑gHom ⁻¹' Ioi (ofReal v) ∩ {x | x.d ≤ 0} ↔ σ ∈ {σ | σ.d ≤ 0 ∧ v < σ.g}
  simp [ENNReal.ofReal_lt_ofReal_iff_of_nonneg hv, and_comm]

def pOf : ℝ := (1 - eps) * Real.exp (-M.real {σ | 0 < σ.d})

variable [IsFiniteMeasure M]

instance finite_quiet : IsFiniteMeasure (quiet M) := by unfold quiet; /-> ⊢ IsFiniteMeasure (Measure.map (⇑gHom) (M.restrict {σ | σ.d ≤ 0})) -/ infer_instance

lemma cp_quiet {S : Set Mk} (hS : MeasurableSet S) : (1 - eps) * (cp M).real ({σ | σ.d ≤ 0} ∩ S) =
    pOf M * (cp (M.restrict {σ | σ.d ≤ 0})).real S := by
  rw [cp_restrict M ms (by simp) (by simp) hS, pOf, mul_assoc]
  --> ⊢ (1 - eps) * (Real.exp (-M.real {x | x.d ≤ 0}ᶜ) * (cp (M.restrict {x | x.d ≤ 0})).real S) = (1 - eps) * (Real.exp (-M.real {σ | 0 < σ.d}) * …)
  simp [compl_setOf]

lemma cp_d : (1 - eps) * (cp M).real {σ | σ.d ≤ 0} = pOf M := by simpa using cp_quiet M .univ

lemma cp_dg {u : ℝ} (hu : 0 ≤ u) :
    (1 - eps) * (cp M).real {σ | σ.d ≤ 0 ∧ σ.g ≤ u} = pOf M * cpf (quiet M) u := by
  rw [setOf_and, cp_quiet M ms, cpf, quiet, ← cp_map _ _ measurable_gHom,
    map_measureReal_apply measurable_gHom measurableSet_Iic]
  --> ⊢ pOf M * (cp (M.restrict {σ | σ.d ≤ 0})).real {x | x.g ≤ u} = pOf M * (cp (M.restrict {σ | σ.d ≤ 0})).real (⇑gHom ⁻¹' Iic (ofReal u))
  simp [preimage, hu]

abbrev VV : Measure (Fin 3 × Mk) := tyLaw.prod (cp M)

lemma VV_d : (VV M).real {x | x.1 ≠ 2 ∧ x.2.d ≤ 0} = pOf M := by
  rw [tyLaw_prod_real, ← cp_d]
  --> ⊢ (1 - eps) * (0.75 * (cp M).real {x | (0, x) ∈ {x | x.1 ≠ 2 ∧ x.2.d ≤ 0}} + 0.25 * (cp M).real {x | (1, x) ∈ {x | x.1 ≠ 2 ∧ x.2.d ≤ 0}}) + eps * (cp M).real {x | (2, x) ∈ {x | x.1 ≠ 2 ∧ x.2.d ≤ 0}} = (1 - eps) * (cp M).real {σ | σ.d ≤ 0}
  simp [-mul_eq_mul_left_iff]; /-> ⊢ (1 - eps) * (0.75 * (cp M).real {x | x.d ≤ 0} + 0.25 * (cp M).real {x | x.d ≤ 0}) = (1 - eps) * (cp M).real {x | x.d ≤ 0} -/ ring

lemma VV_dg {u : ℝ} (hu : 0 ≤ u) : (VV M).real {x | (x.1 ≠ 2 ∧ x.2.d ≤ 0) ∧ (x.1 = 0 → u < x.2.g)} =
    pOf M * (1 - 0.75 * cpf (quiet M) u) := by
  have : (cp M).real {σ | σ.d ≤ 0} =
    (cp M).real {σ | σ.d ≤ 0 ∧ σ.g ≤ u} + (cp M).real {σ | σ.d ≤ 0 ∧ u < σ.g} := pr_add (by grind)
  rw [tyLaw_prod_real]
  --> ⊢ (1 - eps) * (0.75 * (cp M).real {x | (0, x) ∈ …} + 0.25 * (cp M).real {x | (1, x) ∈ {x | (x.1 ≠ 2 ∧ x.2.d ≤ 0) ∧ (x.1 = 0 → u < x.2.g)}}) + eps * (cp M).real {x | (2, x) ∈ {x | (x.1 ≠ 2 ∧ x.2.d ≤ 0) ∧ (x.1 = 0 → u < x.2.g)}} = …
  simp
  --> ⊢ (1 - eps) * (0.75 * (cp M).real {x | x.d ≤ 0 ∧ u < x.g} + 0.25 * (cp M).real {x | x.d ≤ 0}) = …
  linear_combination cp_d M - 0.75 * cp_dg M hu - 0.75 * (1 - eps) * this

lemma cpf_le (u : ℝ) : 0 ≤ 1 - 0.75 * cpf (quiet M) u := by
  linarith [show cpf (quiet M) u ≤ 1 from measureReal_le_one]

end

/-- A gain `X`, and the greatest weight `A` of an edge by which the vertex arrives (negative if none). -/
structure Obs (α : Type) [MeasurableSpace α] where
  X : α → ℝ
  A : α → ℝ
  bX : BM X := by fun_prop
  bA : BM A := by fun_prop
  le : ∀ x, X x ≤ 60 ∧ A x ≤ 60 := by grind

namespace Obs
variable {α β : Type} [MeasurableSpace α] [MeasurableSpace β] (o : Obs α) (P : Measure α)

@[fun_prop] lemma bm_X {f : β → α} (hf : Measurable f) : BM fun x => o.X (f x) := o.bX.comp hf
@[fun_prop] lemma bm_A {f : β → α} (hf : Measurable f) : BM fun x => o.A (f x) := o.bA.comp hf
@[fun_prop] lemma measurable_X : Measurable o.X := o.bX.1
@[fun_prop] lemma measurable_A : Measurable o.A := o.bA.1

grind_pattern Obs.le => self.X x
grind_pattern Obs.le => self.A x

def mark (x : ℝ × α) : Mk :=
  mk2 (o.X x.2 - x.1) (if max x.1 0 ≤ o.A x.2 then 61 + o.A x.2 - max (o.X x.2) x.1 else 0)

@[fun_prop] lemma measurable_mark : Measurable o.mark := by unfold mark; /-> ⊢ Measurable fun x => mk2 (o.X x.2 - x.1) (if max x.1 0 ≤ o.A x.2 then 61 + o.A x.2 - max (o.X x.2) x.1 else 0) -/ fun_prop

lemma mark_g (x : ℝ × α) : (o.mark x).g = max (o.X x.2 - x.1) 0 := rfl

lemma mark_d {x : ℝ × α} : (o.mark x).d ≤ 0 ↔ o.A x.2 < max x.1 0 := by grind [mark]

def law : Measure Mk := (leb.prod P).map o.mark

variable [IsFiniteMeasure P]

instance finite_law : IsFiniteMeasure (o.law P) := by unfold law; /-> ⊢ IsFiniteMeasure (Measure.map o.mark (leb.prod P)) -/ infer_instance

lemma law_real {p : Mk → Prop} (f : α → ℝ) (hf : ∀ x, f x ≤ 60)
    (h : ∀ x, ∀ w ∈ Ioc 0 60, (w < f x → p (o.mark (w, x))) ∧ (p (o.mark (w, x)) → w ≤ f x))
    (hp : Measurable p := by fun_prop) : (o.law P).real {σ | p σ} = ∫ x, max (f x) 0 ∂P := by
  rw [law, pr_map, pr_prod, ← intervalIntegral.integral_of_le (by simp), layer (by simp) hf h]
  --> ⊢ ∫ (x : α), max (f x - 0) 0 ∂P = ∫ (x : α), max (f x) 0 ∂P
  simp

lemma law_d : (o.law P).real {σ | 0 < σ.d} = ∫ x, max (o.A x) 0 ∂P :=
  o.law_real P _ (by grind) (by grind [mark])

lemma tail_law (h : ∀ x, 0 ≤ o.A x → o.X x ≤ o.A x) {v : ℝ} (hv : v ∈ Icc 0 60) :
    tail (quiet (o.law P)) v = ∫ u in v..60, P.real {x | o.A x < 0 ∧ u < o.X x} := by
  rw [tail_quiet _ hv.1, layer hv.2 (f := fun x => if o.A x < 0 then o.X x else 0) (by grind) (by grind)]
  --> ⊢ (o.law P).real {σ | σ.d ≤ 0 ∧ v < σ.g} = ∫ (x : α), max ((if o.A x < 0 then o.X x else 0) - v) 0 ∂P
  refine o.law_real P _ (by grind) fun x w hw => ?_
  --> x : α;  w : ℝ;  hw : w ∈ Ioc 0 60
  --> ⊢ (w < (if o.A x < 0 then o.X x else 0) - v → (o.mark (w, x)).d ≤ 0 ∧ v < (o.mark (w, x)).g) ∧ ((o.mark (w, x)).d ≤ 0 ∧ v < (o.mark (w, x)).g → w ≤ (if o.A x < 0 then o.X x else 0) - v)
  rw [mark_d, mark_g]
  --> ⊢ (… → o.A (w, x).2 < max (w, x).1 0 ∧ v < max (o.X (w, x).2 - (w, x).1) 0) ∧ (o.A (w, x).2 < max (w, x).1 0 ∧ v < max (o.X (w, x).2 - (w, x).1) 0 → …)
  grind

lemma tail_split (h : ∀ x, 0 ≤ o.A x → o.X x ≤ o.A x) {t : ℝ} (ht : t ≤ 60) {p q : ℝ → α → Prop}
    (hp : ∀ x u, 0 ≤ u → (o.A x < 0 ∧ u < o.X x ↔ p u x)) (hq : ∀ x u, t ≤ u → (p u x ↔ q u x))
    (v : ℝ) (hv : v ∈ Icc 0 t) : tail (quiet (o.law P)) v =
      (∫ u in v..t, P.real {x | p u x}) + ∫ u in t..60, P.real {x | q u x} := by
  have := pr_anti P (p := fun u x => o.A x < 0 ∧ u < o.X x) (by grind only)
  --> this : Antitone fun u => P.real {x | o.A x < 0 ∧ u < o.X x}
  rw [o.tail_law P h ⟨hv.1, hv.2.trans ht⟩, ← intervalIntegral.integral_add_adjacent_intervals (b := t)
    this.intervalIntegrable this.intervalIntegrable]
  --> ⊢ (∫ (x : ℝ) in v..t, P.real {x_1 | o.A x_1 < 0 ∧ x < o.X x_1}) + ∫ (x : ℝ) in t..60, P.real {x_1 | o.A x_1 < 0 ∧ x < o.X x_1} = …
  congr 1 <;> refine intervalIntegral.integral_congr fun u hu => pr_congr fun x => ?_
  --> u : ℝ;  hu : u ∈ uIcc v t;  x : α  ⊢ o.A x < 0 ∧ u < o.X x ↔ p u x
  · rw [uIcc_of_le hv.2] at hu
    --> hu : u ∈ Icc v t
    exact hp x u (hv.1.trans hu.1)
  --> u : ℝ;  hu : u ∈ uIcc t 60;  x : α  ⊢ o.A x < 0 ∧ u < o.X x ↔ q u x
  · rw [uIcc_of_le ht] at hu
    --> hu : u ∈ Icc t 60
    exact (hp x u (hv.1.trans (hv.2.trans hu.1))).trans (hq x u hu.1)

end Obs

def Obs.tot (o : Obs Ω) (ω : Ω0) : Mk := ∑ i : Fin (deg ω), o.mark (kid ω i)

lemma Obs.law_tot (o : Obs Ω) {p : Fin 3 × Mk → Prop} (hp : Measurable p := by fun_prop) :
    (VV (o.law PP)).real {x | p x} = PP.real {ξ | p (ξ.1, o.tot ξ.2)} := by
  have (τ : Fin 3) := law_sum o.measurable_mark (S := {σ | p (τ, σ)}) ms
  --> this : ∀ (τ : Fin 3), P0.real {ω | ∑ i, o.mark (kid ω ↑i) ∈ {σ | p (τ, σ)}} = (cp (Measure.map o.mark (leb.prod PP))).real {σ | p (τ, σ)}
  simp only [mem_ofPred_eq] at this
  --> this : ∀ (τ : Fin 3), P0.real {ω | p (τ, ∑ i, o.mark (kid ω ↑i))} = …
  simp only [tyLaw_prod_real, mem_ofPred_eq, tot, this, law]

lemma Obs.tot_d (o : Obs Ω) {ω : Ω0} :
    (o.tot ω).d ≤ 0 ↔ ∀ i : Fin (deg ω), o.A (kid ω i).2 < max (kid ω i).1 0 := by
  simp only [tot, sum_d, mark_d, Finset.mem_univ, true_implies]

lemma Obs.tot_g (o : Obs Ω) (ω : Ω0) :
    (o.tot ω).g = ∑ i : Fin (deg ω), max (o.X (kid ω i).2 - (kid ω i).1) 0 := sum_g _ _

lemma Obs.pr_d (o : Obs Ω) : PP.real {ξ | ξ.1 ≠ 2 ∧ (o.tot ξ.2).d ≤ 0} = pOf (o.law PP) := by
  rw [← VV_d, o.law_tot]

lemma Obs.pr_dg (o : Obs Ω) {u : ℝ} (hu : 0 ≤ u) :
    PP.real {ξ | (ξ.1 ≠ 2 ∧ (o.tot ξ.2).d ≤ 0) ∧ (ξ.1 = 0 → u < (o.tot ξ.2).g)} =
      pOf (o.law PP) * (1 - 0.75 * cpf (quiet (o.law PP)) u) := by
  rw [← VV_dg _ hu, o.law_tot]

end St

end
end

section -- S.Extreme


/-! Extremes over the boundary conditions. -/
set_option autoImplicit false
noncomputable section
namespace St
open MeasureTheory Set

lemma hi_spec {f : Msg → ℝ} (hf : UpperSemicontinuous f) (ξ : Ω) :
    (∃ m ∈ MM ξ, f m = hi f ξ) ∧ ∀ m ∈ MM ξ, f m ≤ hi f ξ :=
  ⟨(hi_greatest hf ξ).1, fun m h => (hi_greatest hf ξ).2 ⟨m, h, rfl⟩⟩

lemma usc (f : Msg → ℝ) (h : Continuous f := by fun_prop) : UpperSemicontinuous f := h.upperSemicontinuous

def aT (t : ℝ) (m : Msg) : ℝ := if m.z ≤ t then t - m.z + m.x else -1

lemma usc_aT (t : ℝ) : UpperSemicontinuous (aT t) := by
  refine upperSemicontinuous_iff_isClosed_preimage.2 fun c => ?_
  --> c : ℝ  ⊢ IsClosed (aT t ⁻¹' Ici c)
  convert (isClosed_const (p := c ≤ -1)).union (isClosed_le (f := Msg.z)
    (g := fun m => min t (t + m.x - c)) (by fun_prop) (by fun_prop))
  --> ⊢ aT t ⁻¹' Ici c = {_x | c ≤ -1} ∪ {b | b.z ≤ min t (t + b.x - c)}
  ext; simp; /-> x✝ : Msg  ⊢ c ≤ aT t x✝ ↔ c ≤ -1 ∨ x✝.z ≤ t ∧ x✝.z ≤ t + x✝.x - c -/ grind [aT]

def xhi : Ω → ℝ := hi Msg.x
def zhi : Ω → ℝ := hi Msg.z
def yhi : Ω → ℝ := hi fun m => m.z - m.x
def xlo (ξ : Ω) : ℝ := -hi (fun m => -m.x) ξ
def ahi (t : ℝ) : Ω → ℝ := hi (aT t)
def alo (t : ℝ) (ξ : Ω) : ℝ := if zhi ξ ≤ t then t - yhi ξ else -1
def xAt (t : ℝ) : Ω → ℝ := hi fun m => if t < m.z then m.x else -1

lemma xhi_spec (ξ : Ω) : (∃ m ∈ MM ξ, m.x = xhi ξ) ∧ ∀ m ∈ MM ξ, m.x ≤ xhi ξ := hi_spec (usc Msg.x) ξ
lemma zhi_spec (ξ : Ω) : (∃ m ∈ MM ξ, m.z = zhi ξ) ∧ ∀ m ∈ MM ξ, m.z ≤ zhi ξ := hi_spec (usc Msg.z) ξ
lemma yhi_spec (ξ : Ω) : (∃ m ∈ MM ξ, m.z - m.x = yhi ξ) ∧ ∀ m ∈ MM ξ, m.z - m.x ≤ yhi ξ :=
  hi_spec (usc fun m => m.z - m.x) ξ
lemma xlo_spec (ξ : Ω) : (∃ m ∈ MM ξ, m.x = xlo ξ) ∧ ∀ m ∈ MM ξ, xlo ξ ≤ m.x := by
  simpa [xlo, neg_le, neg_eq_iff_eq_neg] using hi_spec (usc fun m => -m.x) ξ
lemma ahi_spec (t : ℝ) (ξ : Ω) : (∃ m ∈ MM ξ, aT t m = ahi t ξ) ∧ ∀ m ∈ MM ξ, aT t m ≤ ahi t ξ :=
  hi_spec (usc_aT t) ξ

grind_pattern xhi_spec => xhi ξ
grind_pattern zhi_spec => zhi ξ
grind_pattern yhi_spec => yhi ξ
grind_pattern xlo_spec => xlo ξ
grind_pattern ahi_spec => ahi t ξ

variable {ξ : Ω} {t u : ℝ}

lemma lt_xAt : u < xAt t ξ ↔ u < -1 ∨ ∃ m ∈ MM ξ, t < m.z ∧ u < m.x := by
  obtain ⟨m, hm⟩ := MM_nonempty ξ
  --> m : Msg;  hm : m ∈ MM ξ
  rw [xAt, lt_hi_iff (by grind)]
  --> ⊢ (∃ m ∈ MM ξ, u < if t < m.z then m.x else -1) ↔ u < -1 ∨ ∃ m ∈ MM ξ, t < m.z ∧ u < m.x
  exact ⟨by grind, fun h => h.elim (fun _ => ⟨m, hm, by grind⟩) fun ⟨m, h⟩ => ⟨m, by grind⟩⟩

lemma xAt_le (t : ℝ) (ξ : Ω) : -2 < xAt t ξ ∧ ¬60 < xAt t ξ := by simp only [lt_xAt]; /-> ⊢ (-2 < -1 ∨ ∃ m ∈ MM ξ, t < m.z ∧ -2 < m.x) ∧ ¬(60 < -1 ∨ ∃ m ∈ MM ξ, t < m.z ∧ 60 < m.x) -/ grind

grind_pattern xAt_le => xAt t ξ

@[fun_prop] lemma measurable_xhi : Measurable xhi := measurable_hi (usc Msg.x)
@[fun_prop] lemma measurable_zhi : Measurable zhi := measurable_hi (usc Msg.z)
@[fun_prop] lemma measurable_yhi : Measurable yhi := measurable_hi (usc fun m => m.z - m.x)
@[fun_prop] lemma measurable_xlo : Measurable xlo := (measurable_hi (usc fun m => -m.x)).neg
@[fun_prop] lemma measurable_ahi : Measurable (ahi t) := measurable_hi (usc_aT t)
@[fun_prop] lemma measurable_alo : Measurable (alo t) := by unfold alo; /-> ⊢ Measurable fun ξ => if zhi ξ ≤ t then t - yhi ξ else -1 -/ fun_prop
@[fun_prop] lemma measurable_aT : Measurable (aT t) := by unfold aT; /-> ⊢ Measurable fun m => if m.z ≤ t then t - m.z + m.x else -1 -/ fun_prop
@[fun_prop] lemma measurable_xAt : Measurable (xAt t) := measurable_of_Ioi fun u => by
  --> ⊢ MeasurableSet (xAt t ⁻¹' Ioi u)
  simp only [preimage, mem_Ioi, lt_xAt]
  --> ⊢ MeasurableSet {x | u < -1 ∨ ∃ m ∈ MM x, t < m.z ∧ u < m.x}
  exact (MeasurableSet.const _).union (measurable_hit_open
    ((isOpen_lt continuous_const Msg.continuous_z).inter (isOpen_lt continuous_const Msg.continuous_x)))

section
variable {α : Type} [MeasurableSpace α] {f : α → Ω} (hf : Measurable f)
include hf
@[fun_prop] lemma bm_xhi : BM fun x => xhi (f x) := ⟨by fun_prop, 60, by grind⟩
@[fun_prop] lemma bm_zhi : BM fun x => zhi (f x) := ⟨by fun_prop, 60, by grind⟩
@[fun_prop] lemma bm_yhi : BM fun x => yhi (f x) := ⟨by fun_prop, 60, by grind⟩
@[fun_prop] lemma bm_xlo : BM fun x => xlo (f x) := ⟨by fun_prop, 60, by grind⟩
@[fun_prop] lemma bm_xAt : BM fun x => xAt t (f x) := ⟨by fun_prop, 60, by grind⟩
@[fun_prop] lemma bm_ahi : BM fun x => ahi t (f x) := ⟨by fun_prop, max t 1, by grind [aT]⟩
@[fun_prop] lemma bm_alo : BM fun x => alo t (f x) := by unfold alo; /-> ⊢ BM fun x => if zhi (f x) ≤ t then t - yhi (f x) else -1 -/ fun_prop
end

@[fun_prop] lemma bm_aT : BM (aT t) := by unfold aT; /-> ⊢ BM fun m => if m.z ≤ t then t - m.z + m.x else -1 -/ fun_prop

lemma ahi_lt {w : ℝ} : ahi t ξ < max w 0 ↔ ∀ m ∈ MM ξ, t < zOf w m := by grind [aT, zOf]

lemma alo_lt {w : ℝ} : alo t ξ < max w 0 ↔ ∃ m ∈ MM ξ, t < zOf w m := by
  simp only [zOf, lt_max_iff]; /-> ⊢ alo t ξ < w ∨ alo t ξ < 0 ↔ ∃ m ∈ MM ξ, t < m.z ∨ t < m.z - m.x + w -/ grind [alo]

lemma lt_init_z {τ : Fin 3} (ht : t ∈ Ico 0 60) : t < (init τ).z ↔ τ ≠ 2 := by rw [init_z]; /-> ⊢ (t < if τ = 2 then 0 else 60) ↔ τ ≠ 2 -/ grind

lemma node_mem {m : Fin (deg ξ.2) → Msg} (h : ∀ i : Fin _, m i ∈ MM (kid ξ.2 i).2) :
    node ξ.1 (fun i => (kid ξ.2 i).1) m ∈ MM ξ := mem_MM.2 ⟨m, h, rfl⟩

lemma all_z {o : Obs Ω} (ho : o.A = ahi t) (ht : t ∈ Ico 0 60) :
    (∀ m ∈ MM ξ, t < m.z) ↔ ξ.1 ≠ 2 ∧ (o.tot ξ.2).d ≤ 0 := by
  rw [o.tot_d, ho, ← lt_init_z ht]
  --> ⊢ (∀ m ∈ MM ξ, t < m.z) ↔ t < (init ξ.1).z ∧ ∀ (i : Fin (deg ξ.2)), ahi t (kid ξ.2 ↑i).2 < max (kid ξ.2 ↑i).1 0
  refine ⟨fun h => ?_, fun h a ha => ?_⟩
  --> h : ∀ m ∈ MM ξ, t < m.z
  --> ⊢ t < (init ξ.1).z ∧ ∀ (i : Fin (deg ξ.2)), ahi t (kid ξ.2 ↑i).2 < max (kid ξ.2 ↑i).1 0
  · choose m h1 h2 using fun i : Fin (deg ξ.2) => (ahi_spec t (kid ξ.2 i).2).1
    --> m : Fin (deg ξ.2) → Msg;  h1 : ∀ (i : Fin (deg ξ.2)), m i ∈ MM (kid ξ.2 ↑i).2
    --> h2 : ∀ (i : Fin (deg ξ.2)), aT t (m i) = ahi t (kid ξ.2 ↑i).2
    refine (lt_node_z.1 (h _ (node_mem h1))).imp_right (forall_imp fun i => ?_)
    --> i : Fin (deg ξ.2)  ⊢ t < zOf (kid ξ.2 ↑i).1 (m i) → ahi t (kid ξ.2 ↑i).2 < max (kid ξ.2 ↑i).1 0
    rw [← h2]; clear h h1 h2; /-> ⊢ t < zOf (kid ξ.2 ↑i).1 (m i) → aT t (m i) < max (kid ξ.2 ↑i).1 0 -/ grind [aT, zOf]
  --> h : t < (init ξ.1).z ∧ ∀ (i : Fin (deg ξ.2)), ahi t (kid ξ.2 ↑i).2 < max (kid ξ.2 ↑i).1 0;  a : Msg
  --> ha : a ∈ MM ξ  ⊢ t < a.z
  · obtain ⟨m, hm, rfl⟩ := mem_MM.1 ha
    --> m : Fin (deg ξ.2) → Msg;  hm : ∀ (i : Fin (deg ξ.2)), m i ∈ MM (kid ξ.2 ↑i).2
    --> ha : node ξ.1 (fun i => (kid ξ.2 ↑i).1) m ∈ MM ξ  ⊢ t < (node ξ.1 (fun i => (kid ξ.2 ↑i).1) m).z
    exact lt_node_z.2 ⟨h.1, fun i => ahi_lt.1 (h.2 i) _ (hm i)⟩

lemma lt_zhi : t < zhi ξ ↔ ∃ m ∈ MM ξ, t < m.z := lt_hi_iff (by grind)

lemma ex_z {o : Obs Ω} (ho : o.A = alo t) (ht : t ∈ Ico 0 60) :
    t < zhi ξ ↔ ξ.1 ≠ 2 ∧ (o.tot ξ.2).d ≤ 0 := by
  simp only [o.tot_d, ho, ← lt_init_z ht, alo_lt, lt_zhi]
  --> ⊢ (∃ m ∈ MM ξ, t < m.z) ↔ t < (init ξ.1).z ∧ ∀ (i : Fin (deg ξ.2)), ∃ m ∈ MM (kid ξ.2 ↑i).2, t < zOf (kid ξ.2 ↑i).1 m
  refine ⟨fun ⟨a, ha, h⟩ => ?_, fun h => ?_⟩
  --> x✝ : ∃ m ∈ MM ξ, t < m.z;  a : Msg;  ha : a ∈ MM ξ;  h : t < a.z
  --> ⊢ t < (init ξ.1).z ∧ ∀ (i : Fin (deg ξ.2)), ∃ m ∈ MM (kid ξ.2 ↑i).2, t < zOf (kid ξ.2 ↑i).1 m
  · obtain ⟨m, hm, rfl⟩ := mem_MM.1 ha
    --> m : Fin (deg ξ.2) → Msg;  hm : ∀ (i : Fin (deg ξ.2)), m i ∈ MM (kid ξ.2 ↑i).2
    --> ha : node ξ.1 (fun i => (kid ξ.2 ↑i).1) m ∈ MM ξ;  h : t < (node ξ.1 (fun i => (kid ξ.2 ↑i).1) m).z
    exact (lt_node_z.1 h).imp_right fun h i => ⟨_, hm i, h i⟩
  --> h : t < (init ξ.1).z ∧ ∀ (i : Fin (deg ξ.2)), ∃ m ∈ MM (kid ξ.2 ↑i).2, t < zOf (kid ξ.2 ↑i).1 m
  --> ⊢ ∃ m ∈ MM ξ, t < m.z
  · choose m h1 h2 using h.2
    --> m : Fin (deg ξ.2) → Msg;  h1 : ∀ (i : Fin (deg ξ.2)), m i ∈ MM (kid ξ.2 ↑i).2
    --> h2 : ∀ (i : Fin (deg ξ.2)), t < zOf (kid ξ.2 ↑i).1 (m i)
    exact ⟨_, node_mem h1, lt_node_z.2 ⟨h.1, h2⟩⟩

lemma tot_le {o : Obs Ω} {ω : Ω0} {m : Fin (deg ω) → Msg} (h : ∀ i : Fin _, o.X (kid ω i.1).2 ≤ (m i).x) :
    (o.tot ω).g ≤ ∑ i, gOf (kid ω i.1).1 (m i) := by
  rw [o.tot_g]; unfold gOf; gcongr; /-> i : Fin (deg ω);  a✝ : i ∈ Finset.univ  ⊢ o.X (kid ω ↑i).2 ≤ (m i).x -/ apply h

lemma le_tot {o : Obs Ω} {ω : Ω0} {m : Fin (deg ω) → Msg} (h : ∀ i : Fin _, (m i).x ≤ o.X (kid ω i.1).2) :
    ∑ i, gOf (kid ω i.1).1 (m i) ≤ (o.tot ω).g := by
  rw [o.tot_g]; unfold gOf; gcongr; /-> i : Fin (deg ω);  a✝ : i ∈ Finset.univ  ⊢ (m i).x ≤ o.X (kid ω ↑i).2 -/ apply h

def Hlo (t u : ℝ) : ℝ := PP.real {ξ | ∀ m ∈ MM ξ, t < m.z ∧ u < m.x}
def Hhi (t u : ℝ) : ℝ := PP.real {ξ | ∃ m ∈ MM ξ, t < m.z ∧ u < m.x}
def nlo (t : ℝ) : ℝ := ∫ u in t..60, PP.real {ξ | u < xlo ξ}
def nhi (t : ℝ) : ℝ := ∫ u in t..60, PP.real {ξ | u < xhi ξ}
def PLo (p : ℝ → ℝ) : Prop := ∀ t ∈ Ico 0 60, p t ≤ PP.real {ξ | ∀ m ∈ MM ξ, t < m.z}
def PHi (p : ℝ → ℝ) : Prop := ∀ t ∈ Ico 0 60, PP.real {ξ | t < zhi ξ} ≤ p t

lemma nlo_eq (ht : t ≤ 60) : nlo t = ∫ ξ, max (xlo ξ - t) 0 ∂PP := layer ht (by grind) (by grind)
lemma nhi_eq (ht : t ≤ 60) : nhi t = ∫ ξ, max (xhi ξ - t) 0 ∂PP := layer ht (by grind) (by grind)

end St

end
end

section -- S.Back


/-! Barrier curves, and the two backward steps: from the law of `z` to the joint law of `z` and `x`. -/
set_option autoImplicit false
noncomputable section
namespace St
open MeasureTheory Set

lemma le_of_deriv {f f' : ℝ → ℝ} {a b : ℝ} (hab : a ≤ b) (h : ∀ t ∈ Icc a b, HasDerivAt f (f' t) t)
    (h' : ∀ t ∈ Icc a b, 0 ≤ f' t) : f a ≤ f b :=
  monotoneOn_of_hasDerivWithinAt_nonneg (convex_Icc a b) (HasDerivAt.continuousOn h)
    (fun t ht => (h t (interior_subset ht)).hasDerivWithinAt) (fun t ht => h' t (interior_subset ht))
    ⟨le_rfl, hab⟩ ⟨hab, le_rfl⟩ hab

structure Curve where
  (p q p' q' : ℝ → ℝ)
  dp : ∀ t, HasDerivAt p (p' t) t
  dq : ∀ t, HasDerivAt q (q' t) t
  cp' : Continuous p'
  cq' : Continuous q'
  good : ∀ t ∈ Icc 0 60, Good (p t) (q t) t

namespace Curve
variable (c : Curve) {t : ℝ}

attribute [fun_prop] cp' cq'
@[fun_prop] lemma continuous_p : Continuous c.p := continuous_iff_continuousAt.2 fun t => (c.dp t).continuousAt
@[fun_prop] lemma continuous_q : Continuous c.q := continuous_iff_continuousAt.2 fun t => (c.dq t).continuousAt

def h (t : ℝ) : ℝ := fH (c.p t) (c.q t) t
def n (t : ℝ) : ℝ := mass (c.p t) (c.q t) - fK (c.p t) (c.q t) t
def N (t : ℝ) : ℝ := ∫ u in t..60, c.h u
def η (t : ℝ) : ℝ := c.n t - c.N t
def Z (t : ℝ) : ℝ := -c.q' t / c.q t
def η' (t : ℝ) : ℝ := fρ (c.p t) (c.q t) t * c.Z t + (1 - c.p t * fσ (c.p t) (c.q t) t) * c.p' t / c.p t

@[fun_prop] lemma continuous_h : Continuous c.h := by unfold h; /-> ⊢ Continuous fun t => fH (c.p t) (c.q t) t -/ fun_prop

lemma dN (t : ℝ) : HasDerivAt c.N (-c.h t) t :=
  intervalIntegral.integral_hasDerivAt_left cii (c.continuous_h.stronglyMeasurableAtFilter _ _) (by fun_prop)

lemma dmass (ht : t ∈ Icc 0 60) : HasDerivAt (fun t => mass (c.p t) (c.q t)) (c.p' t / c.p t + c.Z t) t := by
  have := (c.good t ht).p_pos
  --> this : 0 < c.p t
  have := (c.good t ht).q_pos
  --> this : 0 < c.q t
  refine ((((c.dp t).const_mul 0.75).fun_div (c.dq t) this.ne').log (by positivity)).congr_deriv ?_
  --> ⊢ (0.75 * c.p' t * c.q t - 0.75 * c.p t * c.q' t) / c.q t ^ 2 / (0.75 * c.p t / c.q t) = c.p' t / c.p t + c.Z t
  rw [Z]; /-> ⊢ … = c.p' t / c.p t + -c.q' t / c.q t -/ field

lemma dη (ht : t ∈ Icc 0 60) : HasDerivAt c.η (c.η' t) t := by
  have := (c.good t ht).p_pos
  --> this : 0 < c.p t
  have := (c.good t ht).q_pos
  --> this : 0 < c.q t
  refine (((c.dmass ht).sub (hasDerivAt_fK (c.dp t) (c.dq t) this.ne')).sub (c.dN t)).congr_deriv ?_
  --> ⊢ c.p' t / c.p t + c.Z t - (fH (c.p t) (c.q t) t + fσ (c.p t) (c.q t) t * c.p' t + (fρ (c.p t) (c.q t) t - 1) * c.q' t / c.q t) - -c.h t = c.η' t
  rw [η', Z, h]; /-> ⊢ c.p' t / c.p t + -c.q' t / c.q t - … - -fH (c.p t) (c.q t) t = fρ (c.p t) (c.q t) t * (-c.q' t / c.q t) + (1 - c.p t * fσ (c.p t) (c.q t) t) * c.p' t / c.p t -/ field

lemma η_end : c.η 60 = c.n 60 := by simp [η, N]

lemma level_lo (hp : PLo c.p) (ht : t ∈ Ico 0 60) (hb : c.p t * t ≤ 1.22 ∧ fW (c.p t) (c.q t) t ≤ 0.58)
    (hn : c.n t ≤ nlo t) {u : ℝ} (hu : u ∈ Icc 0 t) : fH (c.p t) (c.q t) u ≤ Hlo t u := by
  let o : Obs Ω := { X := xlo, A := ahi t, le := by grind [aT] }
  refine (c.good t (by grind)).level_lower (quiet (o.law PP)) (pr_anti _)
    (o.tail_split PP (by grind [aT]) ht.2.le (p := fun u ξ => ∀ m ∈ MM ξ, t < m.z ∧ u < m.x)
      (by grind [aT]) (by grind)) (fun _ => measureReal_nonneg) hb.1 hb.2 hn (fun u hu => ?_) hu
  --> hu✝ : u✝ ∈ Icc 0 t  ⊢ c.p t * (1 - 0.75 * cpf (quiet (o.law PP)) u) ≤ Hlo t u
  have := cpf_le (o.law PP) u
  --> this : 0 ≤ 1 - 0.75 * cpf (quiet (o.law PP)) u
  grw [hp t ht, pr_congr fun _ => all_z (o := o) rfl ht, o.pr_d, ← o.pr_dg hu.1]
  --> ⊢ PP.real {ξ | (ξ.1 ≠ 2 ∧ (o.tot ξ.2).d ≤ 0) ∧ (ξ.1 = 0 → u < (o.tot ξ.2).g)} ≤ Hlo t u
  refine pr_mono fun ξ h a ha => ?_
  --> ξ : Ω;  h : (ξ.1 ≠ 2 ∧ (o.tot ξ.2).d ≤ 0) ∧ (ξ.1 = 0 → u < (o.tot ξ.2).g);  a : Msg;  ha : a ∈ MM ξ
  --> ⊢ t < a.z ∧ u < a.x
  have h1 := (all_z rfl ht).2 h.1 a ha
  --> h1 : t < a.z
  obtain ⟨m, hm, rfl⟩ := mem_MM.1 ha
  --> m : Fin (deg ξ.2) → Msg;  hm : ∀ (i : Fin (deg ξ.2)), m i ∈ MM (kid ξ.2 ↑i).2
  --> ha : node ξ.1 (fun i => (kid ξ.2 ↑i).1) m ∈ MM ξ;  h1 : t < (node ξ.1 (fun i => (kid ξ.2 ↑i).1) m).z
  --> ⊢ t < (node ξ.1 (fun i => (kid ξ.2 ↑i).1) m).z ∧ u < (node ξ.1 (fun i => (kid ξ.2 ↑i).1) m).x
  have := tot_le (o := o) fun i => (xlo_spec _).2 _ (hm i)
  --> this : (o.tot ξ.2).g ≤ ∑ i, gOf (kid ξ.2 ↑i).1 (m i)
  rw [node_x, init_x]
  --> ⊢ … ∧ u < min ((if ξ.1 = 1 then 60 else 0) + ∑ i, gOf (kid ξ.2 ↑i).1 (m i)) ….z
  grind

lemma level_hi (hp : PHi c.p) (ht : t ∈ Ico 0 60) (hn : nhi t ≤ c.n t) {u : ℝ} (hu : u ∈ Icc 0 t) :
    Hhi t u ≤ fH (c.p t) (c.q t) u := by
  let o : Obs Ω := { X := xAt t, A := alo t, le := by grind [alo] }
  refine (c.good t (by grind)).level_upper (quiet (o.law PP)) (pr_anti _)
    (o.tail_split PP (fun ξ h => not_lt.1 (mt lt_xAt.1 (by grind [alo]))) ht.2.le
      (p := fun u ξ => ∃ m ∈ MM ξ, t < m.z ∧ u < m.x) (by simp only [o, lt_xAt]; grind [alo]) (by grind))
    hn (fun u hu => ?_) hu
  --> hu✝ : u✝ ∈ Icc 0 t  ⊢ Hhi t u ≤ c.p t * (1 - 0.75 * cpf (quiet (o.law PP)) u)
  have := cpf_le (o.law PP) u
  --> this : 0 ≤ 1 - 0.75 * cpf (quiet (o.law PP)) u
  grw [← hp t ht, pr_congr fun _ => ex_z (o := o) rfl ht, o.pr_d, ← o.pr_dg hu.1]
  --> ⊢ Hhi t u ≤ PP.real {ξ | (ξ.1 ≠ 2 ∧ (o.tot ξ.2).d ≤ 0) ∧ (ξ.1 = 0 → u < (o.tot ξ.2).g)}
  refine pr_mono fun ξ ⟨a, ha, h1, h2⟩ => ⟨(ex_z rfl ht).1 (lt_zhi.2 ⟨a, ha, h1⟩), fun h => h2.trans_le ?_⟩
  --> ξ : Ω;  x✝ : ∃ m ∈ MM ξ, t < m.z ∧ u < m.x;  a : Msg;  ha : a ∈ MM ξ;  h1 : t < a.z;  h2 : u < a.x
  --> h : ξ.1 = 0  ⊢ a.x ≤ (o.tot ξ.2).g
  obtain ⟨m, hm, rfl⟩ := mem_MM.1 ha
  --> m : Fin (deg ξ.2) → Msg;  hm : ∀ (i : Fin (deg ξ.2)), m i ∈ MM (kid ξ.2 ↑i).2
  --> ha : node ξ.1 (fun i => (kid ξ.2 ↑i).1) m ∈ MM ξ;  h1 : t < (node ξ.1 (fun i => (kid ξ.2 ↑i).1) m).z
  --> h2 : u < (node ξ.1 (fun i => (kid ξ.2 ↑i).1) m).x
  --> ⊢ (node ξ.1 (fun i => (kid ξ.2 ↑i).1) m).x ≤ (o.tot ξ.2).g
  grw [node_x, min_le_left, h, init_x, if_neg (by simp), zero_add, o.tot_g]
  --> ⊢ ∑ i, gOf (kid ξ.2 ↑i).1 (m i) ≤ ∑ i, max (o.X (kid ξ.2 ↑i).2 - (kid ξ.2 ↑i).1) 0
  refine Finset.sum_le_sum fun i _ => ?_
  --> i : Fin (deg ξ.2);  x✝ : i ∈ Finset.univ
  --> ⊢ gOf (kid ξ.2 ↑i).1 (m i) ≤ max (o.X (kid ξ.2 ↑i).2 - (kid ξ.2 ↑i).1) 0
  have h3 := (lt_node_z.1 h1).2 i
  --> h3 : t < zOf (kid ξ.2 ↑i).1 (m i)
  have h4 (h : t < (m i).z) : (m i).x ≤ o.X (kid ξ.2 i).2 :=
    le_of_forall_lt fun u hu => lt_xAt.2 (.inr ⟨_, hm i, h, hu⟩)
  clear * - h3 h4
  grind [gOf, zOf]

theorem step1 (hp : PLo c.p) (hb : ∀ t ∈ Icc 0 60, c.p t * t ≤ 1.22 ∧ fW (c.p t) (c.q t) t ≤ 0.58)
    (hη : ∀ t ∈ Icc 0 60, 0 ≤ c.η' t) (hL : c.n 60 < 0) (ht : t ∈ Icc 0 60) : c.n t ≤ nlo t := by
  have hi {a b} := (pr_anti PP (p := fun u ξ => u < xlo ξ)).intervalIntegrable (a := a) (b := b) (μ := volume)
  --> hi : ∀ {a b : ℝ}, IntervalIntegrable (fun u => PP.real {x | u < xlo x}) volume a b
  have h1 {t} (ht : t ∈ Icc 0 60) (h : ∫ u in t..60, c.h u - PP.real {ξ | u < xlo ξ} ≤ -c.n 60) :
      c.n t ≤ nlo t := by
    rw [intervalIntegral.integral_sub cii hi] at h
    --> h : (∫ (x : ℝ) in t..60, c.h x) - ∫ (x : ℝ) in t..60, PP.real {x_1 | x < xlo x_1} ≤ -c.n 60
    have := le_of_deriv ht.2 (fun t ht => c.dη (by grind)) (by grind)
    --> this : c.η t ≤ c.η 60
    rw [η_end, η, N] at this
    --> this : c.n t - ∫ (u : ℝ) in t..60, c.h u ≤ c.n 60
    rw [nlo]; /-> ⊢ c.n t ≤ ∫ (u : ℝ) in t..60, PP.real {ξ | u < xlo ξ} -/ linarith
  refine h1 ht (backward (fun _ _ => .sub cii hi) (by linarith) (fun t ht h => ?_) ht)
  --> ht✝ : t✝ ∈ Icc 0 60;  ht : t ∈ Ico 0 60
  --> h : ∫ (u : ℝ) in t..60, c.h u - PP.real {x | u < xlo x} ≤ -c.n 60
  --> ⊢ c.h t - PP.real {x | t < xlo x} ≤ 0
  exact sub_nonpos.2 ((c.level_lo hp ht (hb t (Ico_subset_Icc_self ht)) (h1 (Ico_subset_Icc_self ht) h)
    ⟨ht.1, le_rfl⟩).trans (pr_mono (by grind)))

theorem step3 (hp : PHi c.p) (hη : ∀ t ∈ Icc 0 60, c.η' t ≤ 0) (hL : 0 < c.n 60) (ht : t ∈ Icc 0 60) :
    nhi t ≤ c.n t := by
  have hi {a b} := (pr_anti PP (p := fun u ξ => u < xhi ξ)).intervalIntegrable (a := a) (b := b) (μ := volume)
  --> hi : ∀ {a b : ℝ}, IntervalIntegrable (fun u => PP.real {x | u < xhi x}) volume a b
  have h1 {t} (ht : t ∈ Icc 0 60) (h : ∫ u in t..60, PP.real {ξ | u < xhi ξ} - c.h u ≤ c.n 60) :
      nhi t ≤ c.n t := by
    rw [intervalIntegral.integral_sub hi cii] at h
    --> h : (∫ (x : ℝ) in t..60, PP.real {x_1 | x < xhi x_1}) - ∫ (x : ℝ) in t..60, c.h x ≤ c.n 60
    have := le_of_deriv ht.2 (fun t ht => (c.dη (by grind)).fun_neg) (by grind)
    --> this : -c.η t ≤ -c.η 60
    rw [η_end, η, N] at this
    --> this : -(c.n t - ∫ (u : ℝ) in t..60, c.h u) ≤ -c.n 60
    rw [nhi]; /-> ⊢ ∫ (u : ℝ) in t..60, PP.real {ξ | u < xhi ξ} ≤ c.n t -/ linarith
  refine h1 ht (backward (fun _ _ => .sub hi cii) hL (fun t ht h => ?_) ht)
  --> ht✝ : t✝ ∈ Icc 0 60;  ht : t ∈ Ico 0 60
  --> h : ∫ (u : ℝ) in t..60, PP.real {x | u < xhi x} - c.h u ≤ c.n 60
  --> ⊢ PP.real {x | t < xhi x} - c.h t ≤ 0
  exact sub_nonpos.2 ((c.level_hi hp ht (h1 (Ico_subset_Icc_self ht) h) ⟨ht.1, le_rfl⟩).trans'
    (pr_mono (by grind)))

end Curve
end St

end
end

section -- S.Param



/-! Curves given parametrically. -/
set_option autoImplicit false
noncomputable section
namespace St
open MeasureTheory Set

structure C1 (f f' : ℝ → ℝ) : Prop where
  d : ∀ x, HasDerivAt f (f' x) x
  c' : Continuous f'

lemma C1.c {f f' : ℝ → ℝ} (h : C1 f f') : Continuous f :=
  continuous_iff_continuousAt.2 fun t => (h.d t).continuousAt

structure Clock (T T' : ℝ → ℝ) : Prop extends C1 T T' where
  pos : ∀ x ∈ II, 0 < T' x
  left : T (-1) = 0
  right : T 1 = 60

namespace Clock
variable {T T' : ℝ → ℝ} (h : Clock T T') {x : ℝ}
include h

lemma strictMono : StrictMonoOn T II := strictMonoOn_of_deriv_pos (convex_Icc _ _) h.c.continuousOn
  fun x hx => (h.d x).deriv ▸ h.pos x (interior_subset hx)

lemma mem (hx : x ∈ II) : T x ∈ Icc 0 60 := by
  rw [← h.left, ← h.right]
  --> ⊢ T x ∈ Icc (T (-1)) (T 1)
  exact ⟨h.strictMono.monotoneOn (by simp) hx hx.1, h.strictMono.monotoneOn hx (by simp) hx.2⟩

lemma onto {t : ℝ} (ht : t ∈ Icc 0 60) : ∃ x ∈ II, T x = t :=
  intermediate_value_Icc (by simp) h.c.continuousOn (by rwa [h.left, h.right])

lemma all {P : ℝ → Prop} (hP : ∀ x ∈ II, P (T x)) (t : ℝ) (ht : t ∈ Icc 0 60) : P t := by
  obtain ⟨x, hx, rfl⟩ := h.onto ht
  --> x : ℝ;  hx : x ∈ II;  ht : T x ∈ Icc 0 60  ⊢ P (T x)
  exact hP x hx

lemma inverse : ∃ X X', C1 X X' ∧ ∀ x ∈ II, X (T x) = x ∧ X' (T x) = (T' x)⁻¹ := by
  obtain ⟨c, hc, h1⟩ := isCompact_Icc.exists_forall_le' h.c'.continuousOn h.pos
  --> c : ℝ;  hc : 0 < c;  h1 : ∀ b ∈ Icc (-1) 1, c ≤ T' b
  let D (x : ℝ) := T' (projIcc (-1) 1 (by simp) x)
  have hD : Continuous D := h.c'.comp (by fun_prop)
  replace h1 (x) : c ≤ D x := h1 _ (Subtype.prop _)
  have h0 (x) := hc.trans_le (h1 x)
  --> h0 : ∀ (x : ℝ), 0 < D x
  let F (x : ℝ) := ∫ y in -1..x, D y
  have hF : C1 F D := ⟨fun x => (hD.integral_hasStrictDerivAt _ x).hasDerivAt, hD⟩
  have h2 := mul_sub_le_image_sub_of_le_deriv (fun x => (hF.d x).differentiableAt)
    fun x => (h1 x).trans (hF.d x).deriv.ge
  --> h2 : ∀ ⦃x y : ℝ⦄, x ≤ y → c * (y - x) ≤ F y - F x
  let e := (strictMono_of_hasDerivAt_pos hF.d h0).orderIsoOfSurjective F fun t => by
    --> t : ℝ  ⊢ ∃ a, F a = t
    have k1 : 0 ≤ |t - F 0| / c := by positivity
    have k2 := abs_le.1 (mul_div_cancel₀ |t - F 0| hc.ne').ge
    --> k2 : -(c * (|t - F 0| / c)) ≤ t - F 0 ∧ t - F 0 ≤ c * (|t - F 0| / c)
    exact mem_range_of_exists_le_of_exists_ge hF.c ⟨-(|t - F 0| / c), by linarith [h2 (neg_nonpos.2 k1)]⟩
      ⟨|t - F 0| / c, by linarith [h2 k1]⟩
  refine ⟨e.symm, fun t => (D (e.symm t))⁻¹, ⟨fun t => .of_local_left_inverse e.symm.continuous.continuousAt
    (hF.d _) (h0 _).ne' (.of_forall e.apply_symm_apply), (hD.comp e.symm.continuous).inv₀ fun _ => (h0 _).ne'⟩,
    fun x hx => ?_⟩
  --> x : ℝ;  hx : x ∈ II  ⊢ e.symm (T x) = x ∧ (fun t => (D (e.symm t))⁻¹) (T x) = (T' x)⁻¹
  have h3 {x} (hx : x ∈ II) : D x = T' x := by simp only [D, projIcc_of_mem _ hx]
  have : e x = T x - T (-1) := intervalIntegral.integral_eq_sub_of_hasDerivAt
    (fun y hy => (h.d y).congr_deriv (h3 (uIcc_subset_Icc (by simp) hx hy)).symm) (cii hD)
  rw [h.left, sub_zero] at this
  --> this : e x = T x
  simp [← this, h3 hx]

lemma integral {F F' g : ℝ → ℝ} {s : ℝ} (hF : C1 F F') (hg : Continuous g)
    (h1 : ∀ x ∈ II, 0 < s * (T' x * g (T x) - F' x)) (hx : x ∈ II) :
    s * (F 1 - F x) ≤ s * ∫ t in T x..60, g t := by
  have := le_of_deriv hx.2 (fun y _ => (((hg.integral_hasStrictDerivAt (T x) _).hasDerivAt.comp y (h.d y)).sub
    (hF.d y)).const_mul s) fun y hy => by linarith [h1 y ⟨hx.1.trans hy.1, hy.2⟩]
  --> this : s * ((fun u => ∫ (x : ℝ) in T x..u, g x) ∘ T - F) x ≤ s * ((fun u => ∫ (x : ℝ) in T x..u, g x) ∘ T - F) 1
  simp [h.right] at this
  --> this : -(s * F x) ≤ s * ((∫ (x : ℝ) in T x..60, g x) - F 1)
  linarith

lemma curve {p p' r r' : ℝ → ℝ} (hp : C1 p p') (hr : C1 r r') (s : ℝ)
    (G : ∀ x ∈ II, Good (p x) (p x * (s * r x)) (T x)) : ∃ c : Curve, ∀ x ∈ II,
    c.p (T x) = p x ∧ c.q (T x) = p x * (s * r x) ∧ c.p' (T x) = p' x / T' x ∧
    c.n (T x) = Real.log (0.75 / (s * r x)) - fK (p x) (p x * (s * r x)) (T x) ∧
    c.Z (T x) = 1 - p x + (-p' x * r x - p x * r' x - (1 - p x) * p x * r x * T' x) / (p x * r x * T' x) ∧
    c.η' (T x) = (-p' x * r x * T x * (1 - s * r x * Ser 1 0 (p x * T x) (p x * (s * r x) * T x)) -
      r' x * fρ (p x) (p x * (s * r x)) (T x)) / (r x * T' x) := by
  obtain ⟨X, X', hX, h1⟩ := h.inverse
  --> X X' : ℝ → ℝ;  hX : C1 X X';  h1 : ∀ x ∈ II, X (T x) = x ∧ X' (T x) = (T' x)⁻¹
  have := hp.c; have := hp.c'; have := hr.c; have := hr.c'; have := hX.c; have := hX.c'
  --> this✝⁴ : Continuous p;  this✝³ : Continuous p';  this✝² : Continuous r;  this✝¹ : Continuous r'
  --> this✝ : Continuous X;  this : Continuous X'
  refine ⟨⟨_, _, _, _, fun t => (hp.d _).comp t (hX.d t),
    fun t => ((hp.d _).fun_mul ((hr.d _).const_mul s)).comp t (hX.d t), by fun_prop, by fun_prop,
    h.all fun x hx => by simpa [h1 x hx] using G x hx⟩, fun x hx => ?_⟩
  --> x : ℝ;  hx : x ∈ II  ⊢ (long)
  have k1 := h.pos x hx
  --> k1 : 0 < T' x  ⊢ (long)
  have k2 := (G x hx).q_pos.ne'
  --> k2 : p x * (s * r x) ≠ 0  ⊢ (long)
  simp only [mul_ne_zero_iff] at k2
  --> k2 : p x ≠ 0 ∧ s ≠ 0 ∧ r x ≠ 0  ⊢ (long)
  obtain ⟨k2, k3, k4⟩ := k2
  --> k2 : p x ≠ 0;  k3 : s ≠ 0;  k4 : r x ≠ 0  ⊢ (long)
  simp only [Curve.n, Curve.η', Curve.Z, mass, fσ_eq, Function.comp, h1 x hx, true_and, fH, fJ]
  exact ⟨rfl, by congr 2; field, by field, by field⟩

end Clock

lemma good_of {p r t : ℝ} (hp : 0 < p) (hr : r ∈ Ioo 0 1) (ht : 0 ≤ t) (h1 : p * t ≤ 1.37) (h2 : p * r * t ≤ 0.62)
    (h : ∀ e < 2, ∀ P ∈ Icc 0 1.37, ∀ Q ∈ Icc 0 0.62, Q * Ser e 1 P Q < 1) : Good p (p * r) t := by
  have hq := mul_pos hp hr.1
  --> hq : 0 < p * r
  have hqp := mul_le_of_le_one_right hp.le hr.2.le
  --> hqp : p * r ≤ p
  generalize p * r = q at *
  --> q : ℝ;  h2 : q * t ≤ 0.62;  hq : 0 < q;  hqp : q ≤ p  ⊢ Good p q t
  have k (e) (he : e < 2) {a} (ha : a ∈ Icc q p) {u} (hu : u ∈ Icc 0 t) := h e he (a * u)
    ⟨mul_nonneg (hq.le.trans ha.1) hu.1, (mul_le_mul ha.2 hu.2 hu.1 hp.le).trans h1⟩ (q * u)
    ⟨mul_nonneg hq.le hu.1, by grw [hu.2, h2]⟩
  --> k : ∀ e < 2, ∀ {a : ℝ}, a ∈ Icc q p → ∀ {u : ℝ}, u ∈ Icc 0 t → q * u * Ser e 1 (a * u) (q * u) < 1
  refine ⟨hp, hq, ht, fun u hu => sub_pos.2 (k 0 (by simp) ⟨hqp, le_rfl⟩ hu), fun u hu => ?_,
    k 1 (by simp) ⟨hqp, le_rfl⟩ ⟨ht, le_rfl⟩⟩
  --> u : ℝ;  hu : u ∈ Icc 0 t  ⊢ 0 ≤ fH p q u
  refine le_trans ?_ (le_of_deriv (f := (fH · q u)) hqp (fun a _ => hasDerivAt_fH u (hasDerivAt_id' a) (hasDerivAt_const a q))
    fun a ha => by simpa [fρ] using (k 0 (by simp) ha hu).le)
  --> ⊢ 0 ≤ fH q q u
  simp [fH, fJ_eq, Lam_diag]

end St

end
end

section -- S.Trunc



/-! The truncated special functions and the Chebyshev series of the numerics. -/
set_option autoImplicit false
noncomputable section
namespace St
open Numerics (ser term upper flat start size val dval edge angle tv dtv)
open Finset Polynomial.Chebyshev
open scoped Nat

variable {e b : ℕ} {P Q : ℝ}

lemma ser_eq : ser e b P Q = ∑ n ∈ range 76, ∑ k ∈ range (n + 1), term e b n k * ((-Q) ^ k * P ^ (n - k)) := by
  simp only [ser, sum_mul]
  --> ⊢ ∑ x ∈ range 76, ∑ i ∈ range (76 - x), term e b (x + i) x * P ^ i * (-Q) ^ x = …
  rw [← sum_range_diag_flip]
  --> ⊢ ∑ m ∈ range 76, ∑ k ∈ range (m + 1), term e b (k + (m - k)) k * P ^ (m - k) * (-Q) ^ k = …
  refine sum_congr rfl fun n _ => sum_congr rfl fun k hk => ?_
  --> n : ℕ;  x✝ : n ∈ range 76;  k : ℕ;  hk : k ∈ range (n + 1)
  --> ⊢ term e b (k + (n - k)) k * P ^ (n - k) * (-Q) ^ k = term e b n k * ((-Q) ^ k * P ^ (n - k))
  rw [Nat.add_sub_cancel' (mem_range_succ_iff.1 hk)]; /-> ⊢ term e b n k * P ^ (n - k) * (-Q) ^ k = term e b n k * ((-Q) ^ k * P ^ (n - k)) -/ ring

lemma term_eq (n k : ℕ) : term e b n k = lamc e n k / (n + b)! := rfl

lemma exp_nat_le (n : ℕ) : Real.exp n ≤ 3 ^ n := by
  rw [← Real.exp_one_pow]; gcongr; linarith [Real.exp_one_lt_d9]

lemma ser_close (hP : P ∈ Set.Icc 0 1.37) (hQ : Q ∈ Set.Icc 0 0.62) : |Ser e b P Q - ser e b P Q| ≤ 1e-48 := by
  simp only [ser_eq, term_eq, div_mul_eq_mul_div, ← sum_div, ← lam.eq_1]
  --> ⊢ |Ser e b P Q - ∑ x ∈ range 76, lam e x P Q / ↑(x + b)!| ≤ 1e-48
  rw [Ser, ← (summable_ser e b P Q).sum_add_tsum_nat_add 76, add_sub_cancel_left]
  --> ⊢ |∑' (i : ℕ), lam e (i + 76) P Q / ↑(i + 76 + b)!| ≤ 1e-48
  refine (tsum_of_norm_bounded (E := ℝ) ((NormedSpace.expSeries_div_hasSum_exp ((6 : ℕ) : ℝ)).mul_left
    (3 * 6 ^ 76 / 76 ! : ℝ)) fun n => (abs_ser_term e b _ (R := 2) (by grind)).trans ?_).trans ?_
  --> n : ℕ  ⊢ 3 * ((3 * 2) ^ (n + 76) / ↑(n + 76)!) ≤ 3 * 6 ^ 76 / ↑76! * (↑6 ^ n / ↑n !)
  · grw [← Nat.le_of_dvd (Nat.factorial_pos _) (n.factorial_mul_factorial_dvd_factorial_add 76)]
    --> ⊢ 3 * ((3 * 2) ^ (n + 76) / ↑(n ! * 76!)) ≤ 3 * 6 ^ 76 / ↑76! * (↑6 ^ n / ↑n !)
    generalize 76 ! = c
    --> c : ℕ  ⊢ 3 * ((3 * 2) ^ (n + 76) / ↑(n ! * c)) ≤ 3 * 6 ^ 76 / ↑c * (↑6 ^ n / ↑n !)
    push_cast
    --> ⊢ 3 * ((3 * 2) ^ (n + 76) / (↑n ! * ↑c)) ≤ 3 * 6 ^ 76 / ↑c * (6 ^ n / ↑n !)
    exact le_of_eq (by ring)
  --> ⊢ 3 * 6 ^ 76 / ↑76! * NormedSpace.exp ↑6 ≤ 1e-48
  · grw [← Real.exp_eq_exp_ℝ, exp_nat_le]
    --> ⊢ 3 * 6 ^ 76 / ↑76! * 3 ^ 6 ≤ 1e-48
    norm_num [Nat.factorial]

lemma near_ser {P Q : ℝ → ℝ} (hP : Nice 5 P) (hQ : Nice 5 Q)
    (h : ∀ x ∈ II, P x ∈ Set.Icc 0 1.37 ∧ Q x ∈ Set.Icc 0 0.62) (e b : ℕ) :
    Near 1e15 1e-48 (fun x => ser e b (P x) (Q x)) fun x => Ser e b (P x) (Q x) := by
  refine ⟨?_, fun x hx => ser_close (h x hx).1 (h x hx).2⟩
  --> ⊢ Nice 1e15 fun x => ser e b (P x) (Q x)
  simp only [ser_eq, term_eq]
  --> ⊢ Nice 1e15 fun x => ∑ n ∈ range 76, ∑ k ∈ range (n + 1), lamc e n k / ↑(n + b)! * ((-Q x) ^ k * P x ^ (n - k))
  refine (Nice.sum (fun n => (Nice.sum (fun k => (Nice.const _).mul ((hQ.neg.pow k).mul (hP.pow _))) _).mono
    (b := 3 * ((3 * (5 + 5)) ^ n / n !)) ?_) _).mono ?_
  --> n : ℕ
  --> ⊢ ∑ i ∈ range (n + 1), |lamc e n i / ↑(n + b)!| * (5 ^ i * 5 ^ (n - i)) ≤ 3 * ((3 * (5 + 5)) ^ n / ↑n !)
  · simp only [abs_div, Nat.abs_cast, abs_of_nonneg (lamc_nonneg _ _ _), div_mul_eq_mul_div, ← sum_div]
    --> ⊢ (∑ i ∈ range (n + 1), lamc e n i * (5 ^ i * 5 ^ (n - i))) / ↑(n + b)! ≤ 3 * ((3 * (5 + 5)) ^ n / ↑n !)
    grw [lamc_sum_le _ _ (by simp) (by simp), mul_div_assoc]
    --> ⊢ 3 * ((3 * (5 + 5)) ^ n / ↑(n + b)!) ≤ 3 * ((3 * (5 + 5)) ^ n / ↑n !)
    gcongr; omega
  --> ⊢ ∑ i ∈ range 76, 3 * ((3 * (5 + 5)) ^ i / ↑i !) ≤ 1e15
  · grw [← mul_sum, Real.sum_le_exp_of_nonneg (by norm_num)]
    --> ⊢ 3 * Real.exp (3 * (5 + 5)) ≤ 1e15
    have := exp_nat_le 30
    --> this : Real.exp ↑30 ≤ 3 ^ 30
    norm_num at this ⊢
    --> this : Real.exp 30 ≤ 205891132094649  ⊢ 3 * Real.exp 30 ≤ 1000000000000000
    linarith

lemma ser_box {m n : ℕ} {c : ℝ} (h : ∀ i < m, ∀ j < n, ((j : ℝ) / 100 + 0.01) * upper e (i / 100) (j / 100) ≤ c)
    (hc : 0 ≤ c) (hP : P ∈ Set.Icc 0 1.37) (hQ : Q ∈ Set.Icc 0 0.62) (hm : 100 * P < m) (hn : 100 * Q < n) :
    Q * Ser e 1 P Q ≤ c + 0.01 := by
  have key {P : ℝ} {m : ℕ} (h0 : 0 ≤ P) (hm : 100 * P < m) : ∃ i < m, i / 100 ≤ P ∧ P ≤ i / 100 + 0.01 :=
    have h : 0 ≤ 100 * P := by positivity
    ⟨_, (Nat.floor_lt h).2 hm, by linarith [Nat.floor_le h], by linarith [Nat.lt_floor_add_one (100 * P)]⟩
  obtain ⟨i, hi, h1, h2⟩ := key hP.1 hm
  --> i : ℕ;  hi : i < m;  h1 : ↑i / 100 ≤ P;  h2 : P ≤ ↑i / 100 + 1e-2
  obtain ⟨j, hj, h3, h4⟩ := key hQ.1 hn
  --> j : ℕ;  hj : j < n;  h3 : ↑j / 100 ≤ Q;  h4 : Q ≤ ↑j / 100 + 1e-2
  have h5 := hP.1
  --> h5 : 0 ≤ P
  have h6 := hQ.1
  --> h6 : 0 ≤ Q
  have h7 : ser e 1 P Q ≤ upper e (i / 100) (j / 100) := by
    rw [ser_eq, upper]
    --> ⊢ ∑ n ∈ range 76, ∑ k ∈ range (n + 1), term e 1 n k * ((-Q) ^ k * P ^ (n - k)) ≤ ∑ n ∈ range 76, ∑ k ∈ range (n + 1), term e 1 n k * if k % 2 = 0 then (↑j / 100 + 1e-2) ^ k * (↑i / 100 + 1e-2) ^ (n - k) else -((↑j / 100) ^ k * (↑i / 100) ^ (n - k))
    refine sum_le_sum fun n _ => sum_le_sum fun k _ => mul_le_mul_of_nonneg_left ?_ (by unfold term; /-> h : ∀ i < m, ∀ j < n✝, (↑j / 100 + 1e-2) * upper e (↑i / 100) (↑j / 100) ≤ c;  hn : 100 * Q < ↑n✝;  hj : j < n✝;  x✝¹ : n ∈ range 76;  k : ℕ;  x✝ : k ∈ range (n + 1)  ⊢ 0 ≤ (↑k + 1) ^ n / (↑(k + e)! * ↑(n - k)!) / ↑(n + 1)! -/ positivity)
    --> h : ∀ i < m, ∀ j < n✝, (↑j / 100 + 1e-2) * upper e (↑i / 100) (↑j / 100) ≤ c;  hn : 100 * Q < ↑n✝
    --> hj : j < n✝;  x✝¹ : n ∈ range 76;  k : ℕ;  x✝ : k ∈ range (n + 1)  ⊢ (-Q) ^ k * P ^ (n - k) ≤ …
    split_ifs with hk
    --> hk : k % 2 = 0  ⊢ (-Q) ^ k * P ^ (n - k) ≤ (↑j / 100 + 1e-2) ^ k * (↑i / 100 + 1e-2) ^ (n - k)
    · rw [(Nat.even_iff.2 hk).neg_pow]; /-> ⊢ Q ^ k * P ^ (n - k) ≤ (↑j / 100 + 1e-2) ^ k * (↑i / 100 + 1e-2) ^ (n - k) -/ gcongr
    --> hk : ¬k % 2 = 0  ⊢ (-Q) ^ k * P ^ (n - k) ≤ -((↑j / 100) ^ k * (↑i / 100) ^ (n - k))
    · rw [(Nat.odd_iff.2 (by omega)).neg_pow, neg_mul]; /-> ⊢ -(Q ^ k * P ^ (n - k)) ≤ -((↑j / 100) ^ k * (↑i / 100) ^ (n - k)) -/ gcongr
  grw [sub_le_iff_le_add.1 (le_of_abs_le (ser_close hP hQ)), h7]
  --> ⊢ Q * (1e-48 + upper e (↑i / 100) (↑j / 100)) ≤ c + 1e-2
  rcases le_total (upper e (i / 100) (j / 100)) 0 with k | k <;> nlinarith [h i hi j hj, hQ.2]

def fn (k f : ℕ) (x : ℝ) : ℝ := ∑ j ∈ range (size k f), flat (start k f + j) * (T ℝ j).eval x
def dfn (k f : ℕ) (x : ℝ) : ℝ := ∑ j ∈ range (size k f), flat (start k f + j) * (T ℝ j).derivative.eval x
def tf (k : ℕ) (x : ℝ) : ℝ := 30 * (1 + x) + (1 - x ^ 2) * fn k 0 x
def dtf (k : ℕ) (x : ℝ) : ℝ := 30 - 2 * x * fn k 0 x + (1 - x ^ 2) * dfn k 0 x

variable (k f i : ℕ)

@[fun_prop] lemma continuous_fn : Continuous (fn k f) := by unfold fn; /-> ⊢ Continuous fun x => ∑ j ∈ range (size k f), flat (start k f + j) * Polynomial.eval x (T ℝ ↑j) -/ fun_prop
@[fun_prop] lemma continuous_dfn : Continuous (dfn k f) := by unfold dfn; /-> ⊢ Continuous fun x => ∑ j ∈ range (size k f), flat (start k f + j) * Polynomial.eval x (Polynomial.derivative (T ℝ ↑j)) -/ fun_prop

lemma c1_fn : C1 (fn k f) (dfn k f) :=
  ⟨fun x => .fun_sum fun _ _ => (Polynomial.hasDerivAt _ x).const_mul _, by fun_prop⟩

lemma c1_tf : C1 (tf k) (dtf k) := by
  refine ⟨fun x => ((((hasDerivAt_id' x).const_add 1).const_mul 30).fun_add
    (((hasDerivAt_pow 2 x).const_sub 1).fun_mul ((c1_fn k 0).d x))).congr_deriv ?_, by unfold dtf; /-> ⊢ Continuous fun x => 30 - 2 * x * fn k 0 x + (1 - x ^ 2) * dfn k 0 x -/ fun_prop⟩
  --> x : ℝ  ⊢ 30 * 1 + (-(↑2 * x ^ (2 - 1)) * fn k 0 x + (1 - x ^ 2) * dfn k 0 x) = dtf k x
  simp [dtf]; /-> ⊢ 30 + (-(2 * x * fn k 0 x) + (1 - x ^ 2) * dfn k 0 x) = 30 - 2 * x * fn k 0 x + (1 - x ^ 2) * dfn k 0 x -/ ring

lemma tf_left : tf k (-1) = 0 := by simp [tf]
lemma tf_right : tf k 1 = 60 := by norm_num [tf]

lemma val_eq : val k f i = fn k f (cnode i) := by simp [Numerics.val, fn, cnode, Numerics.cheb, angle]

lemma dval_eq : dval k f i = dfn k f (cnode i) := by
  have h : Real.sin (angle i) ≠ 0 := Real.sin_ne_zero_iff.2 fun n h => by
    --> n : ℤ;  h : ↑n * Real.pi = angle i  ⊢ False
    rw [angle] at h
    --> h : ↑n * Real.pi = (2 * ↑i + 1) / 6400 * Real.pi
    field_simp at h
    --> h : ↑n * 6400 = 2 * ↑i + 1
    norm_cast at h
    --> h : n * 6400 = ↑(2 * i + 1)
    omega
  refine sum_congr rfl fun j _ => ?_
  --> j : ℕ;  x✝ : j ∈ range (size k f)
  --> ⊢ flat (start k f + j) * Numerics.dcheb i j = flat (start k f + j) * Polynomial.eval (cnode i) (Polynomial.derivative (T ℝ ↑j))
  have := U_real_cos (angle i) (j - 1)
  --> this : Polynomial.eval (Real.cos (angle i)) (U ℝ (↑j - 1)) * Real.sin (angle i) = Real.sin ((↑(↑j - 1) + 1) * angle i)
  simp only [Int.cast_sub, Int.cast_natCast, Int.cast_one, sub_add_cancel] at this
  --> this : Polynomial.eval (Real.cos (angle i)) (U ℝ (↑j - 1)) * Real.sin (angle i) = Real.sin (↑j * angle i)
  rw [Numerics.dcheb, ← this, mul_div_cancel_right₀ _ h]
  --> ⊢ flat (start k f + j) * (↑j * Polynomial.eval (Real.cos (angle i)) (U ℝ (↑j - 1))) = …
  simp [T_derivative_eq_U, cnode, angle]

lemma tv_eq : tv k i = tf k (cnode i) := by rw [tv, val_eq]; /-> ⊢ 30 * (1 + Numerics.node i) + (1 - Numerics.node i ^ 2) * fn k 0 (cnode i) = tf k (cnode i) -/ rfl
lemma dtv_eq : dtv k i = dtf k (cnode i) := by rw [dtv, val_eq, dval_eq]; /-> ⊢ 30 - 2 * Numerics.node i * fn k 0 (cnode i) + (1 - Numerics.node i ^ 2) * dfn k 0 (cnode i) = dtf k (cnode i) -/ rfl
lemma edge_right : edge k f 1 = fn k f 1 := by simp [edge, fn]
lemma edge_left : edge k f (-1) = fn k f (-1) := by simp [edge, fn]

lemma deg_fn : Deg (size k f) (fn k f) :=
  ⟨∑ j ∈ range (size k f), flat (start k f + j) • T ℝ j, Polynomial.natDegree_sum_le_of_forall_le _ _
    fun j hj => (Polynomial.natDegree_smul_le _ _).trans (by simpa using (mem_range.1 hj).le),
    by simp [fn, Polynomial.eval_finsetSum]⟩

lemma nice_fn : Nice (Numerics.norm k f) (fn k f) := .sum (fun j => (Nice.const _).mul (by
  --> ⊢ Nice (Numerics.weight j) fun x => Polynomial.eval x (T ℝ ↑j)
  simpa [Numerics.weight] using Nice.poly (n := j) ⟨T ℝ j, by simp, fun _ => rfl⟩
    fun x hx => abs_eval_T_real_le_one j (abs_le.2 hx))) _

lemma nice_dfn : Nice (Numerics.dnorm k f) (dfn k f) := .sum (fun j => (Nice.const _).mul (.poly
  ⟨_, (Polynomial.natDegree_derivative_le _).trans (by simp), fun _ => rfl⟩ fun x hx => by
    --> ⊢ |Polynomial.eval x (Polynomial.derivative (T ℝ ↑j))| ≤ ↑j ^ 2
    simpa [derivative_T_eval_one] using abs_iterate_derivative_T_real_le j 1 (abs_le.2 hx))) _

end St

end
end

section -- S.Cert


/-! From the checks at the nodes to inequalities on the whole interval. -/
set_option autoImplicit false
noncomputable section
namespace St
open Numerics (defect sgn scale rv)
open Set

variable (F : Facts) {k : ℕ} (hk : k < 66) {f : ℕ} {x : ℝ}
include F hk

lemma nice_f (hf : f < 7) : Nice 1000 (fn k f) := (nice_fn k f).mono (by simpa [hf] using F.1 k hk f (by omega))

lemma nice_d (hf : f < 10) : Nice 10000 (dfn k f) := (nice_dfn k f).mono (F.2.1 k hk f hf).2

lemma scale_mem : scale k ∈ Ioc 0 1 := F.2.2.1 k hk

lemma nice_scale : Nice 1 fun _ => scale k := (Nice.const _).mono (by grind [scale_mem F hk])

omit F hk in
lemma nice_sgn : Nice 1 fun _ => sgn k := (Nice.const _).mono (by simp [sgn])

macro "nice" F:term : tactic => `(tactic| repeat first
  | ((with_reducible first | apply nice_f $F | apply nice_d $F | apply nice_scale $F) <;> omega)
  | with_reducible first
    | exact nice_sgn | exact Nice.id | apply Nice.add | apply Nice.sub | apply Nice.mul | apply Nice.neg
    | apply Nice.pow | exact Nice.const _)

lemma nice_args : Nice 5 (fun x => fn k 1 x * tf k x) ∧ Nice 5 (fun x => fn k 1 x * (scale k * fn k 2 x) * tf k x) ∧
    Nice 5 fun x => fn k 1 x * fn k 3 x * tf k x := by
  have d (f) (hf : f < 10 := by omega) : Deg 440 (fn k f) := (deg_fn k f).mono (F.2.1 k hk f hf).1
  have dt : Deg 442 (tf k) := by
    unfold tf; simp only [sq]
    --> ⊢ Deg 442 fun x => 30 * (1 + x) + (1 - x * x) * fn k 0 x
    exact ((Deg.const _).mul ((Deg.const _).add .id)).add (((Deg.const _).sub (.mul .id .id)).mul (d 0))
  have n (f) (hf : ¬f < 7 ∧ f < 10 := by omega) : Nice 4 (fn k f) :=
    (nice_fn k f).mono (by simpa [hf] using F.1 k hk f (by omega))
  have h := F.2.2.2.2.2.2.2.2.2.2.2.2.1 k hk
  --> h : ∀ i < 3200, |Numerics.val k 1 i * Numerics.tv k i - Numerics.val k 7 i| ≤ 1e-33 ∧ |Numerics.val k 1 i * rv k i * Numerics.tv k i - Numerics.val k 8 i| ≤ 1e-33 ∧ |Numerics.val k 1 i * Numerics.val k 3 i * Numerics.tv k i - Numerics.val k 9 i| ≤ 1e-33
  simp only [rv, val_eq, tv_eq] at h
  --> h : ∀ i < 3200, |fn k 1 (cnode i) * tf k (cnode i) - fn k 7 (cnode i)| ≤ 1e-33 ∧ |fn k 1 (cnode i) * (scale k * fn k 2 (cnode i)) * tf k (cnode i) - fn k 8 (cnode i)| ≤ 1e-33 ∧ |fn k 1 (cnode i) * fn k 3 (cnode i) * tf k (cnode i) - fn k 9 (cnode i)| ≤ 1e-33
  exact ⟨(n 7).of_close (((d 1).mul dt).mono (by simp)) (d 7) fun i hi => (h i hi).1,
    (n 8).of_close (((d 1).mul ((Deg.const _).mul (d 2))).mul dt) (d 8) fun i hi => (h i hi).2.1,
    (n 9).of_close (((d 1).mul (d 3)).mul dt) (d 9) fun i hi => (h i hi).2.2⟩

lemma cert (m : ℕ) (hm : m < 14) {f f' : ℝ → ℝ} {a c : ℝ} (hf : Near a c f f') (ha : a ≤ 1e34 ∧ c ≤ 1e-28)
    (h : ∀ i < 3200, defect k m i (f (cnode i)) ≤ 0) : ∀ x ∈ II, 0 < f' x := fun x hx => by
  --> ⊢ 0 < f' x
  have := (hf.mono ha).1.pos ((nice_fn k (10 + m)).mono ((F.1 k hk _ (by omega)).trans (by split_ifs <;> norm_num)))
    (F.2.2.2.1 k hk m hm) (by simpa only [defect, val_eq] using h) hx
  --> this : 1e-28 < f x
  linarith [(abs_le.1 ((hf.mono ha).2 x hx)).1]

macro "certify" F:term:max hk:term:max m:term:max h:ident : tactic => `(tactic| focus (
  try unfold tf
  try unfold dtf
  apply cert $F $hk $m (by omega)
  focus repeat first
    | (apply Nice.near; focus (nice $F; done))
    | with_reducible first | apply Near.add | apply Near.sub | apply Near.mul | apply_assumption -exfalso -symm
  · norm_num [abs_of_pos]
  · intro i hi
    have := $h i hi
    simp only [rv, val_eq, dval_eq, tv_eq, dtv_eq] at this
    exact this))

lemma clock : Clock (tf k) (dtf k) := by
  have h (i hi) := (F.2.2.2.2.2.2.2.2.2.2.2.2.2.1 k hk i hi).1
  --> h : ∀ i < 3200, defect k 0 i (Numerics.dtv k i) ≤ 0
  exact ⟨c1_tf k, by certify F hk 0 h, tf_left k, tf_right k⟩

lemma dp_neg : ∀ x ∈ II, 0 < -dfn k 1 x := by
  have h (i hi) := (F.2.2.2.2.2.2.2.2.2.2.2.2.2.1 k hk i hi).2.1
  --> h : ∀ i < 3200, defect k 1 i (-Numerics.dval k 1 i) ≤ 0
  certify F hk 1 h

lemma Z_sign : ∀ x ∈ II, 0 < sgn k *
    (-dfn k 1 x * fn k 2 x - fn k 1 x * dfn k 2 x - (1 - fn k 1 x) * fn k 1 x * fn k 2 x * dtf k x) := by
  have h (i hi) := (F.2.2.2.2.2.2.2.2.2.2.2.2.2.1 k hk i hi).2.2.1
  --> h : ∀ i < 3200, defect k 2 i (sgn k * Numerics.E3 (Numerics.dtv k i) (Numerics.val k 1 i) (Numerics.dval k 1 i) (Numerics.val k 2 i) (Numerics.dval k 2 i)) ≤ 0
  certify F hk 2 h

lemma p_ends : 0 < fn k 1 1 ∧ fn k 1 1 < 1e-25 ∧ fn k 1 (-1) < 1 := by
  simpa only [edge_left, edge_right] using F.2.2.2.2.2.2.1 k hk

lemma p_mem (hx : x ∈ II) : fn k 1 x ∈ Ioo 0 1 := by
  have h {a b} (ha : -1 ≤ a) (hab : a ≤ b) (hb : b ≤ 1) := le_of_deriv hab (fun x _ => ((c1_fn k 1).d x).fun_neg)
    fun x hx => (dp_neg F hk x ⟨ha.trans hx.1, hx.2.trans hb⟩).le
  --> h : ∀ {a b : ℝ}, -1 ≤ a → a ≤ b → b ≤ 1 → -fn k 1 a ≤ -fn k 1 b
  constructor <;> linarith [p_ends F hk, h le_rfl hx.1 hx.2, h hx.1 hx.2 le_rfl]

lemma box_sign : (∀ x ∈ II, 0 < 1.295 - 0.075 * sgn k - fn k 1 x * tf k x) ∧
    (∀ x ∈ II, 0 < 0.62 - fn k 1 x * (scale k * fn k 2 x) * tf k x) ∧
    (∀ x ∈ II, 0 < 0.505 - 0.115 * sgn k - fn k 1 x * fn k 3 x * tf k x) ∧
    (∀ x ∈ II, 0 < fn k 2 x * (1 - scale k * fn k 2 x)) ∧ ∀ x ∈ II, 0 < fn k 3 x * (1 - fn k 3 x) := by
  have h (i hi) := (F.2.2.2.2.2.2.2.2.2.2.2.2.2.1 k hk i hi).2.2.2.2.2
  --> h : ∀ i < 3200, defect k 5 i (1.295 - 75e-3 * sgn k - Numerics.val k 1 i * Numerics.tv k i) ≤ 0 ∧ defect k 6 i (0.62 - Numerics.val k 1 i * rv k i * Numerics.tv k i) ≤ 0 ∧ defect k 7 i (0.505 - 0.115 * sgn k - Numerics.val k 1 i * Numerics.val k 3 i * Numerics.tv k i) ≤ 0 ∧ defect k 8 i (Numerics.val k 2 i * (1 - rv k i)) ≤ 0 ∧ defect k 9 i (Numerics.val k 3 i * (1 - Numerics.val k 3 i)) ≤ 0
  simp only [forall_and] at h
  obtain ⟨h5, h6, h7, h8, h9⟩ := h
  --> h5 : ∀ x < 3200, defect k 5 x (1.295 - 75e-3 * sgn k - Numerics.val k 1 x * Numerics.tv k x) ≤ 0
  --> h6 : ∀ x < 3200, defect k 6 x (0.62 - Numerics.val k 1 x * rv k x * Numerics.tv k x) ≤ 0
  --> h7 : ∀ x < 3200, defect k 7 x (0.505 - 0.115 * sgn k - Numerics.val k 1 x * Numerics.val k 3 x * Numerics.tv k x) ≤ 0
  --> h8 : ∀ x < 3200, defect k 8 x (Numerics.val k 2 x * (1 - rv k x)) ≤ 0
  --> h9 : ∀ x < 3200, defect k 9 x (Numerics.val k 3 x * (1 - Numerics.val k 3 x)) ≤ 0
  exact ⟨by certify F hk 5 h5, by certify F hk 6 h6, by certify F hk 7 h7, by certify F hk 8 h8,
    by certify F hk 9 h9⟩

lemma r_mem (hx : x ∈ II) : 0 < fn k 2 x ∧ scale k * fn k 2 x ∈ Ioo 0 1 ∧ fn k 3 x ∈ Ioo 0 1 := by
  have key {r : ℝ} (h : 0 < r * (1 - r)) : r ∈ Ioo 0 1 := by constructor <;> nlinarith
  have h1 := (scale_mem F hk).1
  --> h1 : 0 < scale k
  have h2 := key ((mul_pos h1 ((box_sign F hk).2.2.2.1 x hx)).trans_eq (mul_assoc ..).symm)
  --> h2 : scale k * fn k 2 x ∈ Ioo 0 1
  exact ⟨pos_of_mul_pos_right h2.1 h1.le, h2, key ((box_sign F hk).2.2.2.2 x hx)⟩

lemma args_mem (hx : x ∈ II) : fn k 1 x * tf k x ∈ Icc 0 1.37 ∧
    fn k 1 x * (scale k * fn k 2 x) * tf k x ∈ Icc 0 0.62 ∧ fn k 1 x * fn k 3 x * tf k x ∈ Icc 0 0.62 := by
  obtain ⟨-, ⟨_, -⟩, _, -⟩ := r_mem F hk hx
  --> left✝¹ : 0 < scale k * fn k 2 x;  left✝ : 0 < fn k 3 x
  obtain ⟨_, -⟩ := p_mem F hk hx
  --> left✝ : 0 < fn k 1 x
  obtain ⟨_, -⟩ := (clock F hk).mem hx
  --> left✝ : 0 ≤ tf k x
  obtain ⟨h1, h2, h3, -⟩ := box_sign F hk
  --> h1 : ∀ x ∈ II, 0 < 1.295 - 75e-3 * sgn k - fn k 1 x * tf k x
  --> h2 : ∀ x ∈ II, 0 < 0.62 - fn k 1 x * (scale k * fn k 2 x) * tf k x
  --> h3 : ∀ x ∈ II, 0 < 0.505 - 0.115 * sgn k - fn k 1 x * fn k 3 x * tf k x
  have : -1 ≤ sgn k := neg_le_of_abs_le (by simp [sgn])
  refine ⟨?_, ?_, ?_⟩ <;> exact ⟨by positivity, by linarith [h1 x hx, h2 x hx, h3 x hx]⟩

lemma near_fwd (e b : ℕ) : type_of% (near_ser (nice_args F hk).1 (nice_args F hk).2.1
    (fun _ hx => (args_mem F hk hx).imp_right (·.1)) e b) :=
  near_ser (nice_args F hk).1 (nice_args F hk).2.1 (fun _ hx => (args_mem F hk hx).imp_right (·.1)) e b

lemma near_bwd (e b : ℕ) : type_of% (near_ser (nice_args F hk).1 (nice_args F hk).2.2
    (fun _ hx => (args_mem F hk hx).imp_right (·.2)) e b) :=
  near_ser (nice_args F hk).1 (nice_args F hk).2.2 (fun _ hx => (args_mem F hk hx).imp_right (·.2)) e b

lemma fwd_sign : ∀ x ∈ II, 0 < -sgn k * (-dfn k 1 x * fn k 2 x * tf k x *
    (1 - scale k * fn k 2 x * Ser 1 0 (fn k 1 x * tf k x) (fn k 1 x * (scale k * fn k 2 x) * tf k x)) -
      dfn k 2 x * fρ (fn k 1 x) (fn k 1 x * (scale k * fn k 2 x)) (tf k x)) := by
  have h (i hi) := (F.2.2.2.2.2.2.2.2.2.2.2.2.2.1 k hk i hi).2.2.2.1
  --> h : ∀ i < 3200, defect k 3 i (-sgn k * Numerics.E4 (Numerics.tv k i) (Numerics.val k 1 i) (Numerics.dval k 1 i) (rv k i) (Numerics.val k 2 i) (Numerics.dval k 2 i)) ≤ 0
  have := near_fwd F hk
  --> this : ∀ (e b : ℕ), Near 1e15 1e-48 (fun x => Numerics.ser e b (fn k 1 x * tf k x) (fn k 1 x * (scale k * fn k 2 x) * tf k x)) fun x => Ser e b (fn k 1 x * tf k x) (fn k 1 x * (scale k * fn k 2 x) * tf k x)
  unfold fρ
  --> ⊢ ∀ x ∈ II, 0 < -sgn k * (… - dfn k 2 x * (1 - fn k 1 x * (scale k * fn k 2 x) * tf k x * Ser 0 1 (fn k 1 x * tf k x) (fn k 1 x * (scale k * fn k 2 x) * tf k x)))
  certify F hk 3 h

lemma bwd_sign : ∀ x ∈ II, 0 < sgn k * (-dfn k 1 x * fn k 3 x * tf k x *
    (1 - fn k 3 x * Ser 1 0 (fn k 1 x * tf k x) (fn k 1 x * fn k 3 x * tf k x)) -
      dfn k 3 x * fρ (fn k 1 x) (fn k 1 x * fn k 3 x) (tf k x)) := by
  have h (i hi) := (F.2.2.2.2.2.2.2.2.2.2.2.2.2.1 k hk i hi).2.2.2.2.1
  --> h : ∀ i < 3200, defect k 4 i (sgn k * Numerics.E4 (Numerics.tv k i) (Numerics.val k 1 i) (Numerics.dval k 1 i) (Numerics.val k 3 i) (Numerics.val k 3 i) (Numerics.dval k 3 i)) ≤ 0
  have := near_bwd F hk
  --> this : ∀ (e b : ℕ), Near 1e15 1e-48 (fun x => Numerics.ser e b (fn k 1 x * tf k x) (fn k 1 x * fn k 3 x * tf k x)) fun x => Ser e b (fn k 1 x * tf k x) (fn k 1 x * fn k 3 x * tf k x)
  unfold fρ
  --> ⊢ ∀ x ∈ II, 0 < sgn k * (… - dfn k 3 x * (1 - fn k 1 x * fn k 3 x * tf k x * Ser 0 1 (fn k 1 x * tf k x) (fn k 1 x * fn k 3 x * tf k x)))
  certify F hk 4 h

lemma int_sign (hk' : 64 ≤ k) :
    (∀ x ∈ II, 0 < sgn k * (dfn k 4 x + dtf k x * fH (fn k 1 x) (fn k 1 x * fn k 3 x) (tf k x))) ∧
    (∀ x ∈ II, 0 < sgn k * (dtf k x * fn k 4 x - dfn k 5 x)) ∧ ∀ x ∈ II, 0 < sgn k *
      (dtf k x * (fn k 1 x * fn k 4 x + fC (fn k 1 x) (fn k 1 x * fn k 3 x) (tf k x)) - dfn k 6 x) := by
  have h := (F.2.2.2.2.2.2.2.2.2.2.2.2.2.2.2.1 k hk).resolve_left hk'.not_gt
  simp only [forall_and] at h
  obtain ⟨h1, h2, h3⟩ := h
  --> h1 : ∀ x < 3200, defect k 11 x (sgn k * (Numerics.dval k 4 x + Numerics.dtv k x * Numerics.Hs (Numerics.val k 1 x) (Numerics.val k 1 x * Numerics.val k 3 x) (Numerics.tv k x))) ≤ 0
  --> h2 : ∀ x < 3200, defect k 12 x (sgn k * (Numerics.dtv k x * Numerics.val k 4 x - Numerics.dval k 5 x)) ≤ 0
  --> h3 : ∀ x < 3200, defect k 13 x (sgn k * (Numerics.dtv k x * (Numerics.val k 1 x * Numerics.val k 4 x + Numerics.Cs (Numerics.val k 1 x) (Numerics.val k 1 x * Numerics.val k 3 x) (Numerics.tv k x)) - Numerics.dval k 6 x)) ≤ 0
  have := near_bwd F hk
  --> this : ∀ (e b : ℕ), Near 1e15 1e-48 (fun x => Numerics.ser e b (fn k 1 x * tf k x) (fn k 1 x * fn k 3 x * tf k x)) fun x => Ser e b (fn k 1 x * tf k x) (fn k 1 x * fn k 3 x * tf k x)
  unfold fC fK fW fH fJ
  exact ⟨by certify F hk 11 h1, by certify F hk 12 h2, by certify F hk 13 h3⟩

lemma tan_sign {j l : ℕ} (h1 : k = 2 * j + 2) (h2 : l = 2 * j + 1) : ∀ x ∈ II,
    0 < fn l 3 x * (1 + fK (fn l 1 x) (fn l 1 x * fn l 3 x) (tf l x) -
      fK (fn k 1 x) (fn k 1 x * (scale k * fn k 2 x)) (tf k x) -
      (tf l x - tf k x) * fH (fn k 1 x) (fn k 1 x * (scale k * fn k 2 x)) (tf k x)) - scale k * fn k 2 x := by
  have h := F.2.2.2.2.2.2.2.2.2.2.2.2.2.2.1 j (by omega)
  --> h : ∀ i < 3200, defect (2 * j + 2) 10 i (Numerics.tangent (Numerics.tv (2 * j + 2) i) (Numerics.val (2 * j + 2) 1 i) (rv (2 * j + 2) i) (Numerics.tv (2 * j + 1) i) (Numerics.val (2 * j + 1) 1 i) (Numerics.val (2 * j + 1) 3 i)) ≤ 0
  rw [← h1, ← h2] at h
  --> h : ∀ i < 3200, defect k 10 i (Numerics.tangent (Numerics.tv k i) (Numerics.val k 1 i) (rv k i) (Numerics.tv l i) (Numerics.val l 1 i) (Numerics.val l 3 i)) ≤ 0
  have := near_fwd F hk
  --> this : ∀ (e b : ℕ), Near 1e15 1e-48 (fun x => Numerics.ser e b (fn k 1 x * tf k x) (fn k 1 x * (scale k * fn k 2 x) * tf k x)) fun x => Ser e b (fn k 1 x * tf k x) (fn k 1 x * (scale k * fn k 2 x) * tf k x)
  have := near_bwd F (k := l) (by omega)
  --> this : ∀ (e b : ℕ), Near 1e15 1e-48 (fun x => Numerics.ser e b (fn l 1 x * tf l x) (fn l 1 x * fn l 3 x * tf l x)) fun x => Ser e b (fn l 1 x * tf l x) (fn l 1 x * fn l 3 x * tf l x)
  unfold fK fW fH fJ
  certify F hk 10 h

lemma good_at (hx : x ∈ II) :
    Good (fn k 1 x) (fn k 1 x * (scale k * fn k 2 x)) (tf k x) ∧ Good (fn k 1 x) (fn k 1 x * fn k 3 x) (tf k x) := by
  obtain ⟨-, _, _⟩ := r_mem F hk hx
  --> left✝ : scale k * fn k 2 x ∈ Ioo 0 1;  right✝ : fn k 3 x ∈ Ioo 0 1
  obtain ⟨h, ⟨-, _⟩, -, _⟩ := args_mem F hk hx
  --> h : fn k 1 x * tf k x ∈ Icc 0 1.37;  right✝¹ : fn k 1 x * (scale k * fn k 2 x) * tf k x ≤ 0.62
  --> right✝ : fn k 1 x * fn k 3 x * tf k x ≤ 0.62
  constructor <;> exact good_of (p_mem F hk hx).1 ‹_› ((clock F hk).mem hx).1 h.2 ‹_› fun e he P hP Q hQ =>
    (ser_box (F.2.2.2.2.1 e he) (by norm_num) hP hQ (by push_cast; linarith [hP.2])
      (by push_cast; linarith [hQ.2])).trans_lt (by norm_num)

lemma small_at (hs : sgn k = 1) (hx : x ∈ II) :
    fn k 1 x * tf k x ≤ 1.22 ∧ fW (fn k 1 x) (fn k 1 x * fn k 3 x) (tf k x) ≤ 0.58 := by
  have h1 := (box_sign F hk).1 x hx
  --> h1 : 0 < 1.295 - 75e-3 * sgn k - fn k 1 x * tf k x
  have h2 := (box_sign F hk).2.2.1 x hx
  --> h2 : 0 < 0.505 - 0.115 * sgn k - fn k 1 x * fn k 3 x * tf k x
  rw [hs] at h1 h2
  --> h1 : 0 < 1.295 - 75e-3 * 1 - fn k 1 x * tf k x
  --> h2 : 0 < 0.505 - 0.115 * 1 - fn k 1 x * fn k 3 x * tf k x
  exact ⟨by linarith, (ser_box F.2.2.2.2.2.1 (by norm_num) (args_mem F hk hx).1 (args_mem F hk hx).2.2
    (by push_cast; linarith) (by push_cast; linarith)).trans (by norm_num)⟩

end St

end
end

section -- S.Forward


/-! The forward step: a lower bound on the mean of `x` gives an upper bound on the law of `z`. -/
set_option autoImplicit false
noncomputable section
namespace St
open MeasureTheory Set
open ENNReal (ofReal)
open scoped ENNReal

variable {t t' u : ℝ}

@[simps] def oLo (ht : t ∈ Ico 0 60) : Obs Ω := { X := xlo, A := alo t, le := by grind [alo] }

def phi (t : ℝ) : ℝ := PP.real {ξ | t < zhi ξ}

lemma phi_eq (ht : t ∈ Ico 0 60) : phi t = pOf ((oLo ht).law PP) :=
  (pr_congr fun _ => ex_z rfl ht).trans (oLo ht).pr_d

lemma phi_exp (ht : t ∈ Ico 0 60) : phi t = (1 - eps) * Real.exp (-∫ ξ, max (alo t ξ) 0 ∂PP) := by
  rw [phi_eq ht, pOf, Obs.law_d]; /-> ⊢ (1 - eps) * Real.exp (-∫ (x : Ω), max ((oLo ht).A x) 0 ∂PP) = … -/ rfl

lemma mass_balance (ht : t ∈ Ico 0 60) :
    nlo 0 + t ≤ (∫ s in 0..t, phi s) + ∫ ξ, max (alo t ξ) 0 ∂PP + tail (quiet ((oLo ht).law PP)) 0 := by
  unfold phi
  --> ⊢ nlo 0 + t ≤ (∫ (s : ℝ) in 0..t, PP.real {ξ | s < zhi ξ}) + ∫ (ξ : Ω), max (alo t ξ) 0 ∂PP + tail (quiet ((oLo ht).law PP)) 0
  rw [tail_quiet _ le_rfl, Obs.law_real _ _ (fun ξ => if t < zhi ξ then xlo ξ else 0) (by grind)
      (by simp only [Obs.mark_d, Obs.mark_g, oLo]; /-> ⊢ ∀ (x : Ω), ∀ w ∈ Ioc 0 60, ((w < if t < zhi x then xlo x else 0) → alo t x < max w 0 ∧ 0 < max (xlo x - w) 0) ∧ (alo t x < max w 0 ∧ 0 < max (xlo x - w) 0 → w ≤ if t < zhi x then xlo x else 0) -/ grind [alo]),
    layer ht.1 (f := fun ξ => min (zhi ξ) t) (by simp) (by grind), nlo_eq (by simp), ← int_add, ← int_add]
  --> ⊢ ∫ (ξ : Ω), max (xlo ξ - 0) 0 ∂PP + t ≤ ∫ (x : Ω), max (min (zhi x) t - 0) 0 + max (alo t x) 0 + max (if t < zhi x then xlo x else 0) 0 ∂PP
  refine le_trans ?_ (int_mono (f := fun ξ => max (xlo ξ - 0) 0 + t) fun ξ => ?_)
  --> ⊢ ∫ (ξ : Ω), max (xlo ξ - 0) 0 ∂PP + t ≤ ∫ (x : Ω), max (xlo x - 0) 0 + t ∂PP
  · rw [int_add]; /-> ⊢ ∫ (ξ : Ω), max (xlo ξ - 0) 0 ∂PP + t ≤ ∫ (x : Ω), max (xlo x - 0) 0 ∂PP + ∫ (x : Ω), t ∂PP -/ simp
  --> ξ : Ω
  --> ⊢ max (xlo ξ - 0) 0 + t ≤ max (min (zhi ξ) t - 0) 0 + max (alo t ξ) 0 + max (if t < zhi ξ then xlo ξ else 0) 0
  · have : 0 ≤ xlo ξ ∧ xlo ξ + yhi ξ ≤ zhi ξ := by grind
    rw [alo]
    --> ⊢ max (xlo ξ - 0) 0 + t ≤ max (min (zhi ξ) t - 0) 0 + max (if zhi ξ ≤ t then t - yhi ξ else -1) 0 + …
    generalize xlo ξ = x, yhi ξ = y, zhi ξ = z at this ⊢
    --> x y z : ℝ;  this : 0 ≤ x ∧ x + y ≤ z
    --> ⊢ max (x - 0) 0 + t ≤ max (min z t - 0) 0 + max (if z ≤ t then t - y else -1) 0 + max (if t < z then x else 0) 0
    grind

def Fresh (t t' u : ℝ) (x : (ℝ × Ω) × Mk) : Prop := alo t x.1.2 < max x.1.1 0 ∧
  max x.1.1 0 ≤ alo t' x.1.2 ∧ x.2.d ≤ 0 ∧ x.2.g ≤ u - (alo t' x.1.2 - x.1.1)

@[fun_prop] lemma measurable_Fresh : Measurable (Fresh t t' u) := by unfold Fresh; /-> ⊢ Measurable fun x => alo t x.1.2 < max x.1.1 0 ∧ max x.1.1 0 ≤ alo t' x.1.2 ∧ x.2.d ≤ 0 ∧ x.2.g ≤ u - (alo t' x.1.2 - x.1.1) -/ fun_prop

lemma exists_fresh (ht : t ∈ Ico 0 60) (ht' : t' ∈ Ico 0 60) (hu : u < t') {ξ : Ω} (h1 : t < zhi ξ)
    (h2 : zhi ξ ≤ t') (h3 : t' - yhi ξ ≤ u) :
    ξ.1 = 0 ∧ ∃ j : Fin (deg ξ.2), Fresh t t' u (kid ξ.2 j, ∑ i ∈ {j}ᶜ, (oLo ht).mark (kid ξ.2 i.1)) := by
  rw [ex_z (o := oLo ht) rfl ht, Obs.tot_d] at h1
  --> h1 : ξ.1 ≠ 2 ∧ ∀ (i : Fin (deg ξ.2)), (oLo ht).A (kid ξ.2 ↑i).2 < max (kid ξ.2 ↑i).1 0
  rw [← not_lt, ex_z (o := oLo ht') rfl ht', Obs.tot_d] at h2
  --> h2 : ¬(ξ.1 ≠ 2 ∧ ∀ (i : Fin (deg ξ.2)), (oLo ht').A (kid ξ.2 ↑i).2 < max (kid ξ.2 ↑i).1 0)
  push Not at h2
  --> h2 : ξ.1 ≠ 2 → ∃ i, max (kid ξ.2 ↑i).1 0 ≤ (oLo ht').A (kid ξ.2 ↑i).2
  obtain ⟨j, hj⟩ := h2 h1.1
  --> j : Fin (deg ξ.2);  hj : max (kid ξ.2 ↑j).1 0 ≤ (oLo ht').A (kid ξ.2 ↑j).2
  obtain ⟨a, ha, h4⟩ := (yhi_spec ξ).1
  --> a : Msg;  ha : a ∈ MM ξ;  h4 : a.z - a.x = yhi ξ
  obtain ⟨m, hm, h5⟩ := mem_MM.1 ha
  --> m : Fin (deg ξ.2) → Msg;  hm : ∀ (i : Fin (deg ξ.2)), m i ∈ MM (kid ξ.2 ↑i).2
  --> h5 : node ξ.1 (fun i => (kid ξ.2 ↑i).1) m = a
  have h6 := node_x ξ.1 (fun i => (kid ξ.2 i).1) m
  --> h6 : (node ξ.1 (fun i => (kid ξ.2 ↑i).1) m).x = min ((init ξ.1).x + ∑ i, gOf (kid ξ.2 ↑i).1 (m i)) (node ξ.1 (fun i => (kid ξ.2 ↑i).1) m).z
  have h7 : a.z ≤ zOf (kid ξ.2 j).1 (m j) := h5 ▸ le_of_forall_lt fun _ h => (lt_node_z.1 h).2 j
  have h8 : (∑ i ∈ {j}ᶜ, (oLo ht).mark (kid ξ.2 i.1)).g ≤ ∑ i ∈ {j}ᶜ, gOf (kid ξ.2 i.1).1 (m i) := by
    simp only [sum_g, Obs.mark_g, gOf]
    --> ⊢ ∑ i ∈ {j}ᶜ, max ((oLo ht).X (kid ξ.2 ↑i).2 - (kid ξ.2 ↑i).1) 0 ≤ ∑ i ∈ {j}ᶜ, max ((m i).x - (kid ξ.2 ↑i).1) 0
    gcongr with i; /-> i : Fin (deg ξ.2);  a✝ : i ∈ {j}ᶜ  ⊢ (oLo ht).X (kid ξ.2 ↑i).2 ≤ (m i).x -/ exact (xlo_spec _).2 _ (hm i)
  have h9 := (yhi_spec _).2 _ (hm j)
  --> h9 : (m j).z - (m j).x ≤ yhi (kid ξ.2 ↑j).2
  rw [h5, Fintype.sum_eq_add_sum_compl j, init_x] at h6
  --> h6 : a.x = min ((if ξ.1 = 1 then 60 else 0) + (gOf (kid ξ.2 ↑j).1 (m j) + ∑ i ∈ {j}ᶜ, gOf (kid ξ.2 ↑i).1 (m i))) a.z
  rw [← h4] at h3
  --> h3 : t' - (a.z - a.x) ≤ u
  have h0 : ξ.1 = 0 := by have := h1.1; clear * - this h6 h3 h8 hu; /-> this : ξ.1 ≠ 2 -/ grind [gOf]
  refine ⟨h0, j, h1.2 j, hj, sum_d.2 fun i _ => (Obs.mark_d _).2 (h1.2 i), h8.trans ?_⟩
  --> ⊢ ∑ i ∈ {j}ᶜ, gOf (kid ξ.2 ↑i).1 (m i) ≤ u - (alo t' ….1.2 - (kid ξ.2 ↑j, ∑ i ∈ {j}ᶜ, (oLo ht).mark (kid ξ.2 ↑i)).1.1)
  rw [oLo_A] at hj
  --> hj : max (kid ξ.2 ↑j).1 0 ≤ alo t' (kid ξ.2 ↑j).2
  clear * - h0 h3 h6 h7 h9 hj hu
  grind [alo, gOf, zOf]

lemma fresh_le (Q : Measure Mk) [IsFiniteMeasure Q] : (leb.prod PP).prod Q {x | Fresh t t' u x} ≤
    Q {σ | σ.d ≤ 0 ∧ σ.g ≤ u} * PP {ξ | zhi ξ ≤ t} * ofReal (t' - t) +
      ∫⁻ s in Ioc 0 u, Q {σ | σ.d ≤ 0 ∧ σ.g ≤ u - s} * PP {ξ | t < zhi ξ ∧ s < alo t' ξ} := by
  let R (s : ℝ) (x : Ω × Mk) := (0 < alo t' x.1 - s ∧ alo t' x.1 - s ≤ 60) ∧
    Fresh t t' u ((alo t' x.1 - s, x.1), x.2)
  trans ∫⁻ s, PP.prod Q {x | R s x}
  --> ⊢ ((leb.prod PP).prod Q) {x | Fresh t t' u x} ≤ ∫⁻ (s : ℝ), (PP.prod Q) {x | R s x}
  · rw [Measure.prod_apply ms, lintegral_prod_symm' _ (measurable_measure_prodMk_left ms),
      lintegral_congr fun s => Measure.prod_apply (s := {x | R s x}) ms]
    --> ⊢ ∫⁻ (y : Ω), ∫⁻ (x : ℝ), Q (Prod.mk (x, y) ⁻¹' {x | Fresh t t' u x}) ∂leb ∂PP ≤ ∫⁻ (a : ℝ), ∫⁻ (x : Ω), Q (Prod.mk x ⁻¹' {x | R a x}) ∂PP
    refine le_trans (lintegral_mono fun ξ => ?_) (lintegral_lintegral_swap
      (measurable_measure_prodMk_left (s := {x : (Ω × ℝ) × Mk | R x.1.2 (x.1.1, x.2)}) ms).aemeasurable).le
    --> ξ : Ω
    --> ⊢ ∫⁻ (x : ℝ), Q (Prod.mk (x, ξ) ⁻¹' {x | Fresh t t' u x}) ∂leb ≤ ∫⁻ (y : ℝ), Q (Prod.mk ξ ⁻¹' {x | R y x})
    rw [← lintegral_indicator measurableSet_Ioc, ← lintegral_sub_left_eq_self _ (alo t' ξ)]
    --> ⊢ ∫⁻ (x : ℝ), (Ioc 0 60).indicator (fun x => …) (alo t' ξ - x) ∂volume ≤ …
    exact lintegral_mono fun s => indicator_apply_le' (fun h => measure_mono fun σ h' => ⟨h, h'⟩) (by simp)
  --> ⊢ ∫⁻ (s : ℝ), (PP.prod Q) {x | R s x} ≤ …
  rw [← sub_zero (t' - t), ← Real.volume_Icc, ← lintegral_indicator_const measurableSet_Icc,
    restrict_Ioc_eq_restrict_Icc, ← lintegral_indicator measurableSet_Icc]
  --> ⊢ ∫⁻ (s : ℝ), (PP.prod Q) {x | R s x} ≤ (∫⁻ (a : ℝ), (Icc 0 (t' - t)).indicator (fun x => …) a) + ∫⁻ (a : ℝ), (Icc 0 u).indicator (fun s => …) a
  rw [← lintegral_add_left (measurable_const.indicator measurableSet_Icc)]
  --> ⊢ ∫⁻ (s : ℝ), (PP.prod Q) {x | R s x} ≤ ∫⁻ (a : ℝ), … + …
  refine lintegral_mono fun s => ?_
  --> s : ℝ  ⊢ (PP.prod Q) {x | R s x} ≤ (Icc 0 (t' - t)).indicator … s + (Icc 0 u).indicator … s
  refine le_trans (measure_mono (t := {ξ | s ∈ Icc 0 (t' - t) ∧ zhi ξ ≤ t} ×ˢ {σ : Mk | σ.d ≤ 0 ∧ σ.g ≤ u} ∪
    {ξ | s ∈ Icc 0 u ∧ t < zhi ξ ∧ s < alo t' ξ} ×ˢ {σ : Mk | σ.d ≤ 0 ∧ σ.g ≤ u - s}) fun x => ?_) ?_
  --> x : Ω × Mk
  --> ⊢ x ∈ {x | R s x} → x ∈ {ξ | s ∈ Icc 0 (t' - t) ∧ zhi ξ ≤ t} ×ˢ {σ | σ.d ≤ 0 ∧ σ.g ≤ u} ∪ {ξ | s ∈ Icc 0 u ∧ t < zhi ξ ∧ s < alo t' ξ} ×ˢ {σ | σ.d ≤ 0 ∧ σ.g ≤ u - s}
  · simp only [R, Fresh, mem_union, mem_prod, mem_ofPred_eq, alo]
    generalize zhi x.1 = z, yhi x.1 = y
    --> z y : ℝ  ⊢ (long)
    grind
  --> ⊢ (PP.prod Q) ({ξ | s ∈ Icc 0 (t' - t) ∧ zhi ξ ≤ t} ×ˢ {σ | σ.d ≤ 0 ∧ σ.g ≤ u} ∪ {ξ | s ∈ Icc 0 u ∧ t < zhi ξ ∧ s < alo t' ξ} ×ˢ {σ | σ.d ≤ 0 ∧ σ.g ≤ u - s}) ≤ …
  grw [measure_union_le, Measure.prod_prod, Measure.prod_prod]
  --> ⊢ PP … * Q {σ | σ.d ≤ 0 ∧ σ.g ≤ u} + PP … * Q {σ | σ.d ≤ 0 ∧ σ.g ≤ u - s} ≤ …
  gcongr <;> rw [indicator] <;> split <;> simp [*, -mem_Icc, mul_comm]

lemma flux (ht : t ∈ Ico 0 60) (ht' : t' ∈ Ioo t 60) (hu : u ∈ Icc 0 t) {J : ℝ → ℝ} (hc : Continuous J)
    (hJ : ∀ v ∈ Icc 0 t, 0.75 * phi t * cpf (quiet ((oLo ht).law PP)) v ≤ J v) :
    PP.real {ξ | t < zhi ξ ∧ zhi ξ ≤ t' ∧ t' - yhi ξ ≤ u} ≤ (t' - t) * PP.real {ξ | zhi ξ ≤ t} * J u +
      vconv J (fun s => PP.real {ξ | t < zhi ξ ∧ s < alo t' ξ}) u := by
  have h0 (v) (hv : v ∈ Icc 0 t) : 0 ≤ J v := le_trans (by unfold phi cpf; positivity) (hJ v hv)
  have h1 (v) (hv : v ∈ Icc 0 t) :
      ofReal (tyW 0) * cp ((oLo ht).law PP) {σ | σ.d ≤ 0 ∧ σ.g ≤ v} ≤ ofReal (J v) := by
    grw [← hJ v hv, phi_eq ht, mul_assoc, ← cp_dg _ hv.1, mul_left_comm, ← mul_assoc,
      ENNReal.ofReal_mul' measureReal_nonneg, ofReal_measureReal]
    --> ⊢ … ≤ ofReal ((1 - eps) * 0.75) * (cp ((oLo ht).law PP)) {σ | σ.d ≤ 0 ∧ σ.g ≤ v}
    rfl
  have h2 (s) (hs : s ∈ Icc 0 u) : 0 ≤ J (u - s) * PP.real {ξ | t < zhi ξ ∧ s < alo t' ξ} :=
    mul_nonneg (h0 _ (by grind only [mem_Icc])) measureReal_nonneg
  have h3 := intervalIntegral.integral_nonneg (μ := volume) hu.1 h2
  --> h3 : 0 ≤ ∫ (u_1 : ℝ) in 0..u, J (u - u_1) * PP.real {ξ | t < zhi ξ ∧ u_1 < alo t' ξ}
  have h4 := h0 u hu
  --> h4 : 0 ≤ J u
  have h5 := sub_pos.2 ht'.1
  --> h5 : 0 < t' - t
  rw [vconv]
  --> ⊢ … ≤ … + ∫ (v : ℝ) in 0..u, J (u - v) * PP.real {ξ | t < zhi ξ ∧ v < alo t' ξ}
  refine ENNReal.toReal_le_of_le_ofReal (by positivity) ?_
  --> ⊢ PP … ≤ ofReal (… + …)
  trans tyLaw {0} * (leb.prod PP).prod (cp ((oLo ht).law PP)) {x | Fresh t t' u x}
  --> ⊢ … ≤ tyLaw {0} * ((leb.prod PP).prod (cp ((oLo ht).law PP))) {x | Fresh t t' u x}
  · grw [Obs.law, ← mecke (Obs.measurable_mark _) ms, ← Measure.prod_prod]
    --> ⊢ … ≤ (tyLaw.prod P0) ({0} ×ˢ {ω | ∃ j, (kid ω ↑j, ∑ i ∈ {j}ᶜ, (oLo ht).mark (kid ω ↑i)) ∈ {x | Fresh t t' u x}})
    exact measure_mono fun ξ h => exists_fresh ht ⟨ht.1.trans ht'.1.le, ht'.2⟩ (hu.2.trans_lt ht'.1) h.1 h.2.1 h.2.2
  --> ⊢ tyLaw {0} * ((leb.prod PP).prod (cp ((oLo ht).law PP))) {x | Fresh t t' u x} ≤ …
  grw [tyLaw_singleton, fresh_le, ENNReal.ofReal_add (by positivity) h3, mul_add,
    ← lintegral_Ioc hu.1 ((pr_anti PP).intervalIntegrable.continuousOn_mul (by fun_prop)) h2,
    lintegral_const_mul_le]
  --> ⊢ ofReal (tyW 0) * ((cp ((oLo ht).law PP)) {σ | σ.d ≤ 0 ∧ σ.g ≤ u} * PP {ξ | zhi ξ ≤ t} * ofReal (t' - t)) + ∫⁻ (a : ℝ) in Ioc 0 u, ofReal (tyW 0) * ((cp ((oLo ht).law PP)) {σ | σ.d ≤ 0 ∧ σ.g ≤ u - a} * PP {ξ | t < zhi ξ ∧ a < alo t' ξ}) ≤ ofReal ((t' - t) * PP.real {ξ | zhi ξ ≤ t} * J u) + ∫⁻ (v : ℝ) in Ioc 0 u, ofReal (J (u - v) * PP.real {x | t < zhi x ∧ v < alo t' x})
  refine add_le_add ?_ (setLIntegral_mono' measurableSet_Ioc fun s hs => ?_)
  --> ⊢ ofReal (tyW 0) * ((cp ((oLo ht).law PP)) {σ | σ.d ≤ 0 ∧ σ.g ≤ u} * PP {ξ | zhi ξ ≤ t} * ofReal (t' - t)) ≤ ofReal ((t' - t) * PP.real {ξ | zhi ξ ≤ t} * J u)
  · grw [ENNReal.ofReal_mul' h4, ENNReal.ofReal_mul h5.le, ← h1 u hu, ofReal_measureReal]
    --> ⊢ … ≤ ofReal (t' - t) * PP {ξ | zhi ξ ≤ t} * (ofReal (tyW 0) * (cp ((oLo ht).law PP)) {σ | σ.d ≤ 0 ∧ σ.g ≤ u})
    exact le_of_eq (by ring)
  --> s : ℝ;  hs : s ∈ Ioc 0 u
  --> ⊢ ofReal (tyW 0) * ((cp ((oLo ht).law PP)) {σ | σ.d ≤ 0 ∧ σ.g ≤ u - s} * PP {ξ | t < zhi ξ ∧ s < alo t' ξ}) ≤ ofReal (J (u - s) * PP.real {x | t < zhi x ∧ s < alo t' x})
  · grw [ENNReal.ofReal_mul' measureReal_nonneg, ← h1 _ (by grind only [mem_Icc, mem_Ioc]),
      ofReal_measureReal, mul_assoc]

lemma crossing (ht : t ∈ Ico 0 60) (ht' : t' ∈ Ioo t 60) {q : ℝ} (G : Good (phi t) q t)
    (hm : mass (phi t) q ≤ tail (quiet ((oLo ht).law PP)) 0) :
    (phi t - phi t') * fσ (phi t) q t + (t' - t) * (1 - phi t) * fρ (phi t) q t ≤
      ∫ ξ, max (alo t' ξ) 0 ∂PP - ∫ ξ, max (alo t ξ) 0 ∂PP := by
  have h1 (v) (hv : v ∈ Icc 0 t) := G.volterra (quiet ((oLo ht).law PP)) (pr_anti _)
    ((oLo ht).tail_split PP (by simp only [oLo]; grind [alo]) ht.2.le (p := fun u ξ => t < zhi ξ ∧ u < xlo ξ)
      (by simp only [oLo]; grind [alo]) fun _ _ _ => Iff.rfl) hm (fun u hu => by
      --> v : ℝ;  hv : v ∈ Icc 0 t;  u : ℝ;  hu : u ∈ Icc 0 t
      --> ⊢ PP.real {x | t < zhi x ∧ u < xlo x} ≤ phi t * (1 - 0.75 * cpf (quiet ((oLo ht).law PP)) u)
      rw [phi_eq ht, ← Obs.pr_dg _ hu.1]
      --> ⊢ PP.real {x | t < zhi x ∧ u < xlo x} ≤ PP.real {ξ | (ξ.1 ≠ 2 ∧ ((oLo ht).tot ξ.2).d ≤ 0) ∧ (ξ.1 = 0 → u < ((oLo ht).tot ξ.2).g)}
      refine pr_mono fun ξ h => ⟨(ex_z rfl ht).1 h.1, fun h0 => h.2.trans_le ?_⟩
      --> ξ : Ω;  h : t < zhi ξ ∧ u < xlo ξ;  h0 : ξ.1 = 0  ⊢ xlo ξ ≤ ((oLo ht).tot ξ.2).g
      choose m h1 h2 using fun i : Fin (deg ξ.2) => (xlo_spec (kid ξ.2 i).2).1
      --> m : Fin (deg ξ.2) → Msg;  h1 : ∀ (i : Fin (deg ξ.2)), m i ∈ MM (kid ξ.2 ↑i).2
      --> h2 : ∀ (i : Fin (deg ξ.2)), (m i).x = xlo (kid ξ.2 ↑i).2
      grw [(xlo_spec ξ).2 _ (node_mem h1), node_x, ← le_tot fun i => (h2 i).le]
      --> ⊢ min ((init ξ.1).x + ∑ i, gOf (kid ξ.2 ↑i).1 (m i)) (node ξ.1 (fun i => (kid ξ.2 ↑i).1) m).z ≤ ∑ i, gOf (kid ξ.2 ↑i).1 (m i)
      simp [h0]) hv
  --> h1 : ∀ v ∈ Icc 0 t, 0.75 * phi t * cpf (quiet ((oLo ht).law PP)) v ≤ fJ (phi t) q v
  have h2 : PP.real {ξ | zhi ξ ≤ t} = 1 - phi t := pr_not (by simp)
  have h3 : ∫ ξ, max (alo t ξ) 0 ∂PP + (t' - t) * (1 - phi t) +
      ∫ s in 0..t, PP.real {ξ | t < zhi ξ ∧ s < alo t' ξ} ≤ ∫ ξ, max (alo t' ξ) 0 ∂PP := by
    clear h1
    rw [layer ht.1 (f := fun ξ => if t < zhi ξ then min (alo t' ξ) t else 0) (by grind) (by grind), ← h2,
      ← pr_integral, ← int_add, ← int_add]
    --> ⊢ ∫ (x : Ω), (max (alo t x) 0 + if zhi x ≤ t then t' - t else 0) + max ((if t < zhi x then min (alo t' x) t else 0) - 0) 0 ∂PP ≤ ∫ (ξ : Ω), max (alo t' ξ) 0 ∂PP
    refine int_mono fun ξ => ?_
    --> ξ : Ω
    --> ⊢ (max (alo t ξ) 0 + if zhi ξ ≤ t then t' - t else 0) + max ((if t < zhi ξ then min (alo t' ξ) t else 0) - 0) 0 ≤ max (alo t' ξ) 0
    have : yhi ξ ≤ zhi ξ := by grind
    unfold alo
    --> ⊢ (max (if zhi ξ ≤ t then t - yhi ξ else -1) 0 + if zhi ξ ≤ t then t' - t else 0) + max ((if t < zhi ξ then min (if zhi ξ ≤ t' then t' - yhi ξ else -1) t else 0) - 0) 0 ≤ max (if zhi ξ ≤ t' then t' - yhi ξ else -1) 0
    generalize yhi ξ = y, zhi ξ = z at this ⊢
    --> y z : ℝ;  this : y ≤ z
    --> ⊢ (max (if z ≤ t then t - y else -1) 0 + if z ≤ t then t' - t else 0) + max ((if t < z then min (if z ≤ t' then t' - y else -1) t else 0) - 0) 0 ≤ max (if z ≤ t' then t' - y else -1) 0
    grind
  have h4 := G.test (f := fun s => PP.real {ξ | t < zhi ξ ∧ s < alo t' ξ}) (pr_anti PP).intervalIntegrable
    (phi t - phi t') ((t' - t) * (1 - phi t)) fun u hu => by
    --> u : ℝ;  hu : u ∈ Icc 0 t
    --> ⊢ phi t - phi t' - (t' - t) * (1 - phi t) * fJ (phi t) q u ≤ PP.real {ξ | t < zhi ξ ∧ u < alo t' ξ} + vconv (fJ (phi t) q) (fun s => PP.real {ξ | t < zhi ξ ∧ s < alo t' ξ}) u
    have k1 := flux ht ht' hu (by fun_prop) h1
    --> k1 : PP.real {ξ | t < zhi ξ ∧ zhi ξ ≤ t' ∧ t' - yhi ξ ≤ u} ≤ (t' - t) * PP.real {ξ | zhi ξ ≤ t} * fJ (phi t) q u + vconv (fJ (phi t) q) (fun s => PP.real {ξ | t < zhi ξ ∧ s < alo t' ξ}) u
    have k2 : phi t ≤ phi t' + PP.real {ξ | t < zhi ξ ∧ zhi ξ ≤ t'} := pr_or (by grind only)
    have k3 : PP.real {ξ | t < zhi ξ ∧ zhi ξ ≤ t'} ≤ PP.real {ξ | t < zhi ξ ∧ u < alo t' ξ} +
      PP.real {ξ | t < zhi ξ ∧ zhi ξ ≤ t' ∧ t' - yhi ξ ≤ u} := pr_or (by grind only [alo])
    rw [h2] at k1
    --> k1 : … ≤ (t' - t) * (1 - phi t) * fJ (phi t) q u + …
    linarith
  --> h4 : (phi t - phi t') * fσ (phi t) q t - (t' - t) * (1 - phi t) * (1 - fρ (phi t) q t) ≤ ∫ (u : ℝ) in 0..t, PP.real {ξ | t < zhi ξ ∧ u < alo t' ξ}
  linarith

lemma first_crossing {P p : ℝ → ℝ} (hP : Antitone P) (hp : Continuous p) (h0 : P 0 ≤ p 0)
    (h : ∀ t ∈ Ico 0 60, (∀ s ∈ Icc 0 t, P s ≤ p s) → P t = p t → ∀ᶠ s in nhdsWithin t (Ioi t), P s ≤ p s)
    (ht : t ∈ Ico 0 60) : P t ≤ p t := by
  by_contra! h1
  --> h1 : p t < P t  ⊢ False
  obtain ⟨a, ha⟩ := Real.exists_isGLB (s := {s | 0 ≤ s ∧ p s < P s}) ⟨t, ht.1, h1⟩ ⟨0, fun _ h => h.1⟩
  --> a : ℝ;  ha : IsGLB {s | 0 ≤ s ∧ p s < P s} a
  have h2 : a ∈ Ico 0 60 := ⟨ha.2 fun _ h => h.1, (ha.1 ⟨ht.1, h1⟩).trans_lt ht.2⟩
  have h3 (s) (hs : s ∈ Ico 0 a) : P s ≤ p s := not_lt.1 fun h => hs.2.not_ge (ha.1 ⟨hs.1, h⟩)
  have h4 : P a ≤ p a := by
    rcases eq_or_ne 0 a with rfl | h
    --> ha : IsGLB {s | 0 ≤ s ∧ p s < P s} 0;  h2 : 0 ∈ Ico 0 60;  h3 : ∀ s ∈ Ico 0 0, P s ≤ p s  ⊢ P 0 ≤ p 0
    · exact h0
    --> h : 0 ≠ a
    exact closure_minimal (fun s hs => (hP (le_of_lt hs.2)).trans (h3 s hs)) (isClosed_le continuous_const hp)
      (show a ∈ closure (Ico 0 a) by simp [h, h2.1])
  have h5 : ∀ᶠ s in nhdsWithin a (Ici a), P s ≤ p s := by
    rw [← Ioi_insert, nhdsWithin_insert]
    --> ⊢ ∀ᶠ (s : ℝ) in pure a ⊔ nhdsWithin a (Ioi a), P s ≤ p s
    refine ⟨h4, h4.eq_or_lt.elim (h a h2 (by grind)) fun h => ?_⟩
    --> h : P a < p a  ⊢ {x | (fun s => P s ≤ p s) x} ∈ nhdsWithin a (Ioi a)
    filter_upwards [nhdsWithin_le_nhds ((hp.tendsto a).eventually_const_lt h), self_mem_nhdsWithin] with s h1 h2
    --> s : ℝ;  h1 : P a < p s;  h2 : s ∈ Ioi a  ⊢ P s ≤ p s
    exact (hP (le_of_lt h2)).trans h1.le
  exact ha.frequently_mem ⟨t, ht.1, h1⟩ (h5.mono fun s h h' => h.not_gt h'.2)

theorem Curve.step2 (c : Curve) (hn : c.n 0 ≤ nlo 0) (h0 : 1 - eps ≤ c.p 0)
    (h : ∀ t ∈ Icc 0 60, c.p t < 1 ∧ c.Z t ≤ 1 - c.p t ∧ 0 < c.η' t) : PHi c.p := by
  have hP : Antitone phi := pr_anti PP
  have he := eps_lt
  --> he : 0 < 1 - eps
  refine fun t => first_crossing hP c.continuous_p ?_ fun t ht h1 h2 => ?_
  --> t : ℝ  ⊢ phi 0 ≤ c.p 0
  · grw [phi_exp (by simp), ← h0]
    --> ⊢ (1 - eps) * Real.exp (-∫ (ξ : Ω), max (alo 0 ξ) 0 ∂PP) ≤ 1 - eps
    exact mul_le_of_le_one_right he.le (by simp; /-> ⊢ 0 ≤ ∫ (ξ : Ω), max (alo 0 ξ) 0 ∂PP -/ positivity)
  --> t✝ t : ℝ;  ht : t ∈ Ico 0 60;  h1 : ∀ s ∈ Icc 0 t, phi s ≤ c.p s;  h2 : phi t = c.p t
  --> ⊢ ∀ᶠ (s : ℝ) in nhdsWithin t (Ioi t), phi s ≤ c.p s
  have G := c.good t (Ico_subset_Icc_self ht)
  --> G : Good (c.p t) (c.q t) t
  have hp := G.p_pos
  --> hp : 0 < c.p t
  have hρ := G.ρ_pos t ⟨ht.1, le_rfl⟩
  --> hρ : 0 < fρ (c.p t) (c.q t) t
  have hm : mass (c.p t) (c.q t) ≤ tail (quiet ((oLo ht).law PP)) 0 := by
    have hs {s} (hs : s ∈ Icc 0 t) : s ∈ Icc 0 60 := ⟨hs.1, hs.2.trans ht.2.le⟩
    have k1 := le_of_deriv ht.1 (fun s h => ((((c.dp s).log (c.good s (hs h)).p_pos.ne').fun_sub
      (c.dmass (hs h))).fun_add (hasDerivAt_id' s)).fun_sub
        (c.continuous_p.integral_hasStrictDerivAt 0 s).hasDerivAt) fun s h' => by linarith [h s (hs h')]
    --> k1 : Real.log (c.p 0) - mass (c.p 0) (c.q 0) + 0 - ∫ (x : ℝ) in 0..0, c.p x ≤ Real.log (c.p t) - mass (c.p t) (c.q t) + t - ∫ (x : ℝ) in 0..t, c.p x
    have k2 := intervalIntegral.integral_mono_on ht.1 hP.intervalIntegrable cii h1
    --> k2 : ∫ (u : ℝ) in 0..t, phi u ≤ ∫ (u : ℝ) in 0..t, c.p u
    have k3 := congrArg Real.log (phi_exp ht)
    --> k3 : Real.log (phi t) = Real.log ((1 - eps) * Real.exp (-∫ (ξ : Ω), max (alo t ξ) 0 ∂PP))
    rw [h2, Real.log_mul he.ne' (by simp), Real.log_exp] at k3
    --> k3 : Real.log (c.p t) = Real.log (1 - eps) + -∫ (ξ : Ω), max (alo t ξ) 0 ∂PP
    simp [Curve.n, fK, fW] at hn k1
    --> hn : mass (c.p 0) (c.q 0) ≤ nlo 0
    --> k1 : Real.log (c.p 0) ≤ (… - ∫ (x : ℝ) in 0..t, c.p x) + mass (c.p 0) (c.q 0)
    linarith [mass_balance ht, Real.log_le_log he h0]
  obtain ⟨h3, h4, h5⟩ := h t (Ico_subset_Icc_self ht)
  --> h3 : c.p t < 1;  h4 : c.Z t ≤ 1 - c.p t;  h5 : 0 < c.η' t
  have h6 := ((hasDerivAt_iff_tendsto_slope_left_right.1 (c.dp t)).2.mul
    (((c.dp t).continuousAt.continuousWithinAt.tendsto.inv₀ hp.ne').sub_const (fσ (c.p t) (c.q t) t))).eventually_const_lt
    (u := -(fρ (c.p t) (c.q t) t * (1 - c.p t))) (by
      --> ⊢ -(fρ (c.p t) (c.q t) t * (1 - c.p t)) < c.p' t * ((c.p t)⁻¹ - fσ (c.p t) (c.q t) t)
      grw [← h4, neg_lt_iff_pos_add']
      --> ⊢ 0 < fρ (c.p t) (c.q t) t * c.Z t + c.p' t * ((c.p t)⁻¹ - fσ (c.p t) (c.q t) t)
      refine h5.trans_eq ?_
      --> ⊢ c.η' t = fρ (c.p t) (c.q t) t * c.Z t + c.p' t * ((c.p t)⁻¹ - fσ (c.p t) (c.q t) t)
      rw [Curve.η']; /-> ⊢ fρ (c.p t) (c.q t) t * c.Z t + (1 - c.p t * fσ (c.p t) (c.q t) t) * c.p' t / c.p t = … -/ field)
  --> h6 : ∀ᶠ (a : ℝ) in nhdsWithin t (Ioi t), -(fρ (c.p t) (c.q t) t * (1 - c.p t)) < slope c.p t a * ((c.p a)⁻¹ - fσ (c.p t) (c.q t) t)
  filter_upwards [h6, Ioo_mem_nhdsGT ht.2] with s h6 hs
  --> s : ℝ
  --> h6 : -(fρ (c.p t) (c.q t) t * (1 - c.p t)) < slope c.p t s * ((c.p s)⁻¹ - fσ (c.p t) (c.q t) t)
  --> hs : s ∈ Ioo t 60
  by_contra! h7
  --> h7 : c.p s < phi s  ⊢ False
  have hs' : s ∈ Ico 0 60 := ⟨ht.1.trans hs.1.le, hs.2⟩
  have k0 := (c.good s (Ico_subset_Icc_self hs')).p_pos
  --> k0 : 0 < c.p s
  have k1 := crossing ht hs (h2 ▸ G) (h2 ▸ hm)
  --> k1 : (phi t - phi s) * fσ (phi t) (c.q t) t + (s - t) * (1 - phi t) * fρ (phi t) (c.q t) t ≤ ∫ (ξ : Ω), max (alo s ξ) 0 ∂PP - ∫ (ξ : Ω), max (alo t ξ) 0 ∂PP
  have k2 := sub_nonneg.2 (hP hs.1.le)
  --> k2 : 0 ≤ phi t - phi s
  have k3 : ∫ ξ, max (alo s ξ) 0 ∂PP - ∫ ξ, max (alo t ξ) 0 ∂PP ≤ (phi t - phi s) * (c.p s)⁻¹ := by
    grw [h7.le, ← add_le_add_iff_right 1, Real.add_one_le_exp, phi_exp ht, phi_exp hs']
    --> ⊢ Real.exp (∫ (ξ : Ω), max (alo s ξ) 0 ∂PP - ∫ (ξ : Ω), max (alo t ξ) 0 ∂PP) ≤ ((1 - eps) * Real.exp (-∫ (ξ : Ω), max (alo t ξ) 0 ∂PP) - (1 - eps) * Real.exp (-∫ (ξ : Ω), max (alo s ξ) 0 ∂PP)) * ((1 - eps) * Real.exp (-∫ (ξ : Ω), max (alo s ξ) 0 ∂PP))⁻¹ + 1
    simp only [Real.exp_sub, Real.exp_neg]
    --> ⊢ Real.exp (∫ (ξ : Ω), max (alo s ξ) 0 ∂PP) / Real.exp (∫ (ξ : Ω), max (alo t ξ) 0 ∂PP) ≤ ((1 - eps) * (Real.exp (∫ (ξ : Ω), max (alo t ξ) 0 ∂PP))⁻¹ - (1 - eps) * (Real.exp (∫ (ξ : Ω), max (alo s ξ) 0 ∂PP))⁻¹) * ((1 - eps) * (Real.exp (∫ (ξ : Ω), max (alo s ξ) 0 ∂PP))⁻¹)⁻¹ + 1
    exact le_of_eq (by field)
  have k4 := sub_pos.2 hs.1
  --> k4 : 0 < s - t
  have k5 := mul_pos (mul_pos k4 (sub_pos.2 h3)) hρ
  --> k5 : 0 < (s - t) * (1 - c.p t) * fρ (c.p t) (c.q t) t
  rw [slope_def_field, div_mul_eq_mul_div, lt_div_iff₀ k4] at h6
  --> h6 : -(fρ (c.p t) (c.q t) t * (1 - c.p t)) * (s - t) < (c.p s - c.p t) * ((c.p s)⁻¹ - fσ (c.p t) (c.q t) t)
  rw [h2] at k1 k2 k3
  --> k1 : (c.p t - phi s) * fσ (c.p t) (c.q t) t + (s - t) * (1 - c.p t) * fρ (c.p t) (c.q t) t ≤ …
  --> k2 : 0 ≤ c.p t - phi s
  --> k3 : ∫ (ξ : Ω), max (alo s ξ) 0 ∂PP - ∫ (ξ : Ω), max (alo t ξ) 0 ∂PP ≤ (c.p t - phi s) * (c.p s)⁻¹
  rcases le_total (c.p s)⁻¹ (fσ (c.p t) (c.q t) t) with k | k <;> nlinarith only [k, k1, k2, k3, k5, h6, h7]

end St

end
end

section -- S.Thin


/-! At one level, the most favourable boundary conditions are dominated by any supersolution. -/
set_option autoImplicit false
noncomputable section
namespace St
open MeasureTheory Set
open ENNReal (ofReal)
open scoped ENNReal

def Late (b : ℝ) (σ : Mk) : Prop := σ.d ≤ 0 ∨ σ.g + σ.d ≤ 61 + b
def Fine (u b : ℝ) (σ : Mk) : Prop := σ.g ≤ u ∧ Late b σ
def drop (σ : Mk) : Mk := mk2 σ.g 0

variable {t u b l : ℝ}

@[fun_prop] lemma measurable_Late : Measurable (Late b) := by unfold Late; /-> ⊢ Measurable fun σ => σ.d ≤ 0 ∨ σ.g + σ.d ≤ 61 + b -/ fun_prop
@[fun_prop] lemma measurable_Fine : Measurable (Fine u b) := by unfold Fine; /-> ⊢ Measurable fun σ => σ.g ≤ u ∧ Late b σ -/ fun_prop
@[fun_prop] lemma measurable_drop : Measurable drop := by unfold drop; /-> ⊢ Measurable fun σ => mk2 σ.g 0 -/ fun_prop

abbrev thin (l : ℝ) (M : Measure Mk) : Measure Mk := ofReal l • M + ofReal (1 - l) • M.map drop

def Below (l : ℝ) (M M' : Measure Mk) : Prop := ∀ u b, 0 ≤ u →
  l * M.real {σ | ¬Fine u b σ} + (1 - l) * M.real {σ | u < σ.g} ≤ M'.real {σ | ¬Fine u b σ}

variable {M M' : Measure Mk} [IsFiniteMeasure M] [IsFiniteMeasure M']

lemma cpow_thin (hl : l ∈ Icc 0 1) (n : ℕ) (σ : Mk) : cpow (thin l M) n {x | Fine u b (σ + x)} ≤
    ofReal l * cpow M n {x | Fine u b (σ + x)} + ofReal (1 - l) * cpow M n {x | Fine u b (σ + drop x)} := by
  have h1 : ofReal l + ofReal (1 - l) = 1 := by rw [← ENNReal.ofReal_add hl.1 (sub_nonneg.2 hl.2)]; /-> ⊢ ofReal (l + (1 - l)) = 1 -/ simp
  induction n generalizing σ with
  | zero =>
    --> ⊢ (cpow (thin l M) 0) {x | Fine u b (σ + x)} ≤ ofReal l * (cpow M 0) {x | Fine u b (σ + x)} + ofReal (1 - l) * (cpow M 0) {x | Fine u b (σ + drop x)}
    have : drop 0 = 0 := by ext <;> simp [drop]
    simp only [cpow]
    --> ⊢ (Measure.dirac 0) {x | Fine u b (σ + x)} ≤ ofReal l * (Measure.dirac 0) {x | Fine u b (σ + x)} + ofReal (1 - l) * (Measure.dirac 0) {x | Fine u b (σ + drop x)}
    rw [Measure.dirac_apply' _ ms, Measure.dirac_apply' _ ms]
    --> ⊢ {x | Fine u b (σ + x)}.indicator 1 0 ≤ ofReal l * {x | Fine u b (σ + x)}.indicator 1 0 + ofReal (1 - l) * {x | Fine u b (σ + drop x)}.indicator 1 0
    by_cases h : Fine u b σ <;> simp [*]
  | succ n ih =>
    --> ih : ∀ (σ : Mk), (cpow (thin l M) n) {x | Fine u b (σ + x)} ≤ ofReal l * (cpow M n) {x | Fine u b (σ + x)} + ofReal (1 - l) * (cpow M n) {x | Fine u b (σ + drop x)}
    --> ⊢ (cpow (thin l M) (n + 1)) {x | Fine u b (σ + x)} ≤ ofReal l * (cpow M (n + 1)) {x | Fine u b (σ + x)} + ofReal (1 - l) * (cpow M (n + 1)) {x | Fine u b (σ + drop x)}
    simp only [cpow]
    --> ⊢ (thin l M ∗ cpow (thin l M) n) {x | Fine u b (σ + x)} ≤ ofReal l * (M ∗ cpow M n) {x | Fine u b (σ + x)} + ofReal (1 - l) * (M ∗ cpow M n) {x | Fine u b (σ + drop x)}
    rw [conv_apply _ _ ms, conv_apply _ _ ms, conv_apply _ _ ms, lintegral_add_measure, lintegral_smul_measure,
      lintegral_smul_measure, lintegral_map (measurable_shift _ ms) measurable_drop]
    --> ⊢ ofReal l • ∫⁻ (a : Mk), (cpow (thin l M) n) {y | a + y ∈ {x | Fine u b (σ + x)}} ∂M + ofReal (1 - l) • ∫⁻ (a : Mk), (cpow (thin l M) n) {y | drop a + y ∈ {x | Fine u b (σ + x)}} ∂M ≤ ofReal l * ∫⁻ (x : Mk), (cpow M n) {y | x + y ∈ {x | Fine u b (σ + x)}} ∂M + ofReal (1 - l) * ∫⁻ (x : Mk), (cpow M n) {y | x + y ∈ {x | Fine u b (σ + drop x)}} ∂M
    simp only [smul_eq_mul, ← lintegral_const_mul' _ _ ENNReal.ofReal_ne_top]
    --> ⊢ ∫⁻ (a : Mk), ofReal l * … ∂M + ∫⁻ (a : Mk), ofReal (1 - l) * … ∂M ≤ ∫⁻ (a : Mk), ofReal l * (cpow M n) {y | a + y ∈ {x | Fine u b (σ + x)}} ∂M + ∫⁻ (a : Mk), ofReal (1 - l) * (cpow M n) {y | a + y ∈ {x | Fine u b (σ + drop x)}} ∂M
    rw [← lintegral_add_left ((measurable_shift _ ms).const_mul _),
      ← lintegral_add_left ((measurable_shift _ ms).const_mul _)]
    --> ⊢ ∫⁻ (a : Mk), … + … ∂M ≤ ∫⁻ (a : Mk), … + … ∂M
    refine lintegral_mono fun y => ?_
    --> y : Mk
    --> ⊢ ofReal l * (cpow (thin l M) n) {y_1 | y + y_1 ∈ {x | Fine u b (σ + x)}} + ofReal (1 - l) * (cpow (thin l M) n) {y_1 | drop y + y_1 ∈ {x | Fine u b (σ + x)}} ≤ ofReal l * (cpow M n) {y_1 | y + y_1 ∈ {x | Fine u b (σ + x)}} + ofReal (1 - l) * (cpow M n) {y_1 | y + y_1 ∈ {x | Fine u b (σ + drop x)}}
    have h2 (x) : drop (y + x) = drop y + drop x := by ext <;> simp [drop, x.ok, y.ok, add_nonneg]
    simp only [mem_ofPred_eq, h2, ← add_assoc]
    --> ⊢ ofReal l * (cpow (thin l M) n) {y_1 | Fine u b (σ + y + y_1)} + ofReal (1 - l) * (cpow (thin l M) n) {y_1 | Fine u b (σ + drop y + y_1)} ≤ ofReal l * (cpow M n) {y_1 | Fine u b (σ + y + y_1)} + ofReal (1 - l) * (cpow M n) {y_1 | Fine u b (σ + drop y + drop y_1)}
    grw [ih, ih]
    --> ⊢ ofReal l * (ofReal l * (cpow M n) {x | Fine u b (σ + y + x)} + ofReal (1 - l) * (cpow M n) {x | Fine u b (σ + y + drop x)}) + ofReal (1 - l) * (ofReal l * (cpow M n) {x | Fine u b (σ + drop y + x)} + ofReal (1 - l) * (cpow M n) {x | Fine u b (σ + drop y + drop x)}) ≤ …
    have key {a a' A B C D : ℝ≥0∞} (h1 : a + a' = 1) (h : B + C ≤ D + A) :
        a * (a * A + a' * B) + a' * (a * C + a' * D) ≤ a * A + a' * D := calc
      _ = a * a * A + a * a' * (B + C) + a' * a' * D := by ring
      _ ≤ (a + a') * (a * A + a' * D) := by grw [h]; /-> ⊢ a * a * A + a * a' * (D + A) + a' * a' * D ≤ (a + a') * (a * A + a' * D) -/ exact le_of_eq (by ring)
      _ = _ := by simp [h1]
    refine key h1 ?_
    --> ⊢ … + … ≤ … + (cpow M n) {x | Fine u b (σ + y + x)}
    rw [← measure_union_add_inter _ ms]
    --> ⊢ (cpow M n) ({x | Fine u b (σ + y + drop x)} ∪ {x | Fine u b (σ + drop y + x)}) + (cpow M n) ({x | Fine u b (σ + y + drop x)} ∩ {x | Fine u b (σ + drop y + x)}) ≤ …
    clear * -
    gcongr ?_ + ?_ <;> refine measure_mono fun x => ?_ <;>
      simp [Fine, Late, drop, x.ok, y.ok, σ.ok, add_max] <;> grind

lemma Below.fine (h : Below l M M') (hl : l ∈ Icc 0 1) (u b : ℝ) : (cp M').real {σ | Fine u b σ} ≤
    l * (cp M).real {σ | Fine u b σ} + (1 - l) * (cp M).real {σ | σ.g ≤ u} := by
  have hd (u b σ) : Fine u b (drop σ) ↔ σ.g ≤ u := by simp [Fine, Late, drop, σ.ok]
  have h1 := cp_hybrid (thin l M) M' (S := {σ | Fine u b σ}) ms (by simp only [Fine, Late]; grind) 0
    (fun σ hσ => by
      --> σ : Mk;  hσ : σ ∈ {σ | Fine u b σ}
      --> ⊢ (thin l M).real {x | σ + x ∈ {σ | Fine u b σ}}ᶜ ≤ M'.real {x | σ + x ∈ {σ | Fine u b σ}}ᶜ + 0
      obtain ⟨v, hv, h2⟩ : ∃ v, 0 ≤ v ∧ ∀ x, Fine u b (σ + x) ↔ Fine v (b - σ.g) x := by
        simp only [Fine, Late, mem_ofPred_eq] at hσ ⊢
        --> hσ : σ.g ≤ u ∧ (σ.d ≤ 0 ∨ σ.g + σ.d ≤ 61 + b)
        --> ⊢ ∃ v, 0 ≤ v ∧ ∀ (x : Mk), (σ + x).g ≤ u ∧ ((σ + x).d ≤ 0 ∨ (σ + x).g + (σ + x).d ≤ 61 + b) ↔ x.g ≤ v ∧ (x.d ≤ 0 ∨ x.g + x.d ≤ 61 + (b - σ.g))
        by_cases h : σ.d ≤ 0
        --> h : σ.d ≤ 0
        · exact ⟨u - σ.g, by grind, by grind⟩
        --> h : ¬σ.d ≤ 0
        · exact ⟨min u (61 + b - σ.d) - σ.g, by grind, by grind⟩
      simp only [mem_ofPred_eq, h2, compl_setOf]
      --> ⊢ (thin l M).real {a | ¬Fine v (b - σ.g) a} ≤ M'.real {a | ¬Fine v (b - σ.g) a} + 0
      rw [measureReal_add_apply, measureReal_ennreal_smul_apply, measureReal_ennreal_smul_apply, pr_map]
      --> ⊢ (ofReal l).toReal * M.real {a | ¬Fine v (b - σ.g) a} + (ofReal (1 - l)).toReal * M.real {x | ¬Fine v (b - σ.g) (drop x)} ≤ …
      simpa [hl.1, hl.2, hd] using h v (b - σ.g) hv) 0
  --> h1 : (cp M').real {x | 0 + x ∈ {σ | Fine u b σ}} ≤ Real.exp 0 * (cp (thin l M)).real {x | 0 + x ∈ {σ | Fine u b σ}}
  simp only [zero_add, Real.exp_zero, one_mul, mem_ofPred_eq] at h1
  --> h1 : (cp M').real {σ | Fine u b σ} ≤ (cp (thin l M)).real {σ | Fine u b σ}
  refine h1.trans ((ENNReal.toReal_le_add (b := ofReal l * cp M {σ | Fine u b σ})
    (c := ofReal (1 - l) * cp M {σ | σ.g ≤ u}) ?_ (by finiteness) (by finiteness)).trans
    (by simp [hl.1, hl.2, Measure.real]))
  --> ⊢ (cp (thin l M)) {σ | Fine u b σ} ≤ ofReal l * (cp M) {σ | Fine u b σ} + ofReal (1 - l) * (cp M) {σ | σ.g ≤ u}
  simp only [cp, Measure.smul_apply, cexp_apply, smul_eq_mul, ← ENNReal.tsum_mul_left, ← ENNReal.tsum_add]
  --> ⊢ ∑' (i : ℕ), ofReal (Real.exp (-(thin l M).real univ)) * (ifac i * (cpow (thin l M) i) {σ | Fine u b σ}) ≤ ∑' (a : ℕ), (ofReal l * (ofReal (Real.exp (-M.real univ)) * (ifac a * (cpow M a) {σ | Fine u b σ})) + ofReal (1 - l) * (ofReal (Real.exp (-M.real univ)) * (ifac a * (cpow M a) {σ | σ.g ≤ u})))
  refine ENNReal.tsum_le_tsum fun n => ?_
  --> n : ℕ
  --> ⊢ … * (ifac n * (cpow (thin l M) n) {σ | Fine u b σ}) ≤ ofReal l * (ofReal (Real.exp (-M.real univ)) * (ifac n * (cpow M n) {σ | Fine u b σ})) + ofReal (1 - l) * (ofReal (Real.exp (-M.real univ)) * (ifac n * (cpow M n) {σ | σ.g ≤ u}))
  have := cpow_thin (M := M) (u := u) (b := b) hl n 0
  --> this : (cpow (thin l M) n) {x | Fine u b (0 + x)} ≤ ofReal l * (cpow M n) {x | Fine u b (0 + x)} + ofReal (1 - l) * (cpow M n) {x | Fine u b (0 + drop x)}
  simp only [zero_add, hd] at this
  --> this : (cpow (thin l M) n) {x | Fine u b x} ≤ ofReal l * (cpow M n) {x | Fine u b x} + ofReal (1 - l) * (cpow M n) {x | x.g ≤ u}
  have h2 : (thin l M).real univ = M.real univ := by
    rw [measureReal_add_apply]
    --> ⊢ (ofReal l • M).real univ + (ofReal (1 - l) • Measure.map drop M).real univ = M.real univ
    simp [hl.1, hl.2, map_measureReal_apply measurable_drop]; /-> ⊢ l * M.real univ + (1 - l) * M.real univ = M.real univ -/ ring
  grw [this, h2]
  --> ⊢ ofReal (Real.exp (-M.real univ)) * (ifac n * (ofReal l * (cpow M n) {x | Fine u b x} + ofReal (1 - l) * (cpow M n) {x | x.g ≤ u})) ≤ …
  exact le_of_eq (by ring)

lemma Below.late (h : Below l M M') (hl : l ∈ Icc 0 1) (b : ℝ) :
    (cp M').real {σ | Late b σ} ≤ l * (cp M).real {σ | Late b σ} + (1 - l) := by
  have h1 : {σ | Late b σ} = ⋃ u, {σ | Fine u b σ} := by ext σ; /-> σ : Mk  ⊢ σ ∈ {σ | Late b σ} ↔ σ ∈ ⋃ u, {σ | Fine u b σ} -/ simpa [Fine] using fun _ => ⟨_, le_rfl⟩
  nth_rw 1 [h1]
  --> ⊢ (cp M').real (⋃ u, {σ | Fine u b σ}) ≤ l * (cp M).real {σ | Late b σ} + (1 - l)
  refine le_of_tendsto' ((ENNReal.tendsto_toReal (by finiteness)).comp
    (tendsto_measure_iUnion_atTop fun u v huv σ h => ⟨h.1.trans huv, h.2⟩)) fun u => (h.fine hl u b).trans ?_
  --> u : ℝ  ⊢ l * (cp M).real {σ | Fine u b σ} + (1 - l) * (cp M).real {σ | σ.g ≤ u} ≤ …
  exact add_le_add (mul_le_mul_of_nonneg_left (pr_mono fun _ h => h.2) hl.1)
    (mul_le_of_le_one_right (sub_nonneg.2 hl.2) measureReal_le_one)

section
variable {α : Type} [MeasurableSpace α] (o : Obs α) (P : Measure α) [IsFiniteMeasure P] (hu : 0 ≤ u)
include hu

lemma Obs.law_fine : (o.law P).real {σ | ¬Fine u b σ} =
    ∫ w in 0..60, P.real {x | u + w < o.X x ∨ max b 0 + w < o.A x} := by
  rw [layer (by simp) (f := fun x => max (o.X x - u) (o.A x - max b 0)) (by grind) (by grind)]
  --> ⊢ (o.law P).real {σ | ¬Fine u b σ} = ∫ (x : α), max (max (o.X x - u) (o.A x - max b 0) - 0) 0 ∂P
  refine o.law_real P _ (by grind) fun x w hw => ?_
  --> x : α;  w : ℝ;  hw : w ∈ Ioc 0 60
  --> ⊢ (w < max (o.X x - u) (o.A x - max b 0) - 0 → ¬Fine u b (o.mark (w, x))) ∧ (¬Fine u b (o.mark (w, x)) → w ≤ max (o.X x - u) (o.A x - max b 0) - 0)
  simp only [Fine, Late, Obs.mark, mk2_g, mk2_d, max_eq_left hw.1.le]
  --> ⊢ (… → ¬(max (o.X x - w) 0 ≤ u ∧ (max (if w ≤ o.A x then 61 + o.A x - max (o.X x) w else 0) 0 ≤ 0 ∨ max (o.X x - w) 0 + max (if w ≤ o.A x then 61 + o.A x - max (o.X x) w else 0) 0 ≤ 61 + b))) ∧ (¬(max (o.X x - w) 0 ≤ u ∧ (max (if w ≤ o.A x then 61 + o.A x - max (o.X x) w else 0) 0 ≤ 0 ∨ max (o.X x - w) 0 + max (if w ≤ o.A x then 61 + o.A x - max (o.X x) w else 0) 0 ≤ 61 + b)) → …)
  grind (splits := 20)

lemma Obs.int_X {a : ℝ} (ha : a ≤ 60) :
    ∫ w in a..60, P.real {x | u + w < o.X x} = ∫ x, max (o.X x - (u + a)) 0 ∂P := by
  rw [layer ha (f := fun x => o.X x - u) (by grind) (by grind)]
  --> ⊢ ∫ (x : α), max (o.X x - u - a) 0 ∂P = ∫ (x : α), max (o.X x - (u + a)) 0 ∂P
  simp only [sub_sub]

lemma Obs.law_g : (o.law P).real {σ | u < σ.g} = ∫ w in 0..60, P.real {x | u + w < o.X x} := by
  rw [o.int_X P hu (by simp)]
  --> ⊢ (o.law P).real {σ | u < σ.g} = ∫ (x : α), max (o.X x - (u + 0)) 0 ∂P
  exact o.law_real P _ (by grind) (by simp only [Obs.mark_g]; /-> ⊢ ∀ (x : α), ∀ w ∈ Ioc 0 60, (w < o.X x - (u + 0) → u < max (o.X x - w) 0) ∧ (u < max (o.X x - w) 0 → w ≤ o.X x - (u + 0)) -/ grind)

end

@[simps] def oHi (ht : t ∈ Ico 0 60) : Obs Ω := { X := xhi, A := ahi t, le := by grind [aT] }
@[simps] def oT (ht : t ∈ Ico 0 60) : Obs Msg := { X := Msg.x, A := aT t, le := by grind [aT] }

lemma xhi_le (ht : t ∈ Ico 0 60) (hu : 0 ≤ u) (ξ : Ω) (h : ξ.1 = 0 ∧ ((oHi ht).tot ξ.2).g ≤ u ∨ ξ.1 = 2) :
    xhi ξ ≤ u := by
  obtain ⟨a, ha, h1⟩ := (xhi_spec ξ).1
  --> a : Msg;  ha : a ∈ MM ξ;  h1 : a.x = xhi ξ
  obtain ⟨m, hm, rfl⟩ := mem_MM.1 ha
  --> m : Fin (deg ξ.2) → Msg;  hm : ∀ (i : Fin (deg ξ.2)), m i ∈ MM (kid ξ.2 ↑i).2
  --> ha : node ξ.1 (fun i => (kid ξ.2 ↑i).1) m ∈ MM ξ
  --> h1 : (node ξ.1 (fun i => (kid ξ.2 ↑i).1) m).x = xhi ξ
  rw [← h1, node_x]
  --> ⊢ min ((init ξ.1).x + ∑ i, gOf (kid ξ.2 ↑i).1 (m i)) (node ξ.1 (fun i => (kid ξ.2 ↑i).1) m).z ≤ u
  rcases h with h | h
  --> h : ξ.1 = 0 ∧ ((oHi ht).tot ξ.2).g ≤ u
  · grw [le_tot (o := oHi ht) fun i => (xhi_spec _).2 _ (hm i)]
    --> ⊢ min ((init ξ.1).x + ((oHi ht).tot ξ.2).g) (node ξ.1 (fun i => (kid ξ.2 ↑i).1) m).z ≤ u
    simp [h]
  --> h : ξ.1 = 2
  · exact min_le_of_right_le (not_lt.1 (by simp only [lt_node_z, h, init_z, if_true, hu.not_gt, false_and, not_false_iff]))

lemma ahi_le (ht : t ∈ Ico 0 60) (hb : 0 ≤ b) (ξ : Ω)
    (h : ξ.1 = 0 ∧ Late b ((oHi ht).tot ξ.2) ∨ ξ.1 = 1 ∧ Late (-61) ((oHi ht).tot ξ.2)) : ahi t ξ ≤ b := by
  obtain ⟨a, ha, h1⟩ := (ahi_spec t ξ).1
  --> a : Msg;  ha : a ∈ MM ξ;  h1 : aT t a = ahi t ξ
  rw [← h1, aT]
  --> ⊢ (if a.z ≤ t then t - a.z + a.x else -1) ≤ b
  split_ifs with h2
  swap; /-> h2 : ¬a.z ≤ t  ⊢ -1 ≤ b -/ linarith
  --> h2 : a.z ≤ t  ⊢ t - a.z + a.x ≤ b
  have h3 := mt (all_z (o := oHi ht) (ξ := ξ) rfl ht).2 fun h => h2.not_gt (h a ha)
  --> h3 : ¬(ξ.1 ≠ 2 ∧ ((oHi ht).tot ξ.2).d ≤ 0)
  obtain ⟨h4, h5⟩ : ξ.1 = 0 ∧ ((oHi ht).tot ξ.2).g + ((oHi ht).tot ξ.2).d ≤ 61 + b := by
    clear * - h h3; grind [Late]
  obtain ⟨m, hm, h6⟩ := mem_MM.1 ha
  --> m : Fin (deg ξ.2) → Msg;  hm : ∀ (i : Fin (deg ξ.2)), m i ∈ MM (kid ξ.2 ↑i).2
  --> h6 : node ξ.1 (fun i => (kid ξ.2 ↑i).1) m = a
  have h7 := mt (lt_node_z (t := a.z)).2 (congrArg Msg.z h6).not_gt
  --> h7 : ¬(a.z < (init ξ.1).z ∧ ∀ (i : Fin (deg ξ.2)), a.z < zOf (kid ξ.2 ↑i).1 (m i))
  push Not at h7
  --> h7 : a.z < (init ξ.1).z → ∃ i, zOf (kid ξ.2 ↑i).1 (m i) ≤ a.z
  obtain ⟨j, hj⟩ := h7 (by simpa [h4] using h2.trans_lt ht.2)
  --> j : Fin (deg ξ.2);  hj : zOf (kid ξ.2 ↑j).1 (m j) ≤ a.z
  have h8 : ∑ i ∈ {j}ᶜ, gOf (kid ξ.2 i.1).1 (m i) ≤ (∑ i ∈ {j}ᶜ, (oHi ht).mark (kid ξ.2 i.1)).g := by
    simp only [sum_g, Obs.mark_g, gOf]
    --> ⊢ ∑ i ∈ {j}ᶜ, max ((m i).x - (kid ξ.2 ↑i).1) 0 ≤ ∑ i ∈ {j}ᶜ, max ((oHi ht).X (kid ξ.2 ↑i).2 - (kid ξ.2 ↑i).1) 0
    gcongr with i; /-> i : Fin (deg ξ.2);  a✝ : i ∈ {j}ᶜ  ⊢ (m i).x ≤ (oHi ht).X (kid ξ.2 ↑i).2 -/ exact (xhi_spec _).2 _ (hm i)
  have h9 := (ahi_spec t _).2 _ (hm j)
  --> h9 : aT t (m j) ≤ ahi t (kid ξ.2 ↑j).2
  grw [Obs.tot, Fintype.sum_eq_add_sum_compl j, add_g, add_d, ← le_max_left, ← h8, Obs.mark, mk2_g, mk2_d,
    ← le_max_left (ite _ _ _), oHi_A] at h5
  --> h5 : (max ((oHi ht).X (kid ξ.2 ↑j).2 - (kid ξ.2 ↑j).1) 0 + ∑ i ∈ {j}ᶜ, gOf (kid ξ.2 ↑i).1 (m i) + if max (kid ξ.2 ↑j).1 0 ≤ ahi t (kid ξ.2 ↑j).2 then 61 + ahi t (kid ξ.2 ↑j).2 - max ((oHi ht).X (kid ξ.2 ↑j).2) (kid ξ.2 ↑j).1 else 0) ≤ 61 + b
  grw [← hj, ← h6, node_x, min_le_left, Fintype.sum_eq_add_sum_compl j, h4, init_x, if_neg (by simp)]
  --> ⊢ t - zOf (kid ξ.2 ↑j).1 (m j) + (0 + (gOf (kid ξ.2 ↑j).1 (m j) + ∑ i ∈ {j}ᶜ, gOf (kid ξ.2 ↑i).1 (m i))) ≤ b
  replace hj := hj.trans h2
  --> hj : zOf (kid ξ.2 ↑j).1 (m j) ≤ t
  clear * - h5 h9 hj
  generalize ahi t _ = A, (oHi ht).X _ = X at h5 h9
  --> A X : ℝ
  --> h5 : (max (X - (kid ξ.2 ↑j).1) 0 + … + if max (kid ξ.2 ↑j).1 0 ≤ A then 61 + A - max X (kid ξ.2 ↑j).1 else 0) ≤ 61 + b
  --> h9 : aT t (m j) ≤ A
  grind (splits := 20) [aT, zOf, gOf]

lemma Below.vertex (ht : t ∈ Ico 0 60) (h : Below l ((oHi ht).law PP) M') (hl : l ∈ Icc 0 1) (hb : 0 ≤ b) :
    (l + (1 - l) * eps) * PP.real {ξ | b < ahi t ξ} ≤
      1 - (VV M').real {x | x.1 = 0 ∧ Late b x.2 ∨ x.1 = 1 ∧ Late (-61) x.2} ∧
    ∀ u, 0 ≤ u → (l + (1 - l) * eps) * PP.real {ξ | u < xhi ξ ∨ b < ahi t ξ} +
      (1 - (l + (1 - l) * eps)) * PP.real {ξ | u < xhi ξ} ≤ 1 - (VV M').real {x | x.1 = 0 ∧ Fine u b x.2} := by
  have k (p : Fin 3 × Mk → Prop) (q : Ω → Prop) (hp : Measurable p) (hq : Measurable q)
      (h : ∀ ξ : Ω, p (ξ.1, (oHi ht).tot ξ.2) → ¬q ξ) :
      (VV ((oHi ht).law PP)).real {x | p x} ≤ 1 - PP.real {ξ | q ξ} := by
    rw [Obs.law_tot _ hp, ← pr_not (fun _ => Iff.rfl) hq]
    --> ⊢ PP.real {ξ | p (ξ.1, (oHi ht).tot ξ.2)} ≤ PP.real {x | ¬q x}
    exact pr_mono h
  have h0 := hl.1
  --> h0 : 0 ≤ l
  have h1 := sub_nonneg.2 hl.2
  --> h1 : 0 ≤ 1 - l
  have h2 (S) := mul_le_of_le_one_right (mul_nonneg h1 eps_pos.le) (measureReal_le_one (μ := PP) (s := S))
  --> h2 : ∀ (S : Set Ω), (1 - l) * eps * PP.real S ≤ (1 - l) * eps
  have h3 := eps_lt.le
  --> h3 : 0 ≤ 1 - eps
  refine ⟨?_, fun u hu => ?_⟩
  --> ⊢ (l + (1 - l) * eps) * PP.real {ξ | b < ahi t ξ} ≤ 1 - (VV M').real {x | x.1 = 0 ∧ Late b x.2 ∨ x.1 = 1 ∧ Late (-61) x.2}
  · have k1 := k (fun x => x.1 = 0 ∧ Late b x.2 ∨ x.1 = 1 ∧ Late (-61) x.2) (b < ahi t ·) (by fun_prop)
      (by fun_prop) fun ξ h => (ahi_le ht hb ξ h).not_gt
    --> k1 : (VV ((oHi ht).law PP)).real {x | x.1 = 0 ∧ Late b x.2 ∨ x.1 = 1 ∧ Late (-61) x.2} ≤ 1 - PP.real {ξ | b < ahi t ξ}
    rw [tyLaw_prod_real (cp _)] at k1 ⊢
    --> k1 : (1 - eps) * (0.75 * (cp ((oHi ht).law PP)).real {x | (0, x) ∈ …} + 0.25 * (cp ((oHi ht).law PP)).real {x | (1, x) ∈ {x | x.1 = 0 ∧ Late b x.2 ∨ x.1 = 1 ∧ Late (-61) x.2}}) + eps * (cp ((oHi ht).law PP)).real {x | (2, x) ∈ {x | x.1 = 0 ∧ Late b x.2 ∨ x.1 = 1 ∧ Late (-61) x.2}} ≤ 1 - PP.real {ξ | b < ahi t ξ}
    --> ⊢ … ≤ 1 - ((1 - eps) * (0.75 * (cp M').real {x | (0, x) ∈ …} + 0.25 * (cp M').real {x | (1, x) ∈ {x | x.1 = 0 ∧ Late b x.2 ∨ x.1 = 1 ∧ Late (-61) x.2}}) + eps * (cp M').real {x | (2, x) ∈ {x | x.1 = 0 ∧ Late b x.2 ∨ x.1 = 1 ∧ Late (-61) x.2}})
    simp at k1 ⊢
    --> k1 : (1 - eps) * (0.75 * (cp ((oHi ht).law PP)).real {x | Late b x} + 0.25 * (cp ((oHi ht).law PP)).real {x | Late (-61) x}) ≤ 1 - PP.real {ξ | b < ahi t ξ}
    --> ⊢ … ≤ 1 - (1 - eps) * (0.75 * (cp M').real {x | Late b x} + 0.25 * (cp M').real {x | Late (-61) x})
    linear_combination l * k1 + h2 {ξ | b < ahi t ξ} + (1 - eps) * (0.75 * h.late hl b + 0.25 * h.late hl (-61))
  --> u : ℝ;  hu : 0 ≤ u
  · have k1 := k (fun x => x.1 = 0 ∧ Fine u b x.2) (fun ξ => u < xhi ξ ∨ b < ahi t ξ) (by fun_prop)
      (by fun_prop) fun ξ h => not_or.2 ⟨(xhi_le ht hu ξ (.inl ⟨h.1, h.2.1⟩)).not_gt,
        (ahi_le ht hb ξ (.inl ⟨h.1, h.2.2⟩)).not_gt⟩
    --> k1 : (VV ((oHi ht).law PP)).real {x | x.1 = 0 ∧ Fine u b x.2} ≤ 1 - PP.real {ξ | u < xhi ξ ∨ b < ahi t ξ}
    have k2 := k (fun x => x.1 = 0 ∧ x.2.g ≤ u ∨ x.1 = 2) (u < xhi ·) (by fun_prop)
      (by fun_prop) fun ξ h => (xhi_le ht hu ξ h).not_gt
    --> k2 : (VV ((oHi ht).law PP)).real {x | x.1 = 0 ∧ x.2.g ≤ u ∨ x.1 = 2} ≤ 1 - PP.real {ξ | u < xhi ξ}
    rw [tyLaw_prod_real (cp _)] at k1 k2 ⊢
    --> k1 : (1 - eps) * (0.75 * (cp ((oHi ht).law PP)).real {x | (0, x) ∈ {x | x.1 = 0 ∧ Fine u b x.2}} + 0.25 * (cp ((oHi ht).law PP)).real {x | (1, x) ∈ {x | x.1 = 0 ∧ Fine u b x.2}}) + eps * (cp ((oHi ht).law PP)).real {x | (2, x) ∈ {x | x.1 = 0 ∧ Fine u b x.2}} ≤ …
    --> k2 : (1 - eps) * (0.75 * (cp ((oHi ht).law PP)).real {x | (0, x) ∈ {x | x.1 = 0 ∧ x.2.g ≤ u ∨ x.1 = 2}} + 0.25 * (cp ((oHi ht).law PP)).real {x | (1, x) ∈ {x | x.1 = 0 ∧ x.2.g ≤ u ∨ x.1 = 2}}) + eps * (cp ((oHi ht).law PP)).real {x | (2, x) ∈ {x | x.1 = 0 ∧ x.2.g ≤ u ∨ x.1 = 2}} ≤ 1 - PP.real {ξ | u < xhi ξ}
    --> ⊢ … ≤ 1 - ((1 - eps) * (0.75 * (cp M').real {x | (0, x) ∈ {x | x.1 = 0 ∧ Fine u b x.2}} + 0.25 * (cp M').real {x | (1, x) ∈ {x | x.1 = 0 ∧ Fine u b x.2}}) + eps * (cp M').real {x | (2, x) ∈ {x | x.1 = 0 ∧ Fine u b x.2}})
    simp at k1 k2 ⊢
    --> k1 : (1 - eps) * (0.75 * (cp ((oHi ht).law PP)).real {x | Fine u b x}) ≤ 1 - PP.real {ξ | u < xhi ξ ∨ b < ahi t ξ}
    --> k2 : (1 - eps) * (0.75 * (cp ((oHi ht).law PP)).real {x | x.g ≤ u}) + eps ≤ 1 - PP.real {ξ | u < xhi ξ}
    --> ⊢ … ≤ 1 - (1 - eps) * (0.75 * (cp M').real {x | Fine u b x})
    linear_combination l * k1 + (1 - l) * k2 + h2 {ξ | u < xhi ξ ∨ b < ahi t ξ} + (1 - eps) * (0.75 * h.fine hl u b)
      + mul_nonneg (mul_nonneg h1 eps_pos.le) (measureReal_nonneg (μ := PP) (s := {ξ | u < xhi ξ}))

theorem compare (ht : t ∈ Ico 0 60) (μ : Measure Msg) [IsProbabilityMeasure μ] {η : ℝ → ℝ}
    (hM : ∀ u b, ((oT ht).law μ).real {σ | ¬Fine u b σ} + η u ≤ M'.real {σ | ¬Fine u b σ})
    (hn : ∀ u c, 0 ≤ u → u ≤ c → ∫ ξ, max (xhi ξ - c) 0 ∂PP ≤ ∫ m, max (m.x - c) 0 ∂μ + η u)
    (ha : ∀ u < t, ∀ b ∈ Ico 0 t, μ.real {m | m.x ≤ u ∧ aT t m ≤ b} ≤ (VV M').real {x | x.1 = 0 ∧ Fine u b x.2})
    (hb : ∀ b ∈ Ico 0 t, μ.real {m | aT t m ≤ b} ≤
      (VV M').real {x | x.1 = 0 ∧ Late b x.2 ∨ x.1 = 1 ∧ Late (-61) x.2}) :
    pOf M' ≤ PP.real {ξ | ∀ m ∈ MM ξ, t < m.z} := by
  replace hn {u a} (hu : 0 ≤ u) (ha : a ∈ Icc 0 60) : ∫ w in a..60, PP.real {ξ | u + w < (oHi ht).X ξ} ≤
      (∫ w in a..60, μ.real {m | u + w < (oT ht).X m}) + η u := by
    simp only [Obs.int_X _ _ hu ha.2]
    --> ⊢ ∫ (x : Ω), max ((oHi ht).X x - (u + a)) 0 ∂PP ≤ ∫ (x : Msg), max ((oT ht).X x - (u + a)) 0 ∂μ + η u
    exact hn _ _ hu (by linarith [ha.1])
  obtain ⟨l, ⟨hl, h⟩, hm⟩ := (isCompact_Icc.inter_right (t := {l | Below l ((oHi ht).law PP) M'})
    (isClosed_all fun u => isClosed_all fun b => isClosed_imp isOpen_const
      (isClosed_le (by fun_prop) (by fun_prop)))).exists_isGreatest ⟨0, ⟨le_rfl, zero_le_one⟩, fun u b hu => by
    --> u b : ℝ;  hu : 0 ≤ u
    --> ⊢ 0 * ((oHi ht).law PP).real {σ | ¬Fine u b σ} + (1 - 0) * ((oHi ht).law PP).real {σ | u < σ.g} ≤ M'.real {σ | ¬Fine u b σ}
    grw [zero_mul, zero_add, sub_zero, one_mul, Obs.law_g _ _ hu, hn hu (by simp), ← Obs.law_g _ _ hu, ← hM]
    --> ⊢ ((oT ht).law μ).real {σ | u < σ.g} + η u ≤ ((oT ht).law μ).real {σ | ¬Fine u b σ} + η u
    exact add_le_add_left (pr_mono fun σ h h' => h.not_ge h'.1) _⟩
  --> l : ℝ;  hm : l ∈ upperBounds (Icc 0 1 ∩ {l | Below l ((oHi ht).law PP) M'});  hl : l ∈ Icc 0 1
  --> h : l ∈ {l | Below l ((oHi ht).law PP) M'}
  suffices l + (1 - l) * eps ≤ l by
    --> this : l + (1 - l) * eps ≤ l
    obtain rfl : l = 1 := by nlinarith [eps_pos, hl.2]
    have h1 (σ) : Late (-61) σ ↔ σ.d ≤ 0 := by clear * -; grind [Late]
    rw [pr_congr fun _ => all_z (o := oHi ht) rfl ht, Obs.pr_d, ← cp_d, ← cp_d]
    --> ⊢ (1 - eps) * (cp M').real {σ | σ.d ≤ 0} ≤ (1 - eps) * (cp ((oHi ht).law PP)).real {σ | σ.d ≤ 0}
    exact mul_le_mul_of_nonneg_left (by simpa [h1] using Below.late h hl (-61)) eps_lt.le
  have hv {b} (hb : 0 ≤ b) := Below.vertex ht h hl hb
  --> hv : ∀ {b : ℝ}, 0 ≤ b → (l + (1 - l) * eps) * PP.real {ξ | b < ahi t ξ} ≤ 1 - (VV M').real {x | x.1 = 0 ∧ Late b x.2 ∨ x.1 = 1 ∧ Late (-61) x.2} ∧ ∀ (u : ℝ), 0 ≤ u → (l + (1 - l) * eps) * PP.real {ξ | u < xhi ξ ∨ b < ahi t ξ} + (1 - (l + (1 - l) * eps)) * PP.real {ξ | u < xhi ξ} ≤ 1 - (VV M').real {x | x.1 = 0 ∧ Fine u b x.2}
  replace hl : l + (1 - l) * eps ∈ Icc 0 1 := by constructor <;> nlinarith [eps_pos, eps_lt, hl.1, hl.2]
  generalize l + (1 - l) * eps = k at hv hl ⊢
  --> k : ℝ
  --> hv : ∀ {b : ℝ}, 0 ≤ b → k * PP.real {ξ | b < ahi t ξ} ≤ … ∧ ∀ (u : ℝ), 0 ≤ u → k * … + (1 - k) * PP.real {ξ | u < xhi ξ} ≤ …
  --> hl : k ∈ Icc 0 1  ⊢ k ≤ l
  have h1 {u b} (hu : u ∈ Ico 0 t) (hb : b ∈ Ico 0 t) : k * PP.real {ξ | u < xhi ξ ∨ b < ahi t ξ} +
      (1 - k) * PP.real {ξ | u < xhi ξ} ≤ μ.real {m | u < m.x ∨ b < aT t m} := by
    grw [(hv hb.1).2 u hu.1, ← ha u hu.2 b hb]
    --> ⊢ 1 - μ.real {m | m.x ≤ u ∧ aT t m ≤ b} ≤ μ.real {m | u < m.x ∨ b < aT t m}
    exact (pr_not (by grind only)).ge
  have h2 {u b} (h0 : 0 ≤ b) (h : t ≤ max u b) : k * PP.real {ξ | u < xhi ξ ∨ b < ahi t ξ} +
      μ.real {m | u < m.x} ≤ μ.real {m | u < m.x ∨ b < aT t m} + k * PP.real {ξ | u < xhi ξ} := by
    have := hl.1
    --> this : 0 ≤ k
    grw [pr_or fun _ => id]
    --> ⊢ k * (PP.real {x | u < xhi x} + PP.real {x | b < ahi t x}) + μ.real {m | u < m.x} ≤ …
    rcases lt_or_ge b t with h' | h'
    --> h' : b < t
    · have k1 : μ.real {m | u < m.x ∨ b < aT t m} = μ.real {m | u < m.x} + μ.real {m | b < aT t m} :=
        pr_add (by clear * - h h' h0; /-> ⊢ ∀ (x : Msg), (u < x.x ∨ b < aT t x ↔ u < x.x ∨ b < aT t x) ∧ (u < x.x → ¬b < aT t x) -/ grind [aT])
      have k2 : μ.real {m | b < aT t m} = 1 - μ.real {m | aT t m ≤ b} := pr_not (by simp)
      linarith [(hv h0).1, hb b ⟨h0, h'⟩]
    --> h' : t ≤ b
    · rw [pr_false (p := (b < ahi t ·)) (by clear * - h' h0; grind [aT]), add_zero, add_comm]
      --> ⊢ μ.real {m | u < m.x} + k * PP.real {x | u < xhi x} ≤ …
      exact add_le_add_left (pr_mono fun _ => .inl) _
  refine hm ⟨hl, fun u b hu => le_trans ?_ (hM u b)⟩
  --> u b : ℝ;  hu : 0 ≤ u
  --> ⊢ k * ((oHi ht).law PP).real {σ | ¬Fine u b σ} + (1 - k) * ((oHi ht).law PP).real {σ | u < σ.g} ≤ ((oT ht).law μ).real {σ | ¬Fine u b σ} + η u
  clear hm hM ha hb hv h
  simp only [Obs.law_fine _ _ hu, Obs.law_g _ _ hu, oHi, oT] at hn ⊢
  --> hn : ∀ {u a : ℝ}, 0 ≤ u → a ∈ Icc 0 60 → ∫ (w : ℝ) in a..60, PP.real {ξ | u + w < xhi ξ} ≤ (∫ (w : ℝ) in a..60, μ.real {m | u + w < m.x}) + η u
  --> ⊢ (k * ∫ (w : ℝ) in 0..60, PP.real {x | u + w < xhi x ∨ max b 0 + w < ahi t x}) + (1 - k) * ∫ (w : ℝ) in 0..60, PP.real {x | u + w < xhi x} ≤ (∫ (w : ℝ) in 0..60, μ.real {x | u + w < x.x ∨ max b 0 + w < aT t x}) + η u
  have hb := le_max_right b 0
  --> hb : 0 ≤ max b 0
  generalize max b 0 = b at hb ⊢
  --> hb : 0 ≤ b
  --> ⊢ (k * ∫ (w : ℝ) in 0..60, PP.real {x | u + w < xhi x ∨ b + w < ahi t x}) + … ≤ (∫ (w : ℝ) in 0..60, μ.real {x | u + w < x.x ∨ b + w < aT t x}) + η u
  obtain ⟨a, ha, h3⟩ : ∃ a ∈ Icc (0 : ℝ) 60, a = max (t - max u b) 0 := ⟨_, by clear * - ht hu; grind, rfl⟩
  have i1 {a a'} := (pr_anti PP (p := fun w ξ => u + w < xhi ξ ∨ b + w < ahi t ξ)
    (by grind only)).intervalIntegrable (μ := volume) (a := a) (b := a')
  --> i1 : ∀ {a a' : ℝ}, IntervalIntegrable (fun u_1 => PP.real {x | u + u_1 < xhi x ∨ b + u_1 < ahi t x}) volume a a'
  have i2 {a a'} := (pr_anti PP (p := fun w ξ => u + w < xhi ξ)
    (by grind only)).intervalIntegrable (μ := volume) (a := a) (b := a')
  --> i2 : ∀ {a a' : ℝ}, IntervalIntegrable (fun u_1 => PP.real {x | u + u_1 < xhi x}) volume a a'
  have i3 {a a'} := (pr_anti μ (p := fun w m => u + w < m.x ∨ b + w < aT t m)
    (by grind only)).intervalIntegrable (μ := volume) (a := a) (b := a')
  --> i3 : ∀ {a a' : ℝ}, IntervalIntegrable (fun u_1 => μ.real {x | u + u_1 < x.x ∨ b + u_1 < aT t x}) volume a a'
  have i4 {a a'} := (pr_anti μ (p := fun w m => u + w < m.x)
    (by grind only)).intervalIntegrable (μ := volume) (a := a) (b := a')
  --> i4 : ∀ {a a' : ℝ}, IntervalIntegrable (fun u_1 => μ.real {x | u + u_1 < x.x}) volume a a'
  have k1 := intervalIntegral.integral_mono_on_of_le_Ioo ha.1 ((i1.const_mul k).add (i2.const_mul (1 - k))) i3
    fun w hw => by apply h1 <;> clear * - hu hb hw h3 <;> grind
  --> k1 : ∫ (u_1 : ℝ) in 0..a, k * PP.real {x | u + u_1 < xhi x ∨ b + u_1 < ahi t x} + (1 - k) * PP.real {x | u + u_1 < xhi x} ≤ ∫ (u_1 : ℝ) in 0..a, μ.real {x | u + u_1 < x.x ∨ b + u_1 < aT t x}
  have k2 := intervalIntegral.integral_mono_on ha.2 ((i1.const_mul k).add i4) (i3.add (i2.const_mul k))
    fun w hw => by apply h2 <;> clear * - hu hb hw h3 <;> grind
  --> k2 : ∫ (u_1 : ℝ) in a..60, k * PP.real {x | u + u_1 < xhi x ∨ b + u_1 < ahi t x} + μ.real {x | u + u_1 < x.x} ≤ ∫ (u_1 : ℝ) in a..60, μ.real {x | u + u_1 < x.x ∨ b + u_1 < aT t x} + k * PP.real {x | u + u_1 < xhi x}
  rw [intervalIntegral.integral_add (i1.const_mul _) (i2.const_mul _)] at k1
  --> k1 : (∫ (x : ℝ) in 0..a, k * PP.real {x_1 | u + x < xhi x_1 ∨ b + x < ahi t x_1}) + ∫ (x : ℝ) in 0..a, (1 - k) * PP.real {x_1 | u + x < xhi x_1} ≤ …
  rw [intervalIntegral.integral_add (i1.const_mul _) i4, intervalIntegral.integral_add i3 (i2.const_mul _)] at k2
  --> k2 : (∫ (x : ℝ) in a..60, k * PP.real {x_1 | u + x < xhi x_1 ∨ b + x < ahi t x_1}) + ∫ (x : ℝ) in a..60, μ.real {x_1 | u + x < x_1.x} ≤ (∫ (x : ℝ) in a..60, μ.real {x_1 | u + x < x_1.x ∨ b + x < aT t x_1}) + ∫ (x : ℝ) in a..60, k * PP.real {x_1 | u + x < xhi x_1}
  simp only [intervalIntegral.integral_const_mul] at k1 k2
  --> k1 : (k * ∫ (x : ℝ) in 0..a, …) + (1 - k) * ∫ (x : ℝ) in 0..a, PP.real {x_1 | u + x < xhi x_1} ≤ …
  --> k2 : (k * ∫ (x : ℝ) in a..60, …) + … ≤ … + k * ∫ (x : ℝ) in a..60, PP.real {x_1 | u + x < xhi x_1}
  rw [← intervalIntegral.integral_add_adjacent_intervals (b := a) i1 i1,
    ← intervalIntegral.integral_add_adjacent_intervals (b := a) i2 i2,
    ← intervalIntegral.integral_add_adjacent_intervals (b := a) i3 i3]
  linarith [hn hu ha]

end St

end
end

section -- S.Law


/-! A barrier curve is the distribution function of a genuine law, which is a supersolution. -/
set_option autoImplicit false
noncomputable section
namespace St
open MeasureTheory Set
open ENNReal (ofReal)

def mkMsg (x z : ℝ) : Msg := ⟨(min (max x 0) (min (max z 0) 60), min (max z 0) 60), by grind⟩

lemma mkMsg_z (x z : ℝ) : (mkMsg x z).z = min (max z 0) 60 := rfl
lemma mkMsg_x (x z : ℝ) : (mkMsg x z).x = min (max x 0) (mkMsg x z).z := rfl

@[fun_prop] lemma measurable_mkMsg : Measurable fun x : ℝ × ℝ => mkMsg x.1 x.2 :=
  Measurable.subtype_mk (by fun_prop)

lemma exists_sample (P : Measure ℝ) [IsFiniteMeasure P] (hP : ∀ᵐ s ∂P, s ∈ Icc 0 60) {a : ℝ → ℝ}
    {S : ℝ → ℝ → ℝ} (ha : Continuous a) (hS : Continuous fun x : ℝ × ℝ => S x.1 x.2)
    (h : ∀ s ∈ Icc 0 60, (∀ u ∈ Icc 0 s, S s u ∈ Icc 0 (a s)) ∧ AntitoneOn (S s) (Icc 0 s)) :
    ∃ μ : Measure Msg, IsFiniteMeasure μ ∧ (∀ t, μ.real {m | t < m.z} = ∫ s in Ioi t, a s ∂P) ∧
      ∀ t, ∀ u ∈ Icc 0 t, μ.real {m | t < m.z ∧ u < m.x} = ∫ s in Ioi t, S s u ∂P := by
  obtain ⟨C, hC⟩ := (isCompact_Icc (a := 0) (b := 60)).bddAbove_image ha.continuousOn
  --> C : ℝ;  hC : C ∈ upperBounds (a '' Icc 0 60)
  let X (x : ℝ × ℝ) := leb.real {w | w ≤ x.1 ∧ x.2 < S x.1 w}
  have hS' := hS.measurable
  --> hS' : Measurable fun x => S x.1 x.2
  have hX : Measurable X := (measurable_measure_prodMk_left
    (s := {x : (ℝ × ℝ) × ℝ | x.2 ≤ x.1.1 ∧ x.1.2 < S x.1.1 x.2}) ms).ennreal_toReal
  have h1 {s u v} (hs : s ∈ Icc 0 60) (hu : u ∈ Ico 0 s) : u < X (s, v) ↔ v < S s u := by
    have k {u} (hu : u ∈ Icc 0 60) : leb.real {w | w ≤ u} = u := by
      rw [pr_leb hu.2 (by grind only)]; /-> ⊢ max (u - 0) 0 = u -/ simp [hu.1]
    have hu' := Ico_subset_Icc_self hu
    --> hu' : u ∈ Icc 0 s
    refine ⟨fun h1 => ?_, fun h1 => ?_⟩
    --> h1 : u < X (s, v)  ⊢ v < S s u
    · contrapose! h1
      --> h1 : S s u ≤ v  ⊢ X (s, v) ≤ u
      rw [← k ⟨hu.1, hu'.2.trans hs.2⟩]
      --> ⊢ X (s, v) ≤ leb.real {w | w ≤ u}
      exact pr_mono fun w hw => le_of_not_ge fun h2 =>
        (((h s hs).2 hu' ⟨hu.1.trans h2, hw.1⟩ h2).trans h1).not_gt hw.2
    --> h1 : v < S s u  ⊢ u < X (s, v)
    · obtain ⟨u', h2, h3, h4⟩ := ((eventually_le_nhds hu.2).and
        (((show Continuous (S s) by fun_prop).tendsto u).eventually_const_lt h1)).exists_gt
      --> u' : ℝ;  h2 : u < u';  h3 : u' ≤ s;  h4 : v < S s u'
      refine h2.trans_le ?_
      --> ⊢ u' ≤ X (s, v)
      rw [← k ⟨hu.1.trans h2.le, h3.trans hs.2⟩]
      --> ⊢ leb.real {w | w ≤ u'} ≤ X (s, v)
      simp only [X, measureReal_restrict_apply' measurableSet_Ioc]
      --> ⊢ volume.real ({w | w ≤ u'} ∩ Ioc 0 60) ≤ volume.real ({w | w ≤ s ∧ v < S s w} ∩ Ioc 0 60)
      exact measureReal_mono (fun w ⟨h5, h6⟩ => ⟨⟨le_trans h5 h3, h4.trans_le
        ((h s hs).2 ⟨h6.1.le, le_trans h5 h3⟩ ⟨hu.1.trans h2.le, h3⟩ h5)⟩, h6⟩)
        (measure_inter_ne_top_of_right_ne_top (by simp))
  clear_value X
  let μ := ((P.prod (volume.restrict (Ioc 0 C))).restrict {x | x.2 < a x.1}).map fun x => mkMsg (X x) x.1
  have key {p : Msg → Prop} {t : ℝ} {f : ℝ → ℝ} (hp : Measurable p) (h : ∀ s ∈ Icc 0 60,
      (t < s → f s ∈ Icc 0 (a s)) ∧ ∀ v < a s, p (mkMsg (X (s, v)) s) ↔ t < s ∧ v < f s) :
      μ.real {m | p m} = ∫ s in Ioi t, f s ∂P := by
    rw [pr_map, measureReal_restrict_apply ms, ← setOf_and, pr_prod, ← integral_indicator measurableSet_Ioi]
    --> ⊢ ∫ (x : ℝ), (volume.restrict (Ioc 0 C)).real {y | p (mkMsg (X (x, y)) (x, y).1) ∧ (x, y).2 < a (x, y).1} ∂P = ∫ (x : ℝ), (Ioi t).indicator f x ∂P
    refine integral_congr_ae (hP.mono fun s hs => ?_)
    --> s : ℝ;  hs : s ∈ Icc 0 60  ⊢ (fun x => …) s = (Ioi t).indicator f s
    simp only [fun v => and_congr_left ((h s hs).2 v)]
    --> ⊢ (volume.restrict (Ioc 0 C)).real {y | (t < s ∧ y < f s) ∧ y < a s} = (Ioi t).indicator f s
    by_cases h2 : t < s
    --> h2 : t < s
    · obtain ⟨h3, h4⟩ := (h s hs).1 h2
      --> h3 : 0 ≤ f s;  h4 : f s ≤ a s
      rw [pr_leb (h4.trans (hC ⟨s, hs, rfl⟩)) (by clear * - h2 h4; /-> ⊢ ∀ w ∈ Ioc 0 C, (w < f s → (t < s ∧ w < f s) ∧ w < a s) ∧ ((t < s ∧ w < f s) ∧ w < a s → w ≤ f s) -/ grind)]
      --> ⊢ max (f s - 0) 0 = (Ioi t).indicator f s
      simp [h2, h3]
    --> h2 : ¬t < s
    · simp [h2]
  refine ⟨μ, inferInstance, fun t => key (by fun_prop) fun s hs => ?_, fun t u hu => key (by fun_prop) fun s hs =>
    ⟨fun h2 => (h s hs).1 u ⟨hu.1, hu.2.trans h2.le⟩, fun v => ?_⟩⟩
  --> t s : ℝ;  hs : s ∈ Icc 0 60
  --> ⊢ (t < s → a s ∈ Icc 0 (a s)) ∧ ∀ v < a s, t < (mkMsg (X (s, v)) s).z ↔ t < s ∧ v < a s
  · have := (h s hs).1 0 ⟨le_rfl, hs.1⟩
    --> this : S s 0 ∈ Icc 0 (a s)
    simp +contextual [mkMsg_z, hs.1, hs.2, this.1.trans this.2]
  --> t u : ℝ;  hu : u ∈ Icc 0 t;  s : ℝ;  hs : s ∈ Icc 0 60;  v : ℝ
  --> ⊢ v < a s → (t < (mkMsg (X (s, v)) s).z ∧ u < (mkMsg (X (s, v)) s).x ↔ t < s ∧ v < S s u)
  · have := @h1 s u v hs
    --> this : u ∈ Ico 0 s → (u < X (s, v) ↔ v < S s u)
    rw [mkMsg_x, mkMsg_z]
    --> ⊢ v < a s → (t < min (max s 0) 60 ∧ u < min (max (X (s, v)) 0) (min (max s 0) 60) ↔ t < s ∧ v < S s u)
    clear * - this hs hu
    grind

lemma exists_cdf {f f' : ℝ → ℝ} {T : ℝ} (h : ∀ t ∈ Icc 0 60, HasDerivAt f (f' t) t)
    (h' : ∀ t ∈ Icc 0 60, 0 ≤ f' t) (h0 : 0 ≤ f 0) (hT : f 60 ≤ T) :
    ∃ E : Measure ℝ, IsFiniteMeasure E ∧ E.real univ = T ∧ ∀ t ∈ Ico 0 60, E.real {s | s ≤ t} = f t := by
  have hi {t} (ht : t ∈ Icc 0 60) : IntervalIntegrable f' volume 0 t :=
    intervalIntegral.intervalIntegrable_deriv_of_nonneg
      (HasDerivAt.continuousOn fun s hs => h s (by grind [uIcc])) (by grind) (by grind)
  have := finite_dens (hi (t := 60) (by simp))
  --> this : IsFiniteMeasure (dens f' 60)
  have k {t S} (ht : t ∈ Icc 0 60) (hS : S ∩ Ioc 0 60 = Ioc 0 t) : (dens f' 60).real S = f t - f 0 := by
    rw [dens_real hS ht.1 (hi ht) (by grind),
      intervalIntegral.integral_eq_sub_of_hasDerivAt (fun s hs => h s (by grind [uIcc])) (hi ht)]
  refine ⟨ofReal (f 0) • .dirac 0 + dens f' 60 + ofReal (T - f 60) • .dirac 60, inferInstance, ?_,
    fun t ht => ?_⟩ <;> rw [measureReal_add_apply, measureReal_add_apply]
  --> ⊢ (ofReal (f 0) • Measure.dirac 0).real univ + (dens f' 60).real univ + (ofReal (T - f 60) • Measure.dirac 60).real univ = T
  · simp [k (t := 60), h0, hT]
  --> t : ℝ;  ht : t ∈ Ico 0 60
  --> ⊢ (ofReal (f 0) • Measure.dirac 0).real {s | s ≤ t} + (dens f' 60).real {s | s ≤ t} + (ofReal (T - f 60) • Measure.dirac 60).real {s | s ≤ t} = f t
  · rw [k (Ico_subset_Icc_self ht) (by clear * - ht; ext; simp; /-> ⊢ x✝ ≤ t ∧ 0 < x✝ ∧ x✝ ≤ 60 ↔ 0 < x✝ ∧ x✝ ≤ t -/ grind)]
    --> ⊢ … + (f t - f 0) + … = f t
    simp [h0, Measure.real, ht.1, ht.2]

def HasLaw (c : Curve) (μ : Measure Msg) : Prop := ∀ t ∈ Ico 0 60, μ.real {m | t < m.z} = c.p t ∧
  ∀ u ∈ Icc 0 t, μ.real {m | t < m.z ∧ u < m.x} = fH (c.p t) (c.q t) u

variable {c : Curve} {t : ℝ}

lemma exists_law (h : ∀ t ∈ Icc 0 60, c.p t < 1 ∧ c.p' t ≤ 0 ∧ 1 - c.p t ≤ c.Z t ∧ c.η' t ≤ 0) :
    ∃ μ, IsProbabilityMeasure μ ∧ HasLaw c μ := by
  have key (P : Measure ℝ) [IsFiniteMeasure P] (hP) := exists_sample P hP (a := fun s => -c.p' s)
    (S := fun s u => -(fρ (c.p s) (c.q s) u * c.p' s - fΨ (c.p s) (c.q s) u * c.q' s))
    (by fun_prop) (by fun_prop) fun s hs => by
    --> P : Measure ℝ;  hP : ∀ᵐ (s : ℝ) ∂P, s ∈ Icc 0 60;  s : ℝ;  hs : s ∈ Icc 0 60
    --> ⊢ (∀ u ∈ Icc 0 s, -(fρ (c.p s) (c.q s) u * c.p' s - fΨ (c.p s) (c.q s) u * c.q' s) ∈ Icc 0 (-c.p' s)) ∧ AntitoneOn (fun u => -(fρ (c.p s) (c.q s) u * c.p' s - fΨ (c.p s) (c.q s) u * c.q' s)) (Icc 0 s)
    obtain ⟨h1, h2, h3, h4⟩ := h s hs
    --> h1 : c.p s < 1;  h2 : c.p' s ≤ 0;  h3 : 1 - c.p s ≤ c.Z s;  h4 : c.η' s ≤ 0
    have G := c.good s hs
    --> G : Good (c.p s) (c.q s) s
    have hZ : 0 < c.Z s := by linarith
    have hp := G.p_pos
    --> hp : 0 < c.p s
    have hq := G.q_pos
    --> hq : 0 < c.q s
    have h5 := mul_pos (mul_pos hp (G.ρ_pos s ⟨hs.1, le_rfl⟩)) hZ
    --> h5 : 0 < c.p s * fρ (c.p s) (c.q s) s * c.Z s
    rw [Curve.η'] at h4
    --> h4 : fρ (c.p s) (c.q s) s * c.Z s + (1 - c.p s * fσ (c.p s) (c.q s) s) * c.p' s / c.p s ≤ 0
    field_simp at h4
    --> h4 : fρ (c.p s) (c.q s) s * c.Z s * c.p s + (1 - c.p s * fσ (c.p s) (c.q s) s) * c.p' s ≤ c.p s * 0
    have := G.survival (a := -c.p' s) hZ.le (by nlinarith) (by linarith)
    --> this : (∀ u ∈ Icc 0 s, -c.p' s * fρ (c.p s) (c.q s) u - c.Z s * c.q s * fΨ (c.p s) (c.q s) u ∈ Icc 0 (-c.p' s)) ∧ AntitoneOn (fun u => -c.p' s * fρ (c.p s) (c.q s) u - c.Z s * c.q s * fΨ (c.p s) (c.q s) u) (Icc 0 s)
    rw [Curve.Z, div_mul_cancel₀ _ hq.ne'] at this
    --> this : (∀ u ∈ Icc 0 s, -c.p' s * fρ (c.p s) (c.q s) u - -c.q' s * fΨ (c.p s) (c.q s) u ∈ Icc 0 (-c.p' s)) ∧ AntitoneOn (fun u => -c.p' s * fρ (c.p s) (c.q s) u - -c.q' s * fΨ (c.p s) (c.q s) u) (Icc 0 s)
    convert this using 4 <;> ring
  --> key : ∀ (P : Measure ℝ) [IsFiniteMeasure P], (∀ᵐ (s : ℝ) ∂P, s ∈ Icc 0 60) → ∃ μ, IsFiniteMeasure μ ∧ (∀ (t : ℝ), μ.real {m | t < m.z} = ∫ (s : ℝ) in Ioi t, -c.p' s ∂P) ∧ ∀ (t u : ℝ), u ∈ Icc 0 t → μ.real {m | t < m.z ∧ u < m.x} = ∫ (s : ℝ) in Ioi t, -(fρ (c.p s) (c.q s) u * c.p' s - fΨ (c.p s) (c.q s) u * c.q' s) ∂P
  obtain ⟨μ, _, h1, h2⟩ := key leb (ae_restrict_of_forall_mem measurableSet_Ioc Ioc_subset_Icc_self)
  --> μ : Measure Msg;  left✝ : IsFiniteMeasure μ
  --> h1 : ∀ (t : ℝ), μ.real {m | t < m.z} = ∫ (s : ℝ) in Ioi t, -c.p' s ∂leb
  --> h2 : ∀ (t u : ℝ), u ∈ Icc 0 t → μ.real {m | t < m.z ∧ u < m.x} = ∫ (s : ℝ) in Ioi t, -(fρ (c.p s) (c.q s) u * c.p' s - fΨ (c.p s) (c.q s) u * c.q' s) ∂leb
  have G := c.good 60 (by simp)
  --> G : Good (c.p 60) (c.q 60) 60
  obtain ⟨ν, _, h3, h4⟩ := exists_sample (.dirac 60) (by simp) (a := fun _ => c.p 60)
    (S := fun _ u => fH (c.p 60) (c.q 60) u) (by fun_prop) (by fun_prop) fun s hs =>
    have k : Icc 0 s ⊆ Icc 0 60 := Icc_subset_Icc_right hs.2
    ⟨fun u hu => ⟨G.H_nonneg u (k hu), sub_le_self _ (G.J_nonneg (k hu))⟩,
      fun u hu v hv h => sub_le_sub_left (G.J_mono (k hu) (k hv) h) _⟩
  --> ν : Measure Msg;  left✝ : IsFiniteMeasure ν
  --> h3 : ∀ (t : ℝ), ν.real {m | t < m.z} = ∫ (s : ℝ) in Ioi t, c.p 60 ∂Measure.dirac 60
  --> h4 : ∀ (t u : ℝ), u ∈ Icc 0 t → ν.real {m | t < m.z ∧ u < m.x} = ∫ (s : ℝ) in Ioi t, fH (c.p 60) (c.q 60) u ∂Measure.dirac 60
  refine ⟨ofReal (1 - c.p 0) • .dirac (init 2) + (μ + ν), isProbabilityMeasure_iff_real.2 ?_, fun t ht => ?_⟩
  --> ⊢ (ofReal (1 - c.p 0) • Measure.dirac (init 2) + (μ + ν)).real univ = 1
  · have k : univ = {m : Msg | -1 < m.z} := by clear * -; ext; simp; /-> x✝ : Msg  ⊢ -1 < x✝.z -/ grind
    rw [measureReal_add_apply, measureReal_add_apply, measureReal_ennreal_smul_apply, probReal_univ, k, h1, h3,
      Measure.restrict_restrict measurableSet_Ioi, inter_eq_right.2 (by clear * -; /-> ⊢ Ioc 0 60 ⊆ Ioi (-1) -/ grind),
      ← intervalIntegral.integral_of_le (by simp),
      intervalIntegral.integral_eq_sub_of_hasDerivAt (fun s _ => (c.dp s).neg) cii]
    --> ⊢ (ofReal (1 - c.p 0)).toReal * 1 + ((-c.p) 60 - (-c.p) 0 + ∫ (s : ℝ) in Ioi (-1), c.p 60 ∂Measure.dirac 60) = 1
    simp [Measure.real, (h 0 (by simp)).1.le, show (-1 : ℝ) < 60 by norm_num]
  --> t : ℝ;  ht : t ∈ Ico 0 60
  --> ⊢ (ofReal (1 - c.p 0) • Measure.dirac (init 2) + (μ + ν)).real {m | t < m.z} = c.p t ∧ ∀ u ∈ Icc 0 t, (ofReal (1 - c.p 0) • Measure.dirac (init 2) + (μ + ν)).real {m | t < m.z ∧ u < m.x} = fH (c.p t) (c.q t) u
  have k {f f' : ℝ → ℝ} (h : ∀ s, HasDerivAt f (f' s) s) (hc : Continuous f') :
      ∫ s in Ioi t, -f' s ∂leb = f t - f 60 := by
    rw [Measure.restrict_restrict measurableSet_Ioi, inter_comm, Ioc_inter_Ioi, max_eq_right ht.1, integral_neg,
      ← intervalIntegral.integral_of_le ht.2.le,
      intervalIntegral.integral_eq_sub_of_hasDerivAt (fun s _ => h s) cii, neg_sub]
  refine ⟨?_, fun u hu => ?_⟩ <;> rw [measureReal_add_apply, measureReal_add_apply]
  --> ⊢ (ofReal (1 - c.p 0) • Measure.dirac (init 2)).real {m | t < m.z} + (μ.real {m | t < m.z} + ν.real {m | t < m.z}) = c.p t
  · rw [h1, h3, k c.dp c.cp']
    --> ⊢ … + (c.p t - c.p 60 + ∫ (s : ℝ) in Ioi t, c.p 60 ∂Measure.dirac 60) = c.p t
    simp [setIntegral_dirac, Measure.real, ht.1, ht.2]
  --> u : ℝ;  hu : u ∈ Icc 0 t
  --> ⊢ (ofReal (1 - c.p 0) • Measure.dirac (init 2)).real {m | t < m.z ∧ u < m.x} + (μ.real {m | t < m.z ∧ u < m.x} + ν.real {m | t < m.z ∧ u < m.x}) = fH (c.p t) (c.q t) u
  · rw [h2 t u hu, h4 t u hu, k (fun s => hasDerivAt_fH u (c.dp s) (c.dq s)) (by fun_prop)]
    --> ⊢ … + (fH (c.p t) (c.q t) u - fH (c.p 60) (c.q 60) u + ∫ (s : ℝ) in Ioi t, fH (c.p 60) (c.q 60) u ∂Measure.dirac 60) = fH (c.p t) (c.q t) u
    simp [setIntegral_dirac, Measure.real, ht.1.not_gt, ht.2]

variable {μ ν : Measure Msg} [IsProbabilityMeasure μ] [IsProbabilityMeasure ν]

lemma HasLaw.unique (h : HasLaw c μ) (h' : HasLaw c ν) : μ = ν := by
  have h1 (t u : ℝ) : μ.real {m | u < m.x ∧ t < m.z} = ν.real {m | u < m.x ∧ t < m.z} := by
    rcases le_or_gt 60 (max t u) with h1 | h1
    --> h1 : 60 ≤ max t u
    · rw [pr_false, pr_false] <;> grind
    --> h1 : max t u < 60
    rcases le_or_gt 0 u with h2 | h2
    --> h2 : 0 ≤ u
    · convert ((h (max t u) (by grind)).2 u (by grind)).trans
        ((h' (max t u) (by grind)).2 u (by grind)).symm using 1 <;> exact pr_congr (by grind)
    --> h2 : u < 0
    rcases le_or_gt 0 t with h3 | h3
    --> h3 : 0 ≤ t
    · convert (h t (by grind)).1.trans (h' t (by grind)).1.symm using 1 <;> exact pr_congr (by grind)
    --> h3 : t < 0
    · rw [pr_true, pr_true] <;> grind
  have he : MeasurableEmbedding fun m : Msg => (m.x, m.z) := .subtype_coe ms
  have hs : IsCountablySpanning (range (Ioi : ℝ → _)) := ⟨fun n => Ioi (-n), by simp, by
    --> ⊢ ⋃ n, (fun n => Ioi (-↑n)) n = univ
    simpa [iUnion_eq_univ_iff, neg_lt] using fun x : ℝ => exists_nat_gt (-x)⟩
  --> hs : IsCountablySpanning (range Ioi)
  have hg := (borel_eq_generateFrom_Ioi ℝ).symm
  --> hg : MeasurableSpace.generateFrom (range Ioi) = borel ℝ
  refine he.map_injective (ext_of_generate_finite _ (generateFrom_eq_prod hg hg hs hs).symm
    (isPiSystem_Ioi.prod isPiSystem_Ioi) ?_ (by simp [he.map_apply]))
  --> ⊢ ∀ s ∈ image2 (fun x1 x2 => x1 ×ˢ x2) (range Ioi) (range Ioi), (Measure.map (fun m => (m.x, m.z)) μ) s = (Measure.map (fun m => (m.x, m.z)) ν) s
  rintro _ ⟨_, ⟨u, rfl⟩, _, ⟨t, rfl⟩, rfl⟩
  --> u t : ℝ  ⊢ … ((fun x1 x2 => x1 ×ˢ x2) (Ioi u) (Ioi t)) = … ((fun x1 x2 => x1 ×ˢ x2) (Ioi u) (Ioi t))
  rw [he.map_apply, he.map_apply, ← measureReal_eq_measureReal_iff]
  --> ⊢ μ.real ((fun m => (m.x, m.z)) ⁻¹' (fun x1 x2 => x1 ×ˢ x2) (Ioi u) (Ioi t)) = ν.real ((fun m => (m.x, m.z)) ⁻¹' (fun x1 x2 => x1 ×ˢ x2) (Ioi u) (Ioi t))
  exact h1 t u

lemma HasLaw.N_eq (h : HasLaw c μ) (ht : t ∈ Ico 0 60) : ∫ u in t..60, μ.real {m | u < m.x} = c.N t :=
  intervalIntegral.integral_congr_Ioo_of_le ht.2.le fun u hu =>
    (pr_congr (by grind)).trans ((h u (by grind)).2 u (by grind))

lemma HasLaw.N_eq' (h : HasLaw c μ) (ht : t ∈ Ico 0 60) : ∫ m, max (m.x - t) 0 ∂μ = c.N t := by
  rw [← h.N_eq ht, layer ht.2.le (f := Msg.x) (by grind) (by grind)]

lemma HasLaw.tail_eq (h : HasLaw c μ) (ht : t ∈ Ico 0 60) {v : ℝ} (hv : v ∈ Icc 0 t) :
    ((oT ht).law μ).real {σ | σ.d ≤ 0 ∧ v < σ.g} = mass (c.p t) (c.q t) - c.η t - fK (c.p t) (c.q t) v := by
  rw [← tail_quiet _ hv.1, (oT ht).tail_split μ (by simp only [oT]; grind [aT]) ht.2.le
      (p := fun u m => t < m.z ∧ u < m.x) (q := fun u m => u < m.x) (by simp only [oT]; grind [aT]) (by grind) v hv,
    h.N_eq ht, intervalIntegral.integral_congr_Ioo_of_le hv.2 fun u hu => (h t ht).2 u (by grind),
    Good.integral_fH', Curve.η, Curve.n]
  --> ⊢ fK (c.p t) (c.q t) t - fK (c.p t) (c.q t) v + c.N t = mass (c.p t) (c.q t) - (mass (c.p t) (c.q t) - fK (c.p t) (c.q t) t - c.N t) - fK (c.p t) (c.q t) v
  ring

lemma HasLaw.arrive (h : HasLaw c μ) (ht : t ∈ Ico 0 60) :
    ((oT ht).law μ).real {σ | 0 < σ.d} + (mass (c.p t) (c.q t) - c.η t) + ∫ s in 0..t, c.p s = c.N 0 + t := by
  have := h.tail_eq ht ⟨le_rfl, ht.1⟩
  --> this : ((oT ht).law μ).real {σ | σ.d ≤ 0 ∧ 0 < σ.g} = mass (c.p t) (c.q t) - c.η t - fK (c.p t) (c.q t) 0
  simp only [fK, fW, mul_zero, zero_mul, sub_zero] at this
  --> this : ((oT ht).law μ).real {σ | σ.d ≤ 0 ∧ 0 < σ.g} = mass (c.p t) (c.q t) - c.η t
  rw [← this, Obs.law_d, Obs.law_real _ _ (fun m => if t < m.z then m.x else 0) (by grind)
      (by simp only [Obs.mark_d, Obs.mark_g, oT]; grind [aT]), ← h.N_eq' (by simp),
    ← intervalIntegral.integral_congr_Ioo_of_le ht.1 fun s hs => (h s (by grind)).1,
    layer ht.1 (f := fun m : Msg => min m.z t) (by simp) (by grind), ← int_add, ← int_add]
  --> ⊢ ∫ (x : Msg), max ((oT ht).A x) 0 + max (if t < x.z then x.x else 0) 0 + max (min x.z t - 0) 0 ∂μ = ∫ (m : Msg), max (m.x - 0) 0 ∂μ + t
  trans ∫ m, max (m.x - 0) 0 + t ∂μ
  --> ⊢ … = ∫ (m : Msg), max (m.x - 0) 0 + t ∂μ
  · exact int_congr (by simp only [oT]; clear * - ht; /-> ⊢ ∀ (x : Msg), max (aT t x) 0 + max (if t < x.z then x.x else 0) 0 + max (min x.z t - 0) 0 = max (x.x - 0) 0 + t -/ grind [aT])
  --> ⊢ ∫ (m : Msg), max (m.x - 0) 0 + t ∂μ = ∫ (m : Msg), max (m.x - 0) 0 ∂μ + t
  · rw [int_add]; /-> ⊢ ∫ (x : Msg), max (x.x - 0) 0 ∂μ + ∫ (x : Msg), t ∂μ = ∫ (m : Msg), max (m.x - 0) 0 ∂μ + t -/ simp

def lev (ht : t ∈ Ico 0 60) : Mk →+ Mk where
  toFun σ := mk2 σ.g (if 60 - t ≤ σ.d then σ.d + 1 + t else 0)
  map_zero' := by ext <;> grind
  map_add' a b := by ext <;> grind (splits := 20)

@[simp] lemma lev_g (ht : t ∈ Ico 0 60) (σ : Mk) : (lev ht σ).g = σ.g := max_eq_left σ.ok.1

lemma lev_d (ht : t ∈ Ico 0 60) (σ : Mk) : (lev ht σ).d = if 60 - t ≤ σ.d then σ.d + 1 + t else 0 :=
  max_eq_left (by grind)

@[fun_prop] lemma measurable_lev (ht : t ∈ Ico 0 60) : Measurable (lev ht) := by
  change Measurable fun _ => mk2 _ _; /-> ⊢ Measurable fun x => mk2 x.g (if 60 - t ≤ x.d then x.d + 1 + t else 0) -/ fun_prop

def vtx (x : Fin 3 × Mk) : Msg := mkMsg ((init x.1).x + x.2.g) (min (init x.1).z (60 - x.2.d))

@[fun_prop] lemma measurable_vtx : Measurable vtx := by unfold vtx; /-> ⊢ Measurable fun x => mkMsg ((init x.1).x + x.2.g) (min (init x.1).z (60 - x.2.d)) -/ fun_prop

lemma VV_lev (M : Measure Mk) [IsFiniteMeasure M] (ht : t ∈ Ico 0 60) {p : Fin 3 × Mk → Prop}
    (hp : Measurable p := by fun_prop) :
    (VV (M.map (lev ht))).real {x | p x} = (VV M).real {x | p (x.1, lev ht x.2)} := by
  rw [VV, ← cp_map _ _ (measurable_lev ht), ← tyLaw.map_id,
    Measure.map_prod_map _ _ measurable_id (measurable_lev ht), pr_map]
  --> ⊢ (tyLaw.prod (cp M)).real {x | p (Prod.map id (⇑(lev ht)) x)} = (VV M).real {x | p (x.1, (lev ht) x.2)}
  rfl

lemma HasLaw.exists_marks (hμ : HasLaw c μ) (h0 : c.p 0 ≤ 1 - eps) (hL : 0 ≤ c.n 60)
    (h : ∀ t ∈ Icc 0 60, 1 - c.p t ≤ c.Z t ∧ c.η' t ≤ 0) :
    0 ≤ c.η 0 ∧ ∃ M : Measure Mk, IsFiniteMeasure M ∧ ∀ t (ht : t ∈ Ico 0 60), pOf (M.map (lev ht)) = c.p t ∧
      (∀ v ∈ Icc 0 t, tail (quiet (M.map (lev ht))) v = mass (c.p t) (c.q t) - fK (c.p t) (c.q t) v) ∧
      ∀ u b, ((oT ht).law μ).real {σ | ¬Fine u b σ} + (if u < 60 then c.η 0 else 0) ≤
        (M.map (lev ht)).real {σ | ¬Fine u b σ} := by
  obtain ⟨E, _, -, hE⟩ := exists_cdf (fun s hs => (((((c.dp s).log (c.good s hs).p_pos.ne').fun_sub
    (c.dmass hs)).fun_add (hasDerivAt_id' s)).fun_sub
      (c.continuous_p.integral_hasStrictDerivAt 0 s).hasDerivAt).const_sub
      (Real.log (1 - eps) - mass (c.p 0) (c.q 0))) (fun s hs => by linarith [h s hs])
    (by simpa using Real.log_le_log (c.good 0 (by simp)).p_pos h0) le_rfl
  --> E : Measure ℝ;  left✝ : IsFiniteMeasure E
  --> hE : ∀ t ∈ Ico 0 60, E.real {s | s ≤ t} = Real.log (1 - eps) - mass (c.p 0) (c.q 0) - (Real.log (c.p t) - mass (c.p t) (c.q t) + t - ∫ (x : ℝ) in 0..t, c.p x)
  obtain ⟨F, _, hF0, hF⟩ := exists_cdf (T := c.η 0) (fun s hs => (c.dη hs).const_sub (c.η 0))
    (fun s hs => by linarith [h s hs]) (by simp) (by simpa [c.η_end])
  --> F : Measure ℝ;  left✝ : IsFiniteMeasure F;  hF0 : F.real univ = c.η 0
  --> hF : ∀ t ∈ Ico 0 60, F.real {s | s ≤ t} = c.η 0 - c.η t
  let M := (leb.prod μ).map (fun x => mk2 (x.2.x - x.1) (60 - max x.2.z (x.2.z - x.2.x + x.1))) +
    E.map (fun s => mk2 0 (60 - s)) + F.map fun s => mk2 60 (60 - s)
  refine ⟨hF0 ▸ measureReal_nonneg, M, inferInstance, fun t ht => ?_⟩
  --> t : ℝ;  ht : t ∈ Ico 0 60
  have key {p : Mk → Prop} (hp : Measurable p) : (M.map (lev ht)).real {σ | p σ} = ((oT ht).law μ).real {σ | p σ} +
      E.real {s | p (lev ht (mk2 0 (60 - s)))} + F.real {s | p (lev ht (mk2 60 (60 - s)))} := by
    rw [pr_map, measureReal_add_apply, measureReal_add_apply, Obs.law, pr_map, pr_map, pr_map, pr_map]
    --> ⊢ (leb.prod μ).real {x | p ((lev ht) (mk2 (x.2.x - x.1) (60 - max x.2.z (x.2.z - x.2.x + x.1))))} + E.real {x | p ((lev ht) (mk2 0 (60 - x)))} + F.real {x | p ((lev ht) (mk2 60 (60 - x)))} = (leb.prod μ).real {x | p ((oT ht).mark x)} + … + …
    congr! 6 with x
    --> x : ℝ × Msg  ⊢ (lev ht) (mk2 (x.2.x - x.1) (60 - max x.2.z (x.2.z - x.2.x + x.1))) = (oT ht).mark x
    ext
    --> ⊢ ((lev ht) (mk2 (x.2.x - x.1) (60 - max x.2.z (x.2.z - x.2.x + x.1)))).g = ((oT ht).mark x).g
    · exact lev_g _ _
    --> ⊢ ((lev ht) (mk2 (x.2.x - x.1) (60 - max x.2.z (x.2.z - x.2.x + x.1)))).d = ((oT ht).mark x).d
    · simp only [lev_d, Obs.mark, oT, aT, mk2_d]; clear * - ht; /-> ⊢ (if 60 - t ≤ max … 0 then max (60 - max x.2.z (x.2.z - x.2.x + x.1)) 0 + 1 + t else 0) = max (if max x.1 0 ≤ if x.2.z ≤ t then t - x.2.z + x.2.x else -1 then (61 + if x.2.z ≤ t then t - x.2.z + x.2.x else -1) - max x.2.x x.1 else 0) 0 -/ grind (splits := 20)
  have hd (g s : ℝ) : (lev ht (mk2 g (60 - s))).d ≤ 0 ↔ t < s := by rw [lev_d]; clear * - ht; /-> ⊢ (if 60 - t ≤ (mk2 g (60 - s)).d then (mk2 g (60 - s)).d + 1 + t else 0) ≤ 0 ↔ t < s -/ grind
  have hd' (g s : ℝ) : 0 < (lev ht (mk2 g (60 - s))).d ↔ s ≤ t := by simpa using (hd g s).not
  refine ⟨?_, fun v hv => ?_, fun u b => ?_⟩
  --> ⊢ pOf (Measure.map (⇑(lev ht)) M) = c.p t
  · rw [pOf, key (by fun_prop), ← Real.exp_log eps_lt, ← Real.exp_add,
      ← Real.exp_log (c.good t (Ico_subset_Icc_self ht)).p_pos]
    --> ⊢ Real.exp (Real.log (1 - eps) + -(((oT ht).law μ).real {σ | 0 < σ.d} + E.real {s | 0 < ((lev ht) (mk2 0 (60 - s))).d} + F.real {s | 0 < ((lev ht) (mk2 60 (60 - s))).d})) = Real.exp (Real.log (c.p t))
    simp only [hd', hE t ht, hF t ht, Real.exp_eq_exp]
    --> ⊢ Real.log (1 - eps) + -(((oT ht).law μ).real {σ | 0 < σ.d} + (Real.log (1 - eps) - mass (c.p 0) (c.q 0) - (Real.log (c.p t) - mass (c.p t) (c.q t) + t - ∫ (x : ℝ) in 0..t, c.p x)) + (c.η 0 - c.η t)) = Real.log (c.p t)
    linarith [hμ.arrive ht, show c.η 0 = mass (c.p 0) (c.q 0) - c.N 0 by simp [Curve.η, Curve.n, fK, fW]]
  --> v : ℝ;  hv : v ∈ Icc 0 t
  --> ⊢ tail (quiet (Measure.map (⇑(lev ht)) M)) v = mass (c.p t) (c.q t) - fK (c.p t) (c.q t) v
  · have := measureReal_compl (μ := F) (s := {s | s ≤ t}) ms
    --> this : F.real {s | s ≤ t}ᶜ = F.real univ - F.real {s | s ≤ t}
    simp [compl_setOf, hF0, hF t ht] at this
    --> this : F.real {a | t < a} = c.η t
    rw [tail_quiet _ hv.1, key (by fun_prop), hμ.tail_eq ht hv]
    --> ⊢ mass (c.p t) (c.q t) - c.η t - fK (c.p t) (c.q t) v + E.real {s | ((lev ht) (mk2 0 (60 - s))).d ≤ 0 ∧ v < ((lev ht) (mk2 0 (60 - s))).g} + F.real {s | ((lev ht) (mk2 60 (60 - s))).d ≤ 0 ∧ v < ((lev ht) (mk2 60 (60 - s))).g} = …
    simp [hd, hv.1.not_gt, hv.2.trans_lt ht.2, this]; /-> ⊢ mass (c.p t) (c.q t) - c.η t - fK (c.p t) (c.q t) v + c.η t = mass (c.p t) (c.q t) - fK (c.p t) (c.q t) v -/ ring
  --> u b : ℝ
  · rw [key (by fun_prop)]
    --> ⊢ … ≤ ((oT ht).law μ).real {σ | ¬Fine u b σ} + E.real {s | ¬Fine u b ((lev ht) (mk2 0 (60 - s)))} + F.real {s | ¬Fine u b ((lev ht) (mk2 60 (60 - s)))}
    refine add_le_add (by simp) ?_
    --> ⊢ (if u < 60 then c.η 0 else 0) ≤ F.real {s | ¬Fine u b ((lev ht) (mk2 60 (60 - s)))}
    split_ifs with h <;> simp [Fine, ← not_lt (a := u), h, hF0]

theorem Curve.step4 (c : Curve) (hn : ∀ s ∈ Ico 0 60, ∃ t ∈ Ico 0 60, nhi s ≤ c.n t - c.h t * (s - t))
    (h0 : c.p 0 ≤ 1 - eps) (hL : 0 ≤ c.n 60)
    (h : ∀ t ∈ Icc 0 60, c.p t < 1 ∧ c.p' t ≤ 0 ∧ 1 - c.p t ≤ c.Z t ∧ c.η' t ≤ 0) : PLo c.p := by
  obtain ⟨μ, _, hμ⟩ := exists_law h
  --> μ : Measure Msg;  left✝ : IsProbabilityMeasure μ;  hμ : HasLaw c μ
  obtain ⟨hη, M, _, hM⟩ := hμ.exists_marks h0 hL fun t ht => (h t ht).2.2
  --> hη : 0 ≤ c.η 0;  M : Measure Mk;  left✝ : IsFiniteMeasure M
  --> hM : ∀ (t : ℝ) (ht : t ∈ Ico 0 60), pOf (Measure.map (⇑(lev ht)) M) = c.p t ∧ (∀ v ∈ Icc 0 t, tail (quiet (Measure.map (⇑(lev ht)) M)) v = mass (c.p t) (c.q t) - fK (c.p t) (c.q t) v) ∧ ∀ (u b : ℝ), (((oT ht).law μ).real {σ | ¬Fine u b σ} + if u < 60 then c.η 0 else 0) ≤ (Measure.map (⇑(lev ht)) M).real {σ | ¬Fine u b σ}
  have := Measure.isProbabilityMeasure_map (μ := VV M) measurable_vtx.aemeasurable
  --> this : IsProbabilityMeasure (Measure.map vtx (VV M))
  have hz (x) : (vtx x).z = if x.1 = 2 then 0 else max (60 - x.2.d) 0 := by
    rw [vtx, mkMsg_z, init_z]; clear * -; /-> ⊢ min (max (min (if x.1 = 2 then 0 else 60) (60 - x.2.d)) 0) 60 = if x.1 = 2 then 0 else max (60 - x.2.d) 0 -/ grind
  have hx (x) : (vtx x).x = if x.1 = 1 then (vtx x).z else min x.2.g (vtx x).z := by
    rw [vtx, mkMsg_x, init_x]; clear * -; /-> ⊢ min (max ((if x.1 = 1 then 60 else 0) + x.2.g) 0) (mkMsg ((if x.1 = 1 then 60 else 0) + x.2.g) (min (init x.1).z (60 - x.2.d))).z = if x.1 = 1 then (mkMsg ((if x.1 = 1 then 60 else 0) + x.2.g) (min (init x.1).z (60 - x.2.d))).z else min x.2.g (mkMsg ((if x.1 = 1 then 60 else 0) + x.2.g) (min (init x.1).z (60 - x.2.d))).z -/ grind
  have he : μ = (VV M).map vtx := by
    refine hμ.unique fun t ht => ?_
    --> t : ℝ;  ht : t ∈ Ico 0 60
    --> ⊢ (Measure.map vtx (VV M)).real {m | t < m.z} = c.p t ∧ ∀ u ∈ Icc 0 t, (Measure.map vtx (VV M)).real {m | t < m.z ∧ u < m.x} = fH (c.p t) (c.q t) u
    obtain ⟨h1, h2, -⟩ := hM t ht
    --> h1 : pOf (Measure.map (⇑(lev ht)) M) = c.p t
    --> h2 : ∀ v ∈ Icc 0 t, tail (quiet (Measure.map (⇑(lev ht)) M)) v = mass (c.p t) (c.q t) - fK (c.p t) (c.q t) v
    refine ⟨?_, fun u hu => ?_⟩
    --> ⊢ (Measure.map vtx (VV M)).real {m | t < m.z} = c.p t
    · rw [← h1, ← VV_d, VV_lev M ht, pr_map]
      --> ⊢ (VV M).real {x | t < (vtx x).z} = (VV M).real {x | (x.1, (lev ht) x.2).1 ≠ 2 ∧ (x.1, (lev ht) x.2).2.d ≤ 0}
      exact pr_congr (by clear * - hz ht; /-> ⊢ ∀ (x : Fin 3 × Mk), t < (vtx x).z ↔ (x.1, (lev ht) x.2).1 ≠ 2 ∧ (x.1, (lev ht) x.2).2.d ≤ 0 -/ grind [lev_d])
    --> u : ℝ;  hu : u ∈ Icc 0 t
    have G := c.good t (Ico_subset_Icc_self ht)
    --> G : Good (c.p t) (c.q t) t
    trans pOf (M.map (lev ht)) * (1 - 0.75 * cpf (quiet (M.map (lev ht))) u)
    --> ⊢ … = pOf (Measure.map (⇑(lev ht)) M) * (1 - 0.75 * cpf (quiet (Measure.map (⇑(lev ht)) M)) u)
    · rw [← VV_dg _ hu.1, VV_lev M ht, pr_map]
      --> ⊢ (VV M).real {x | t < (vtx x).z ∧ u < (vtx x).x} = (VV M).real {x | ((x.1, (lev ht) x.2).1 ≠ 2 ∧ (x.1, (lev ht) x.2).2.d ≤ 0) ∧ ((x.1, (lev ht) x.2).1 = 0 → u < (x.1, (lev ht) x.2).2.g)}
      exact pr_congr (by clear * - hz hx ht hu; /-> ⊢ ∀ (x : Fin 3 × Mk), t < (vtx x).z ∧ u < (vtx x).x ↔ … -/ grind (splits := 20) [lev_d, lev_g])
    --> ⊢ pOf (Measure.map (⇑(lev ht)) M) * (1 - 0.75 * cpf (quiet (Measure.map (⇑(lev ht)) M)) u) = fH (c.p t) (c.q t) u
    have k1 := G.cp_ge (quiet (M.map (lev ht))) 0 hu fun v hv => by simp [h2 v ⟨hv.1, hv.2.trans hu.2⟩]
    --> k1 : Real.exp (-0) * fJ (c.p t) (c.q t) u ≤ 0.75 * c.p t * cpf (quiet (Measure.map (⇑(lev ht)) M)) u
    have k2 := G.cp_le (quiet (M.map (lev ht))) 0 hu fun v hv => by simp [h2 v ⟨hv.1, hv.2.trans hu.2⟩]
    --> k2 : 0.75 * c.p t * cpf (quiet (Measure.map (⇑(lev ht)) M)) u ≤ Real.exp 0 * fJ (c.p t) (c.q t) u
    simp at k1 k2
    --> k1 : fJ (c.p t) (c.q t) u ≤ 0.75 * c.p t * cpf (quiet (Measure.map (⇑(lev ht)) M)) u
    --> k2 : 0.75 * c.p t * cpf (quiet (Measure.map (⇑(lev ht)) M)) u ≤ fJ (c.p t) (c.q t) u
    rw [h1, fH]; /-> ⊢ c.p t * (1 - 0.75 * cpf (quiet (Measure.map (⇑(lev ht)) M)) u) = c.p t - fJ (c.p t) (c.q t) u -/ linarith
  intro t ht
  --> t : ℝ;  ht : t ∈ Ico 0 60  ⊢ c.p t ≤ PP.real {ξ | ∀ m ∈ MM ξ, t < m.z}
  rw [← (hM t ht).1]
  --> ⊢ pOf (Measure.map (⇑(lev ht)) M) ≤ PP.real {ξ | ∀ m ∈ MM ξ, t < m.z}
  refine compare ht μ (hM t ht).2.2 (fun u s hu hs => ?_) (fun u hu b hb => ?_) fun b hb => ?_
  --> u s : ℝ;  hu : 0 ≤ u;  hs : u ≤ s
  --> ⊢ ∫ (ξ : Ω), max (xhi ξ - s) 0 ∂PP ≤ ∫ (m : Msg), max (m.x - s) 0 ∂μ + if u < 60 then c.η 0 else 0
  · clear he hx hz hM
    rcases le_or_gt 60 s with h1 | h1
    --> h1 : 60 ≤ s
    · rw [int_congr (g := fun _ => 0) (by clear * - h1; grind), integral_zero]; /-> ⊢ 0 ≤ ∫ (m : Msg), max (m.x - s) 0 ∂μ + if u < 60 then c.η 0 else 0 -/ positivity
    --> h1 : s < 60
    obtain ⟨t, ht, h2⟩ := hn s ⟨hu.trans hs, h1⟩
    --> ht✝ : t✝ ∈ Ico 0 60;  h2 : nhi s ≤ c.n t - c.h t * (s - t)
    have h3 := le_of_deriv ht.1 (fun s hs => (c.dη ⟨hs.1, hs.2.trans ht.2.le⟩).fun_neg)
      fun s hs => by linarith [h s ⟨hs.1, hs.2.trans ht.2.le⟩]
    --> h3 : -c.η 0 ≤ -c.η t
    have h4 : c.N t ≤ ∫ m, max (m.x - s) 0 ∂μ + (s - t) * c.h t := by
      rw [← hμ.N_eq' ht, Curve.h, ← (hμ t ht).2 t ⟨ht.1, le_rfl⟩, ← pr_integral, ← int_add]
      --> ⊢ ∫ (m : Msg), max (m.x - t) 0 ∂μ ≤ ∫ (x : Msg), max (x.x - s) 0 + if t < x.z ∧ t < x.x then s - t else 0 ∂μ
      exact int_mono (by clear * -; /-> ⊢ ∀ (x : Msg), max (x.x - t) 0 ≤ max (x.x - s) 0 + if t < x.z ∧ t < x.x then s - t else 0 -/ grind)
    rw [← nhi_eq h1.le, if_pos (hs.trans_lt h1)]
    --> ⊢ nhi s ≤ ∫ (m : Msg), max (m.x - s) 0 ∂μ + c.η 0
    linarith [Curve.η.eq_1 c t]
  --> u : ℝ;  hu : u < t;  b : ℝ;  hb : b ∈ Ico 0 t
  --> ⊢ μ.real {m | m.x ≤ u ∧ aT t m ≤ b} ≤ (VV (Measure.map (⇑(lev ht)) M)).real {x | x.1 = 0 ∧ Fine u b x.2}
  all_goals
    rw [he, VV_lev M ht, pr_map]
    refine pr_mono fun x => ?_
    simp only [Fine, Late, lev_d, lev_g, aT]
    clear hM hn h he
    grind (splits := 20)

end St

end
end

section -- S.Value


/-! The mean cost of the edges used, in terms of the joint law of `z` and `x`. -/
set_option autoImplicit false
noncomputable section
namespace St
open MeasureTheory Set

section
variable {α β : Type} [MeasurableSpace α] [MeasurableSpace β] {P : Measure α} {Q : Measure β}
  [IsFiniteMeasure P] [IsFiniteMeasure Q]

lemma bm_int {f : α → β → ℝ} (h : BM fun x : α × β => f x.1 x.2) : BM fun x => ∫ y, f x y ∂Q :=
  ⟨h.1.stronglyMeasurable.integral_prod_right'.measurable, h.2.elim fun _ hC =>
    ⟨_, fun x => norm_integral_le_of_norm_le_const (f := f x) (.of_forall fun y => hC (x, y))⟩⟩

lemma bm_pr {p : α → β → Prop} (h : Measurable fun x : α × β => p x.1 x.2 := by fun_prop) :
    BM fun x => Q.real {y | p x y} :=
  ⟨(measurable_measure_prodMk_left (ms h)).ennreal_toReal, Q.real univ, fun _ =>
    (abs_of_nonneg measureReal_nonneg).trans_le (measureReal_mono (subset_univ _))⟩

lemma BM.ii {f : ℝ → ℝ} (h : BM f) {a b : ℝ} : IntervalIntegrable f volume a b := ⟨bi h, bi h⟩

lemma int_swap {f : α → β → ℝ} (h : BM fun x : α × β => f x.1 x.2 := by fun_prop) :
    ∫ x, ∫ y, f x y ∂Q ∂P = ∫ y, ∫ x, f x y ∂P ∂Q := integral_integral_swap (bi h)

end

lemma int_leb (f : ℝ → ℝ) : ∫ t in 0..60, f t = ∫ t, f t ∂leb := intervalIntegral.integral_of_le (by simp)

def clip (t : ℝ) : ℝ := min (max t 0) 60

@[fun_prop] lemma bm_clip {α : Type} [MeasurableSpace α] {f : α → ℝ} (h : Measurable f) :
    BM fun x => clip (f x) := ⟨by unfold clip; fun_prop, 60, by grind [clip]⟩

lemma int_cut {f g : ℝ → ℝ} {a b : ℝ} (ha : a ∈ Icc 0 b) (h1 : ∀ t ∈ Ioo 0 a, f t = g t)
    (h2 : ∀ t ∈ Ioc a b, f t = 0) : ∫ t in 0..b, f t = ∫ t in 0..a, g t := by
  rw [← intervalIntegral.integral_congr_Ioo_of_le ha.1 h1, ← intervalIntegral.integral_indicator ha]
  --> ⊢ ∫ (t : ℝ) in 0..b, f t = ∫ (x : ℝ) in 0..b, {x | x ≤ a}.indicator f x
  exact intervalIntegral.integral_congr_Ioo_of_le (ha.1.trans ha.2) fun t => by grind [indicator]

lemma int_ramp {S Z : ℝ} (hS : 0 ≤ S) (hZ : 0 ≤ Z) :
    ∫ t in 0..Z, max (S - t) 0 = S ^ 2 / 2 - max (S - Z) 0 ^ 2 / 2 := by
  rw [int_cut (a := min S Z) (g := (S - ·)) (by grind) (by grind) (by grind),
    intervalIntegral.integral_sub cii cii, show max (S - Z) 0 = S - min S Z by grind]
  --> ⊢ (∫ (x : ℝ) in 0..min S Z, S) - ∫ (x : ℝ) in 0..min S Z, x = S ^ 2 / 2 - (S - min S Z) ^ 2 / 2
  simp; /-> ⊢ min S Z * S - min S Z ^ 2 / 2 = S ^ 2 / 2 - (S - min S Z) ^ 2 / 2 -/ ring

abbrev QQ : Measure (Ω × Ω) := PP.prod PP

abbrev box : Measure (ℝ × ℝ) := leb.prod (volume.restrict (Ioc (-60) 60))

def V1 (n : ℝ → ℝ) : ℝ := (∫ t in 0..60, n t) + n 0 ^ 2 / 2

def V2 (H : ℝ → ℝ → ℝ) : ℝ := ∫ t in 0..60, (∫ u in -60..60, H t u * H t (t - u)) / 2

lemma gain_sq (a b : Msg) {p : ℝ → Prop} [DecidablePred p] (h1 : ∀ w < gain a b, p w)
    (h2 : ∀ w, p w → w ≤ gain a b) : ∫ w, (if p w then clip w else 0) ∂leb = (a.x + b.x) ^ 2 / 2 -
      box.real {x | (x.1 < a.z ∧ x.2 < a.x) ∧ x.1 < b.z ∧ x.1 - x.2 < b.x} := by
  rw [← int_leb, int_cut (a := max (gain a b) 0) (g := (·)) (by grind [gain])
      (by have : gain a b ≤ 60 := (by grind [gain]); grind [clip]) (by grind),
    pr_prod, ← int_leb, int_cut (b := 60) (a := min a.z b.z) (g := fun t => max (a.x + b.x - t) 0) (by grind)
      (fun t ht => ?_) fun t ht => pr_false (by grind), int_ramp (by grind) (by grind)]
  --> ⊢ ∫ (t : ℝ) in 0..max (gain a b) 0, t = (a.x + b.x) ^ 2 / 2 - ((a.x + b.x) ^ 2 / 2 - max (a.x + b.x - min a.z b.z) 0 ^ 2 / 2)
  · simp [gain]
  --> t : ℝ;  ht : t ∈ Ioo 0 (min a.z b.z)
  --> ⊢ (volume.restrict (Ioc (-60) 60)).real {x | ((t, x).1 < a.z ∧ (t, x).2 < a.x) ∧ (t, x).1 < b.z ∧ (t, x).1 - (t, x).2 < b.x} = max (a.x + b.x - t) 0
  rw [measureReal_restrict_apply' measurableSet_Ioc, Measure.real,
    vol_between (a := t - b.x) (b := a.x) (fun u => by simp; grind) (fun u => by simp; grind), ENNReal.toReal_ofReal']
  --> ⊢ max (a.x - (t - b.x)) 0 = max (a.x + b.x - t) 0
  ring_nf

lemma V1_eq {f : Ω → ℝ} (h : ∀ ξ, f ξ ∈ Icc 0 60) (hf : BM f := by fun_prop) :
    ∫ ξ, (f ξ.1 + f ξ.2) ^ 2 / 2 ∂QQ = 2 * V1 fun t => ∫ u in t..60, PP.real {ξ | u < f ξ} := by
  have k {t} (ht : t ≤ 60) : ∫ u in t..60, PP.real {ξ | u < f ξ} = ∫ ξ, max (f ξ - t) 0 ∂PP :=
    layer ht (fun ξ => (h ξ).2) (by grind)
  rw [V1, k (by simp), intervalIntegral.integral_congr_Ioo_of_le (g := fun t => ∫ ξ, max (f ξ - clip t) 0 ∂PP)
    (by simp) fun t ht => by simp [k, clip, ht.1.le, ht.2.le], int_leb, int_swap]
  --> ⊢ … = 2 * (∫ (y : Ω), ∫ (x : ℝ), max (f y - clip x) 0 ∂leb ∂PP + (∫ (ξ : Ω), max (f ξ - 0) 0 ∂PP) ^ 2 / 2)
  have k (ξ) : ∫ t, max (f ξ - clip t) 0 ∂leb = f ξ ^ 2 / 2 := by
    rw [← int_leb, int_cut (h ξ) (g := fun t => max (f ξ - t) 0) (by grind [clip]) (by grind [clip]),
      int_ramp (h ξ).1 (h ξ).1]
    --> ⊢ f ξ ^ 2 / 2 - max (f ξ - f ξ) 0 ^ 2 / 2 = f ξ ^ 2 / 2
    simp
  simp only [k, integral_div, add_sq, sub_zero, max_eq_left (h _).1]
  --> ⊢ (∫ (a : Ω × Ω), f a.1 ^ 2 + 2 * f a.1 * f a.2 + f a.2 ^ 2 ∂QQ) / 2 = 2 * ((∫ (a : Ω), f a ^ 2 ∂PP) / 2 + (∫ (ξ : Ω), f ξ ∂PP) ^ 2 / 2)
  rw [int_add, int_add, integral_fun_fst (f · ^ 2), integral_fun_snd (f · ^ 2), integral_prod_mul (2 * f ·),
    integral_const_mul]
  --> ⊢ (PP.real univ • ∫ (x : Ω), f x ^ 2 ∂PP + (2 * ∫ (a : Ω), f a ∂PP) * ∫ (y : Ω), f y ∂PP + PP.real univ • ∫ (y : Ω), f y ^ 2 ∂PP) / 2 = …
  simp; /-> ⊢ (∫ (x : Ω), f x ^ 2 ∂PP + (2 * ∫ (a : Ω), f a ∂PP) * ∫ (a : Ω), f a ∂PP + ∫ (x : Ω), f x ^ 2 ∂PP) / 2 = 2 * ((∫ (x : Ω), f x ^ 2 ∂PP) / 2 + (∫ (a : Ω), f a ∂PP) ^ 2 / 2) -/ ring

lemma V2_eq {p : ℝ → ℝ → Ω → Prop} (hp : Measurable fun x : ℝ × ℝ × Ω => p x.1 x.2.1 x.2.2) :
    ∫ ξ, box.real {x | p x.1 x.2 ξ.1 ∧ p x.1 (x.1 - x.2) ξ.2} ∂QQ = 2 * V2 fun t u => PP.real {ξ | p t u ξ} := by
  have h : Measurable fun x : (ℝ × ℝ) × Ω × Ω => p x.1.1 x.1.2 x.2.1 ∧ p x.1.1 (x.1.1 - x.1.2) x.2.2 := by
    fun_prop
  rw [← pr_prod' h, pr_prod h, integral_prod _ (bi (bm_pr h)), V2, intervalIntegral.integral_div,
    mul_div_cancel₀ _ two_ne_zero, int_leb]
  --> ⊢ ∫ (x : ℝ), ∫ (y : ℝ) in Ioc (-60) 60, QQ.real {y_1 | p ((x, y), y_1).1.1 ((x, y), y_1).1.2 ((x, y), y_1).2.1 ∧ p ((x, y), y_1).1.1 (((x, y), y_1).1.1 - ((x, y), y_1).1.2) ((x, y), y_1).2.2} ∂volume ∂leb = ∫ (t : ℝ), ∫ (u : ℝ) in -60..60, PP.real {ξ | p t u ξ} * PP.real {ξ | p t (t - u) ξ} ∂leb
  simp only [intervalIntegral.integral_of_le (show (-60 : ℝ) ≤ 60 by simp), ← measureReal_prod_prod]
  --> ⊢ ∫ (x : ℝ), ∫ (y : ℝ) in Ioc (-60) 60, QQ.real {y_1 | p x y y_1.1 ∧ p x (x - y) y_1.2} ∂volume ∂leb = ∫ (t : ℝ), ∫ (u : ℝ) in Ioc (-60) 60, (PP.prod PP).real ({ξ | p t u ξ} ×ˢ {ξ | p t (t - u) ξ}) ∂volume ∂leb
  rfl

lemma bm_box {p : ℝ × ℝ × Ω → Prop} (hp : Measurable p) :
    BM fun ξ : Ω × Ω => box.real {x | p (x.1, x.2, ξ.1) ∧ p (x.1, x.1 - x.2, ξ.2)} := bm_pr

lemma measurable_hit {C : Set ((ℝ × ℝ) × Msg)} (h : IsClosed C) :
    Measurable fun x : ℝ × ℝ × Ω => ∃ m ∈ MM x.2.2, ((x.1, x.2.1), m) ∈ C :=
  measurableSet_setOf.1 (isClosed_ex (p := fun (x : ℝ × ℝ × Ω) m => m ∈ MM x.2.2 ∧ ((x.1, x.2.1), m) ∈ C)
    ((isClosed_MM continuous_fst.snd.snd continuous_snd).inter (h.preimage (by fun_prop)))).measurableSet

lemma measurable_all : Measurable fun x : ℝ × ℝ × Ω => ∀ m ∈ MM x.2.2, x.1 < m.z ∧ x.2.1 < m.x := by
  simpa using (measurable_hit ((isClosed_le Msg.continuous_z.snd' continuous_fst.fst).union
    (isClosed_le Msg.continuous_x.snd' continuous_fst.snd))).not

lemma measurable_ex : Measurable fun x : ℝ × ℝ × Ω => ∃ m ∈ MM x.2.2, x.1 < m.z ∧ x.2.1 < m.x := by
  obtain ⟨F, h1, -, h2, -⟩ := ((isOpen_lt continuous_fst.fst Msg.continuous_z.snd').inter
    (isOpen_lt continuous_fst.snd Msg.continuous_x.snd')).exists_iUnion_isClosed
  --> F : ℕ → Set ((ℝ × ℝ) × Msg);  h1 : ∀ (n : ℕ), IsClosed (F n)
  --> h2 : ⋃ n, F n = {b | b.1.1 < b.2.z} ∩ {b | b.1.2 < b.2.x}
  simp [Set.ext_iff] at h2
  --> h2 : ∀ (a b : ℝ) (b_1 : Msg), (∃ i, ((a, b), b_1) ∈ F i) ↔ a < b_1.z ∧ b < b_1.x
  convert Measurable.exists fun n => measurable_hit (h1 n) using 2
  --> x✝ : ℝ × ℝ × Ω
  --> ⊢ (∃ m ∈ MM x✝.2.2, x✝.1 < m.z ∧ x✝.2.1 < m.x) ↔ ∃ i, ∃ m ∈ MM x✝.2.2, ((x✝.1, x✝.2.1), m) ∈ F i
  simp only [← h2]; clear * -; /-> ⊢ (∃ m ∈ MM x✝.2.2, ∃ i, ((x✝.1, x✝.2.1), m) ∈ F i) ↔ ∃ i, ∃ m ∈ MM x✝.2.2, ((x✝.1, x✝.2.1), m) ∈ F i -/ tauto

def Hit2 (C : Msg → Msg → Prop) (ξ : Ω × Ω) : Prop := ∃ m : Msg × Msg, (m.1 ∈ MM ξ.1 ∧ m.2 ∈ MM ξ.2) ∧ C m.1 m.2

instance secondΩ0 : SecondCountableTopology Ω0 := inferInstance

lemma measurable_hit2 {C : ℝ → Msg → Msg → Prop} (h : IsClosed {x : (ℝ × Ω × Ω) × Msg × Msg | C x.1.1 x.2.1 x.2.2}) :
    Measurable fun x : ℝ × Ω × Ω => Hit2 (C x.1) x.2 :=
  measurableSet_setOf.1 <| IsClosed.measurableSet <| isClosed_ex <|
    ((isClosed_MM continuous_fst.snd.fst continuous_snd.fst).inter
      (isClosed_MM continuous_fst.snd.snd continuous_snd.snd)).inter h

@[fun_prop] lemma continuous_gain : Continuous fun m : Msg × Msg => gain m.1 m.2 := by unfold gain; /-> ⊢ Continuous fun m => m.1.x + m.2.x - min m.1.z m.2.z -/ fun_prop

lemma weighted {p : ℝ → Ω × Ω → Prop} [∀ w ξ, Decidable (p w ξ)] (hp : Measurable fun x : ℝ × Ω × Ω => p x.1 x.2) :
    ∫ w, clip w * QQ.real {ξ | p w ξ} ∂leb = ∫ ξ, ∫ w, (if p w ξ then clip w else 0) ∂leb ∂QQ := by
  rw [← int_swap]
  --> ⊢ ∫ (w : ℝ), clip w * QQ.real {ξ | p w ξ} ∂leb = ∫ (x : ℝ), ∫ (y : Ω × Ω), if p x y then clip x else 0 ∂QQ ∂leb
  exact int_congr fun w => by rw [pr_integral]

lemma isCompact_MM2 (ξ : Ω × Ω) : IsCompact (MM ξ.1 ×ˢ MM ξ.2) :=
  ((isClosed_MM continuous_const continuous_id).prod (isClosed_MM continuous_const continuous_id)).isCompact

def valHi : ℝ := ∫ w, clip w * QQ.real {ξ | Hit2 (w ≤ gain · ·) ξ} ∂leb
def valLo : ℝ := ∫ w, clip w * QQ.real {ξ | ¬Hit2 (gain · · ≤ w) ξ} ∂leb

lemma valHi_le : valHi ≤ 2 * V1 nhi - 2 * V2 Hlo := by
  classical
  have h1 := measurable_hit2 (C := fun w a b => w ≤ gain a b) (isClosed_le (by fun_prop) (by fun_prop))
  --> h1 : Measurable fun x => Hit2 (fun a b => x.1 ≤ gain a b) x.2
  have h2 := measurable_all
  --> h2 : Measurable fun x => ∀ m ∈ MM x.2.2, x.1 < m.z ∧ x.2.1 < m.x
  unfold nhi Hlo
  --> ⊢ valHi ≤ (2 * V1 fun t => ∫ (u : ℝ) in t..60, PP.real {ξ | u < xhi ξ}) - 2 * V2 fun t u => PP.real {ξ | ∀ m ∈ MM ξ, t < m.z ∧ u < m.x}
  rw [valHi, weighted h1, ← V1_eq (by clear * -; grind), ← V2_eq h2]
  --> ⊢ ∫ (ξ : Ω × Ω), ∫ (w : ℝ), if Hit2 (fun x1 x2 => w ≤ gain x1 x2) ξ then clip w else 0 ∂leb ∂QQ ≤ ∫ (ξ : Ω × Ω), (xhi ξ.1 + xhi ξ.2) ^ 2 / 2 ∂QQ - ∫ (ξ : Ω × Ω), box.real {x | (∀ m ∈ MM ξ.1, x.1 < m.z ∧ x.2 < m.x) ∧ ∀ m ∈ MM ξ.2, x.1 < m.z ∧ x.1 - x.2 < m.x} ∂QQ
  refine (int_sub (by fun_prop) (bm_box h2)).le.trans' (int_mono (fun ξ => ?_)
    (bm_int (bm_if (h1.comp measurable_swap) (by fun_prop) (bm_const _))) (.sub (by fun_prop) (bm_box h2)))
  --> ξ : Ω × Ω
  --> ⊢ … ≤ (xhi ξ.1 + xhi ξ.2) ^ 2 / 2 - box.real {x | (∀ m ∈ MM (x.1, x.2, ξ.1).2.2, (x.1, x.2, ξ.1).1 < m.z ∧ (x.1, x.2, ξ.1).2.1 < m.x) ∧ ∀ m ∈ MM (x.1, x.1 - x.2, ξ.2).2.2, (x.1, x.1 - x.2, ξ.2).1 < m.z ∧ (x.1, x.1 - x.2, ξ.2).2.1 < m.x}
  obtain ⟨m, hm, h⟩ := (isCompact_MM2 ξ).exists_isMaxOn ((MM_nonempty _).prod (MM_nonempty _))
    continuous_gain.continuousOn
  --> m : Msg × Msg;  hm : m ∈ MM ξ.1 ×ˢ MM ξ.2;  h : IsMaxOn (fun m => gain m.1 m.2) (MM ξ.1 ×ˢ MM ξ.2) m
  rw [gain_sq m.1 m.2 (p := fun w => Hit2 (w ≤ gain · ·) ξ) (fun w hw => ⟨m, hm, hw.le⟩)
    fun w ⟨a, ha, hw⟩ => hw.trans (h ha)]
  --> ⊢ (m.1.x + m.2.x) ^ 2 / 2 - box.real {x | (x.1 < m.1.z ∧ x.2 < m.1.x) ∧ x.1 < m.2.z ∧ x.1 - x.2 < m.2.x} ≤ …
  refine sub_le_sub ?_ (pr_mono fun x h => ⟨h.1 _ hm.1, h.2 _ hm.2⟩)
  --> ⊢ (m.1.x + m.2.x) ^ 2 / 2 ≤ (xhi ξ.1 + xhi ξ.2) ^ 2 / 2
  gcongr
  --> ⊢ 0 ≤ m.1.x + m.2.x
  exacts [add_nonneg m.1.ok.1 m.2.ok.1, (xhi_spec _).2 _ hm.1, (xhi_spec _).2 _ hm.2]

lemma le_valLo : 2 * V1 nlo - 2 * V2 Hhi ≤ valLo := by
  classical
  have h1 := (measurable_hit2 (C := fun w a b => gain a b ≤ w) (isClosed_le (by fun_prop) (by fun_prop))).not
  --> h1 : Measurable fun x => ¬Hit2 (fun a b => gain a b ≤ x.1) x.2
  have h2 := measurable_ex
  --> h2 : Measurable fun x => ∃ m ∈ MM x.2.2, x.1 < m.z ∧ x.2.1 < m.x
  unfold nlo Hhi
  --> ⊢ ((2 * V1 fun t => ∫ (u : ℝ) in t..60, PP.real {ξ | u < xlo ξ}) - 2 * V2 fun t u => PP.real {ξ | ∃ m ∈ MM ξ, t < m.z ∧ u < m.x}) ≤ valLo
  rw [valLo, weighted h1, ← V1_eq (by clear * -; grind), ← V2_eq h2]
  --> ⊢ ∫ (ξ : Ω × Ω), (xlo ξ.1 + xlo ξ.2) ^ 2 / 2 ∂QQ - ∫ (ξ : Ω × Ω), box.real {x | (∃ m ∈ MM ξ.1, x.1 < m.z ∧ x.2 < m.x) ∧ ∃ m ∈ MM ξ.2, x.1 < m.z ∧ x.1 - x.2 < m.x} ∂QQ ≤ ∫ (ξ : Ω × Ω), ∫ (w : ℝ), if ¬Hit2 (fun x1 x2 => gain x1 x2 ≤ w) ξ then clip w else 0 ∂leb ∂QQ
  refine (int_sub (by fun_prop) (bm_box h2)).ge.trans
    (int_mono (fun ξ => ?_) (.sub (by fun_prop) (bm_box h2)) (bm_int (bm_if (h1.comp measurable_swap) (by fun_prop) (bm_const _))))
  --> ξ : Ω × Ω
  --> ⊢ (xlo ξ.1 + xlo ξ.2) ^ 2 / 2 - box.real {x | (∃ m ∈ MM (x.1, x.2, ξ.1).2.2, (x.1, x.2, ξ.1).1 < m.z ∧ (x.1, x.2, ξ.1).2.1 < m.x) ∧ ∃ m ∈ MM (x.1, x.1 - x.2, ξ.2).2.2, (x.1, x.1 - x.2, ξ.2).1 < m.z ∧ (x.1, x.1 - x.2, ξ.2).2.1 < m.x} ≤ …
  obtain ⟨m, hm, h⟩ := (isCompact_MM2 ξ).exists_isMinOn ((MM_nonempty _).prod (MM_nonempty _))
    continuous_gain.continuousOn
  --> m : Msg × Msg;  hm : m ∈ MM ξ.1 ×ˢ MM ξ.2;  h : IsMinOn (fun m => gain m.1 m.2) (MM ξ.1 ×ˢ MM ξ.2) m
  rw [gain_sq m.1 m.2 (p := fun w => ¬Hit2 (gain · · ≤ w) ξ) (fun w hw ⟨a, ha, h'⟩ => hw.not_ge (le_trans (h ha) h'))
    fun w hw => le_of_not_ge fun h => hw ⟨m, hm, h⟩]
  --> ⊢ … ≤ (m.1.x + m.2.x) ^ 2 / 2 - box.real {x | (x.1 < m.1.z ∧ x.2 < m.1.x) ∧ x.1 < m.2.z ∧ x.1 - x.2 < m.2.x}
  refine sub_le_sub ?_ (pr_mono fun x h => ⟨⟨_, hm.1, h.1⟩, _, hm.2, h.2⟩)
  --> ⊢ (xlo ξ.1 + xlo ξ.2) ^ 2 / 2 ≤ (m.1.x + m.2.x) ^ 2 / 2
  gcongr
  --> ⊢ 0 ≤ xlo ξ.1 + xlo ξ.2
  exacts [by clear * -; grind, (xlo_spec _).2 _ hm.1, (xlo_spec _).2 _ hm.2]

lemma inner_eq {H h : ℝ → ℝ} {P t : ℝ} (ht : t ∈ Icc 0 60) (hH : BM H) (h1 : ∀ u < 0, H u = P)
    (h2 : ∀ u > t, H u = h u) (h3 : ∀ u > 60, H u = 0) :
    (∫ u in -60..60, H u * H (t - u)) / 2 = P * (∫ u in t..60, h u) + vconv H H t / 2 := by
  have hi : BM fun u => H u * H (t - u) := by fun_prop
  have k (a b c) := (intervalIntegral.integral_add_adjacent_intervals (a := a) (b := b) (c := c) hi.ii hi.ii).symm
  --> k : ∀ (a b c : ℝ), ∫ (x : ℝ) in a..c, H x * H (t - x) = (∫ (x : ℝ) in a..b, H x * H (t - x)) + ∫ (x : ℝ) in b..c, H x * H (t - x)
  rw [k (-60) t, k (-60) 0, k (-60) (t - 60),
    intervalIntegral.integral_congr_Ioo_of_le ht.2 (g := fun u => P * h u) fun u hu => by
      --> u : ℝ;  hu : u ∈ Ioo t 60  ⊢ H u * H (t - u) = (fun u => P * h u) u
      rw [h2 u hu.1, h1 _ (sub_neg.2 hu.1), mul_comm],
    intervalIntegral.integral_congr_Ioo_of_le (sub_nonpos.2 ht.2) (g := fun u => P * h (t - u)) fun u hu => by
      --> u : ℝ;  hu : u ∈ Ioo (t - 60) 0  ⊢ H u * H (t - u) = (fun u => P * h (t - u)) u
      rw [h1 u hu.2, h2 _ (by linarith [hu.2])],
    intervalIntegral.integral_congr_Ioo_of_le (a := -60) (by linarith [ht.1]) (g := fun _ => 0) fun u hu => by
      --> u : ℝ;  hu : u ∈ Ioo (-60) (t - 60)  ⊢ H u * H (t - u) = (fun x => 0) u
      rw [h3 (t - u) (by linarith [hu.2]), mul_zero]]
  --> ⊢ ((((∫ (x : ℝ) in -60..t - 60, 0) + ∫ (x : ℝ) in t - 60..0, P * h (t - x)) + ∫ (x : ℝ) in 0..t, H x * H (t - x)) + ∫ (x : ℝ) in t..60, P * h x) / 2 = …
  simp [vconv, mul_comm (H (t - _))]; /-> ⊢ (((P * ∫ (x : ℝ) in t..60, h x) + ∫ (x : ℝ) in 0..t, H x * H (t - x)) + P * ∫ (x : ℝ) in t..60, h x) / 2 = (P * ∫ (x : ℝ) in t..60, h x) + (∫ (v : ℝ) in 0..t, H v * H (t - v)) / 2 -/ ring

lemma vconv_mono {f g : ℝ → ℝ} {t : ℝ} (ht : 0 ≤ t) (h : ∀ u ∈ Icc 0 t, f u ∈ Icc 0 (g u))
    (hi : IntervalIntegrable (fun u => g (t - u) * g u) volume 0 t) : vconv f f t ≤ vconv g g t := by
  simp only [vconv, intervalIntegral.integral_of_le ht]
  --> ⊢ ∫ (v : ℝ) in Ioc 0 t, f (t - v) * f v ∂volume ≤ ∫ (v : ℝ) in Ioc 0 t, g (t - v) * g v ∂volume
  refine integral_mono_of_nonneg ?_ hi.1 ?_ <;> filter_upwards [ae_restrict_mem measurableSet_Ioc] with u hu <;>
    have h1 := h u (by grind) <;> have h2 := h (t - u) (by grind)
  --> u : ℝ;  hu : u ∈ Ioc 0 t;  h1 : f u ∈ Icc 0 (g u);  h2 : f (t - u) ∈ Icc 0 (g (t - u))
  --> ⊢ 0 u ≤ f (t - u) * f u
  exacts [mul_nonneg h2.1 h1.1, mul_le_mul h2.2 h1.2 h1.1 (h2.1.trans h2.2)]

lemma bm_inner {H : ℝ → ℝ → ℝ} (h : BM fun x : ℝ × ℝ => H x.1 x.2) :
    BM fun t => (∫ u in -60..60, H t u * H t (t - u)) / 2 := by
  simp only [intervalIntegral.integral_of_le (show (-60 : ℝ) ≤ 60 by simp)]
  --> ⊢ BM fun t => (∫ (u : ℝ) in Ioc (-60) 60, H t u * H t (t - u) ∂volume) / 2
  exact (bm_int (h.mul (h.comp (k := fun x : ℝ × ℝ => (x.1, x.1 - x.2)) (by fun_prop)))).div 2

lemma continuous_tail {f : ℝ → ℝ} (h : ∀ a b, IntervalIntegrable f volume a b) :
    Continuous fun t => ∫ u in t..60, f u := by
  simpa [← intervalIntegral.integral_symm] using (intervalIntegral.continuous_primitive h 60).fun_neg

@[fun_prop] lemma continuous_nlo : Continuous nlo := continuous_tail fun _ _ => (pr_anti PP).intervalIntegrable
@[fun_prop] lemma continuous_nhi : Continuous nhi := continuous_tail fun _ _ => (pr_anti PP).intervalIntegrable

lemma V1_mono {f g : ℝ → ℝ} (h : ∀ t ∈ Icc 0 60, f t ≤ g t) (h0 : 0 ≤ f 0) (hf : Continuous f := by fun_prop)
    (hg : Continuous g := by fun_prop) : V1 f ≤ V1 g := by
  grw [V1, V1, intervalIntegral.integral_mono_on (by simp) cii cii h, h 0 (by simp)]

namespace Curve
variable (c : Curve)

@[fun_prop] lemma continuous_N : Continuous c.N := continuous_tail fun _ _ => cii

def W (n : ℝ → ℝ) : ℝ := ∫ t in 0..60, c.p t * n t + fC (c.p t) (c.q t) t

lemma value_lo (hp : PLo c.p) (h : ∀ t ∈ Ico 0 60, ∀ u ∈ Icc 0 t, fH (c.p t) (c.q t) u ≤ Hlo t u) {n : ℝ → ℝ}
    (hc : Continuous n) (hn : ∀ t ∈ Icc 0 60, n t ≤ c.N t) (h0 : 0 ≤ n 0) : V1 n ≤ V1 nlo ∧ c.W n ≤ V2 Hlo := by
  have h1 {t} (ht : t ∈ Icc 0 60) : n t ≤ nlo t := (hn t ht).trans <|
    intervalIntegral.integral_mono_on_of_le_Ioo ht.2 cii (pr_anti PP).intervalIntegrable fun u hu =>
      (h u (by grind) u (by grind)).trans (pr_mono (by clear * -; /-> u : ℝ  ⊢ ∀ (x : Ω), (∀ m ∈ MM x, u < m.z ∧ u < m.x) → u < xlo x -/ grind))
  have h2 : BM fun x : ℝ × ℝ => Hlo x.1 x.2 := bm_pr (measurable_all.comp MeasurableEquiv.prodAssoc.measurable)
  refine ⟨V1_mono @h1 h0, intervalIntegral.integral_mono_on_of_le_Ioo (by simp) cii (bm_inner h2).ii fun t ht => ?_⟩
  --> t : ℝ;  ht : t ∈ Ioo 0 60
  --> ⊢ c.p t * n t + fC (c.p t) (c.q t) t ≤ (∫ (u : ℝ) in -60..60, Hlo t u * Hlo t (t - u)) / 2
  replace ht := Ioo_subset_Ico_self ht
  --> ht : t ∈ Ico 0 60
  have ht' := Ico_subset_Icc_self ht
  --> ht' : t ∈ Icc 0 60
  have G := c.good t ht'
  --> G : Good (c.p t) (c.q t) t
  have h3 : BM (Hlo t) := h2.comp measurable_prodMk_left
  rw [inner_eq ht' h3 (P := PP.real {ξ | ∀ m ∈ MM ξ, t < m.z}) (h := fun u => PP.real {ξ | u < xlo ξ})
    (fun u hu => pr_congr (by clear * - hu; grind)) (fun u hu => pr_congr (by clear * - hu; /-> u : ℝ;  hu : u > t  ⊢ ∀ (x : Ω), (∀ m ∈ MM x, t < m.z ∧ u < m.x) ↔ u < xlo x -/ grind))
    fun u hu => pr_false fun ξ h => by have := h _ (MM_nonempty ξ).some_mem; clear * - this hu; /-> u : ℝ;  hu : u > 60;  ξ : Ω;  this : t < ⋯.some.z ∧ u < ⋯.some.x  ⊢ False -/ grind]
  --> ⊢ c.p t * n t + fC (c.p t) (c.q t) t ≤ (PP.real {ξ | ∀ m ∈ MM ξ, t < m.z} * ∫ (u : ℝ) in t..60, PP.real {ξ | u < xlo ξ}) + vconv (Hlo t) (Hlo t) t / 2
  refine add_le_add (mul_le_mul_of_nonneg (hp t ht) (h1 ht') G.p_pos.le
    (intervalIntegral.integral_nonneg ht'.2 (by simp))) ?_
  --> ⊢ fC (c.p t) (c.q t) t ≤ vconv (Hlo t) (Hlo t) t / 2
  linarith [vconv_fH (c.p t) (c.q t) t,
    vconv_mono ht.1 (fun u hu => ⟨G.H_nonneg u hu, h t ht u hu⟩) (BM.ii (.mul (h3.comp (by fun_prop)) h3))]

lemma value_hi (hp : PHi c.p) (h : ∀ t ∈ Ico 0 60, ∀ u ∈ Icc 0 t, Hhi t u ≤ fH (c.p t) (c.q t) u) {n : ℝ → ℝ}
    (hc : Continuous n) (hn : ∀ t ∈ Icc 0 60, c.N t ≤ n t) : V1 nhi ≤ V1 n ∧ V2 Hhi ≤ c.W n := by
  have h1 {t} (ht : t ∈ Icc 0 60) : nhi t ≤ n t := (hn t ht).trans' <|
    intervalIntegral.integral_mono_on_of_le_Ioo ht.2 (pr_anti PP).intervalIntegrable cii fun u hu =>
      (h u (by grind) u (by grind)).trans' (pr_mono (by clear * -; /-> u : ℝ  ⊢ ∀ (x : Ω), u < xhi x → ∃ m ∈ MM x, u < m.z ∧ u < m.x -/ grind))
  have h2 : BM fun x : ℝ × ℝ => Hhi x.1 x.2 := bm_pr (measurable_ex.comp MeasurableEquiv.prodAssoc.measurable)
  refine ⟨V1_mono @h1 (intervalIntegral.integral_nonneg (by simp) (by simp)),
    intervalIntegral.integral_mono_on_of_le_Ioo (by simp) (bm_inner h2).ii cii fun t ht => ?_⟩
  --> t : ℝ;  ht : t ∈ Ioo 0 60
  --> ⊢ (∫ (u : ℝ) in -60..60, Hhi t u * Hhi t (t - u)) / 2 ≤ c.p t * n t + fC (c.p t) (c.q t) t
  replace ht := Ioo_subset_Ico_self ht
  --> ht : t ∈ Ico 0 60
  have ht' := Ico_subset_Icc_self ht
  --> ht' : t ∈ Icc 0 60
  have h3 : BM (Hhi t) := h2.comp measurable_prodMk_left
  rw [inner_eq ht' h3 (P := PP.real {ξ | t < zhi ξ}) (h := fun u => PP.real {ξ | u < xhi ξ})
    (fun u hu => pr_congr (by clear * - hu; grind)) (fun u hu => pr_congr (by clear * - hu; /-> u : ℝ;  hu : u > t  ⊢ ∀ (x : Ω), (∃ m ∈ MM x, t < m.z ∧ u < m.x) ↔ u < xhi x -/ grind))
    fun u hu => pr_false (by clear * - hu; /-> u : ℝ;  hu : u > 60  ⊢ ∀ (x : Ω), ¬∃ m ∈ MM x, t < m.z ∧ u < m.x -/ grind)]
  --> ⊢ (PP.real {ξ | t < zhi ξ} * ∫ (u : ℝ) in t..60, PP.real {ξ | u < xhi ξ}) + vconv (Hhi t) (Hhi t) t / 2 ≤ c.p t * n t + fC (c.p t) (c.q t) t
  refine add_le_add (mul_le_mul (hp t ht) (h1 ht') (intervalIntegral.integral_nonneg ht'.2 (by simp))
    (c.good t ht').p_pos.le) ?_
  --> ⊢ vconv (Hhi t) (Hhi t) t / 2 ≤ fC (c.p t) (c.q t) t
  linarith [vconv_fH (c.p t) (c.q t) t, vconv_mono (f := Hhi t) ht.1 (fun u hu => ⟨measureReal_nonneg, h t ht u hu⟩) cii]

end Curve

end St

end
end

section -- S.Chain





/-! The bootstrap along the 66 barriers. -/
set_option autoImplicit false
noncomputable section
namespace St
open Numerics (sgn scale)
open Set

def Dom (k : ℕ) : Prop := ∀ s ∈ Ico 0 60, ∃ x ∈ II, tf k x < 60 ∧
  nhi s ≤ Real.log (0.75 / (scale k * fn k 2 x)) - fK (fn k 1 x) (fn k 1 x * (scale k * fn k 2 x)) (tf k x) -
    fH (fn k 1 x) (fn k 1 x * (scale k * fn k 2 x)) (tf k x) * (s - tf k x)

def Fits (k : ℕ) (c : Curve) : Prop := ∀ x ∈ II, c.p (tf k x) = fn k 1 x ∧ c.q (tf k x) = fn k 1 x * fn k 3 x ∧
  c.n (tf k x) = Real.log (0.75 / fn k 3 x) - fK (fn k 1 x) (fn k 1 x * fn k 3 x) (tf k x) ∧
  0 < sgn k * c.η' (tf k x)

lemma fK_zero (p q : ℝ) : fK p q 0 = 0 := by simp [fK, fW]

lemma end_pos {p r : ℝ} (G : Good p (p * r) 60) (hp : p < 1e-25) (hr : r ≤ 0.75 - 6e-24) :
    0 < Real.log (0.75 / r) - fK p (p * r) 60 := by
  have := pos_of_mul_pos_right G.q_pos G.p_pos.le
  --> this : 0 < r
  grw [← Real.one_sub_inv_le_log_of_pos (by positivity), inv_div, fK, ← G.W_nonneg, hr, hp.le]
  --> ⊢ 0 < 1 - (0.75 - 6e-24) / 0.75 - (1e-25 * 60 - 0)
  norm_num

variable (F : Facts) {j k : ℕ}
include F

lemma exists_fits (hk : k < 66) : ∃ c, Fits k c := by
  refine ((clock F hk).curve (c1_fn k 1) (c1_fn k 3) 1 fun x hx => by simpa using (good_at F hk hx).2).imp
    fun c h x hx => ?_
  --> c : Curve;  x : ℝ;  hx : x ∈ II
  --> ⊢ c.p (tf k x) = fn k 1 x ∧ c.q (tf k x) = fn k 1 x * fn k 3 x ∧ c.n (tf k x) = Real.log (0.75 / fn k 3 x) - fK (fn k 1 x) (fn k 1 x * fn k 3 x) (tf k x) ∧ 0 < sgn k * c.η' (tf k x)
  simp only [h x hx, one_mul, true_and, ← mul_div_assoc]
  --> ⊢ 0 < sgn k * (-dfn k 1 x * fn k 3 x * tf k x * (1 - fn k 3 x * Ser 1 0 (fn k 1 x * tf k x) (fn k 1 x * fn k 3 x * tf k x)) - dfn k 3 x * fρ (fn k 1 x) (fn k 1 x * fn k 3 x) (tf k x)) / (fn k 3 x * dtf k x)
  exact div_pos (bwd_sign F hk x hx) (mul_pos (r_mem F hk hx).2.2.1 ((clock F hk).pos x hx))

lemma exists_fwd (hk : k < 66) : ∃ c : Curve, (∀ x ∈ II, c.p (tf k x) = fn k 1 x ∧
    c.q (tf k x) = fn k 1 x * (scale k * fn k 2 x) ∧ c.n (tf k x) =
      Real.log (0.75 / (scale k * fn k 2 x)) - fK (fn k 1 x) (fn k 1 x * (scale k * fn k 2 x)) (tf k x)) ∧
    ∀ t ∈ Icc 0 60, c.p t < 1 ∧ c.p' t ≤ 0 ∧ 0 < sgn k * (c.Z t - (1 - c.p t)) ∧ 0 < -sgn k * c.η' t := by
  refine ((clock F hk).curve (c1_fn k 1) (c1_fn k 2) _ fun x hx => (good_at F hk hx).1).imp
    fun c h => ⟨fun x hx => by simp only [h x hx, true_and], (clock F hk).all fun x hx => ?_⟩
  --> c : Curve;  x : ℝ;  hx : x ∈ II
  --> ⊢ c.p (tf k x) < 1 ∧ c.p' (tf k x) ≤ 0 ∧ 0 < sgn k * (c.Z (tf k x) - (1 - c.p (tf k x))) ∧ 0 < -sgn k * c.η' (tf k x)
  simp only [h x hx, add_sub_cancel_left, ← mul_div_assoc]
  have h1 := (clock F hk).pos x hx
  --> h1 : 0 < dtf k x  ⊢ (long)
  have h2 := (r_mem F hk hx).1
  --> h2 : 0 < fn k 2 x  ⊢ (long)
  obtain ⟨h3, h4⟩ := p_mem F hk hx
  --> h3 : 0 < fn k 1 x;  h4 : fn k 1 x < 1  ⊢ (long)
  exact ⟨h4, (div_neg_of_neg_of_pos (neg_pos.1 (dp_neg F hk x hx)) h1).le,
    div_pos (Z_sign F hk x hx) (by positivity), div_pos (fwd_sign F hk x hx) (by positivity)⟩

lemma dom_zero : Dom 0 := fun s hs => by
  --> ⊢ ∃ x ∈ II, tf 0 x < 60 ∧ nhi s ≤ Real.log (0.75 / (scale 0 * fn 0 2 x)) - fK (fn 0 1 x) (fn 0 1 x * (scale 0 * fn 0 2 x)) (tf 0 x) - fH (fn 0 1 x) (fn 0 1 x * (scale 0 * fn 0 2 x)) (tf 0 x) * (s - tf 0 x)
  refine ⟨-1, by simp, by simp [tf_left], ?_⟩
  --> ⊢ nhi s ≤ Real.log (0.75 / (scale 0 * fn 0 2 (-1))) - fK (fn 0 1 (-1)) (fn 0 1 (-1) * (scale 0 * fn 0 2 (-1))) (tf 0 (-1)) - fH (fn 0 1 (-1)) (fn 0 1 (-1) * (scale 0 * fn 0 2 (-1))) (tf 0 (-1)) * (s - tf 0 (-1))
  have h1 := F.2.2.2.2.2.2.2.2.2.1
  --> h1 : 60 ≤ Real.log (0.75 / (scale 0 * Numerics.edge 0 2 (-1)))
  have G := (good_at F (k := 0) (x := -1) (by simp) (by simp)).1
  --> G : Good (fn 0 1 (-1)) (fn 0 1 (-1) * (scale 0 * fn 0 2 (-1))) (tf 0 (-1))
  rw [edge_left] at h1
  --> h1 : 60 ≤ Real.log (0.75 / (scale 0 * fn 0 2 (-1)))
  have h2 := hs.1
  --> h2 : 0 ≤ s
  grw [tf_left, fK_zero, ← h1, fH, ← G.J_nonneg ⟨le_rfl, G.t_nonneg⟩, (p_ends F (by simp)).2.2.le, nhi_eq hs.2.le,
    int_mono (g := fun _ => 60 - s) (by clear * - hs; /-> ⊢ ∀ (x : Ω), max (xhi x - s) 0 ≤ 60 - s -/ grind)]
  --> ⊢ ∫ (x : Ω), 60 - s ∂PP ≤ 60 - 0 - (1 - 0) * (s - 0)
  simp

lemma even_step (hj : j < 33) (hd : Dom (2 * j)) : ∃ c, Fits (2 * j) c ∧ PLo c.p ∧ c.n 0 ≤ nlo 0 ∧
    ∀ t ∈ Ico 0 60, ∀ u ∈ Icc 0 t, fH (c.p t) (c.q t) u ≤ Hlo t u := by
  have hk : 2 * j < 66 := by omega
  have hs : sgn (2 * j) = 1 := by simp [sgn]
  have he := F.2.2.2.2.2.2.2.1 j hj
  --> he : Numerics.edge (2 * j) 1 (-1) ≤ 1 - 1e-25 ∧ scale (2 * j) * Numerics.edge (2 * j) 2 1 ≤ 0.75 - 6e-24 ∧ 0.75 < Numerics.edge (2 * j) 3 1
  simp only [edge_left, edge_right] at he
  --> he : fn (2 * j) 1 (-1) ≤ 1 - 1e-25 ∧ scale (2 * j) * fn (2 * j) 2 1 ≤ 0.75 - 6e-24 ∧ 0.75 < fn (2 * j) 3 1
  generalize 2 * j = k at *
  --> k : ℕ;  hd : Dom k;  hk : k < 66;  hs : sgn k = 1
  --> he : fn k 1 (-1) ≤ 1 - 1e-25 ∧ scale k * fn k 2 1 ≤ 0.75 - 6e-24 ∧ 0.75 < fn k 3 1
  --> ⊢ ∃ c, Fits k c ∧ PLo c.p ∧ c.n 0 ≤ nlo 0 ∧ ∀ t ∈ Ico 0 60, ∀ u ∈ Icc 0 t, fH (c.p t) (c.q t) u ≤ Hlo t u
  obtain ⟨c, h1, h2⟩ := exists_fwd F hk
  --> c : Curve
  --> h1 : ∀ x ∈ II, c.p (tf k x) = fn k 1 x ∧ c.q (tf k x) = fn k 1 x * (scale k * fn k 2 x) ∧ c.n (tf k x) = Real.log (0.75 / (scale k * fn k 2 x)) - fK (fn k 1 x) (fn k 1 x * (scale k * fn k 2 x)) (tf k x)
  --> h2 : ∀ t ∈ Icc 0 60, c.p t < 1 ∧ c.p' t ≤ 0 ∧ 0 < sgn k * (c.Z t - (1 - c.p t)) ∧ 0 < -sgn k * c.η' t
  have hp : PLo c.p := by
    refine c.step4 (fun s h => ?_) ?_ ?_ fun t ht => ?_
    --> s : ℝ;  h : s ∈ Ico 0 60  ⊢ ∃ t ∈ Ico 0 60, nhi s ≤ c.n t - c.h t * (s - t)
    · obtain ⟨x, hx, k1, k2⟩ := hd s h
      --> x : ℝ;  hx : x ∈ II;  k1 : tf k x < 60
      --> k2 : nhi s ≤ Real.log (0.75 / (scale k * fn k 2 x)) - fK (fn k 1 x) (fn k 1 x * (scale k * fn k 2 x)) (tf k x) - fH (fn k 1 x) (fn k 1 x * (scale k * fn k 2 x)) (tf k x) * (s - tf k x)
      exact ⟨_, ⟨((clock F hk).mem hx).1, k1⟩, by simpa only [Curve.h, h1 x hx]⟩
    --> ⊢ c.p 0 ≤ 1 - eps
    · rw [← tf_left k, (h1 _ (by simp)).1]; /-> ⊢ fn k 1 (-1) ≤ 1 - eps -/ exact he.1
    --> ⊢ 0 ≤ c.n 60
    · rw [← tf_right k, (h1 _ (by simp)).2.2, tf_right]
      --> ⊢ 0 ≤ Real.log (0.75 / (scale k * fn k 2 1)) - fK (fn k 1 1) (fn k 1 1 * (scale k * fn k 2 1)) 60
      exact (end_pos (tf_right k ▸ (good_at F hk (by simp)).1) (p_ends F hk).2.1 he.2.1).le
    --> t : ℝ;  ht : t ∈ Icc 0 60  ⊢ c.p t < 1 ∧ c.p' t ≤ 0 ∧ 1 - c.p t ≤ c.Z t ∧ c.η' t ≤ 0
    · have := h2 t ht
      --> this : c.p t < 1 ∧ c.p' t ≤ 0 ∧ 0 < sgn k * (c.Z t - (1 - c.p t)) ∧ 0 < -sgn k * c.η' t
      rw [hs] at this
      --> this : c.p t < 1 ∧ c.p' t ≤ 0 ∧ 0 < 1 * (c.Z t - (1 - c.p t)) ∧ 0 < -1 * c.η' t
      and_intros <;> linarith
  obtain ⟨d, hd⟩ := exists_fits F hk
  --> d : Curve;  hd : Fits k d
  have h3 : ∀ t ∈ Icc 0 60, d.p t = c.p t := (clock F hk).all fun x hx => by simp only [hd x hx, h1 x hx]
  replace hp : PLo d.p := fun t ht => h3 t (Ico_subset_Icc_self ht) ▸ hp t ht
  have h4 : ∀ t ∈ Icc 0 60, d.p t * t ≤ 1.22 ∧ fW (d.p t) (d.q t) t ≤ 0.58 :=
    (clock F hk).all fun x hx => by simpa only [hd x hx] using small_at F hk hs hx
  have h5 (t) := d.step1 (t := t) hp h4 ((clock F hk).all fun x hx => by simpa [hs] using (hd x hx).2.2.2.le) (by
    --> t : ℝ  ⊢ d.n 60 < 0
    rw [← tf_right k, (hd _ (by simp)).2.2.1]
    --> ⊢ Real.log (0.75 / fn k 3 1) - fK (fn k 1 1) (fn k 1 1 * fn k 3 1) (tf k 1) < 0
    have : 0 < fn k 3 1 := by linarith
    grw [← (good_at F hk (by simp)).2.K_nonneg, sub_zero]
    --> ⊢ Real.log (0.75 / fn k 3 1) < 0
    exact Real.log_neg (by positivity) ((div_lt_one this).2 he.2.2))
  --> h5 : ∀ t ∈ Icc 0 60, d.n t ≤ nlo t
  exact ⟨d, hd, hp, h5 0 (by simp), fun t ht u =>
    d.level_lo hp ht (h4 t (Ico_subset_Icc_self ht)) (h5 t (Ico_subset_Icc_self ht))⟩

lemma odd_step (hj : j < 33) (hd : Dom (2 * j)) :
    ∃ c, Fits (2 * j + 1) c ∧ PHi c.p ∧ ∀ t ∈ Icc 0 60, nhi t ≤ c.n t := by
  obtain ⟨b, hb, -, h0, -⟩ := even_step F hj hd
  --> b : Curve;  hb : Fits (2 * j) b;  h0 : b.n 0 ≤ nlo 0
  nth_rw 1 [← tf_left (2 * j), (hb _ (by simp)).2.2.1, tf_left, fK_zero] at h0
  --> h0 : Real.log (0.75 / fn (2 * j) 3 (-1)) - 0 ≤ nlo 0
  have hk : 2 * j + 1 < 66 := by omega
  have hs : sgn (2 * j + 1) = -1 := by simp [sgn, pow_succ]
  have he := F.2.2.2.2.2.2.2.2.1 j hj
  --> he : 1 - 1e-25 ≤ Numerics.edge (2 * j + 1) 1 (-1) ∧ Numerics.edge (2 * j + 1) 3 1 ≤ 0.75 - 6e-24 ∧ Numerics.edge (2 * j) 3 (-1) ≤ scale (2 * j + 1) * Numerics.edge (2 * j + 1) 2 (-1)
  simp only [edge_left, edge_right] at he
  --> he : 1 - 1e-25 ≤ fn (2 * j + 1) 1 (-1) ∧ fn (2 * j + 1) 3 1 ≤ 0.75 - 6e-24 ∧ fn (2 * j) 3 (-1) ≤ scale (2 * j + 1) * fn (2 * j + 1) 2 (-1)
  generalize 2 * j + 1 = k at *
  --> k : ℕ;  hk : k < 66;  hs : sgn k = -1
  --> he : 1 - 1e-25 ≤ fn k 1 (-1) ∧ fn k 3 1 ≤ 0.75 - 6e-24 ∧ fn (2 * j) 3 (-1) ≤ scale k * fn k 2 (-1)
  --> ⊢ ∃ c, Fits k c ∧ PHi c.p ∧ ∀ t ∈ Icc 0 60, nhi t ≤ c.n t
  obtain ⟨c, h1, h2⟩ := exists_fwd F hk
  --> c : Curve
  --> h1 : ∀ x ∈ II, c.p (tf k x) = fn k 1 x ∧ c.q (tf k x) = fn k 1 x * (scale k * fn k 2 x) ∧ c.n (tf k x) = Real.log (0.75 / (scale k * fn k 2 x)) - fK (fn k 1 x) (fn k 1 x * (scale k * fn k 2 x)) (tf k x)
  --> h2 : ∀ t ∈ Icc 0 60, c.p t < 1 ∧ c.p' t ≤ 0 ∧ 0 < sgn k * (c.Z t - (1 - c.p t)) ∧ 0 < -sgn k * c.η' t
  have hp : PHi c.p := by
    refine c.step2 (h0.trans' ?_) ?_ fun t ht => ?_
    --> ⊢ c.n 0 ≤ Real.log (0.75 / fn (2 * j) 3 (-1)) - 0
    · have k1 := (r_mem F (k := 2 * j) (x := -1) (by omega) (by simp)).2.2.1
      --> k1 : 0 < fn (2 * j) 3 (-1)
      rw [← tf_left k, (h1 _ (by simp)).2.2, tf_left, fK_zero]
      --> ⊢ Real.log (0.75 / (scale k * fn k 2 (-1))) - 0 ≤ Real.log (0.75 / fn (2 * j) 3 (-1)) - 0
      exact sub_le_sub_right (Real.log_le_log (div_pos (by norm_num) (k1.trans_le he.2.2))
        (div_le_div_of_nonneg_left (by norm_num) k1 he.2.2)) _
    --> ⊢ 1 - eps ≤ c.p 0
    · rw [← tf_left k, (h1 _ (by simp)).1]; /-> ⊢ 1 - eps ≤ fn k 1 (-1) -/ exact he.1
    --> t : ℝ;  ht : t ∈ Icc 0 60  ⊢ c.p t < 1 ∧ c.Z t ≤ 1 - c.p t ∧ 0 < c.η' t
    · have := h2 t ht
      --> this : c.p t < 1 ∧ c.p' t ≤ 0 ∧ 0 < sgn k * (c.Z t - (1 - c.p t)) ∧ 0 < -sgn k * c.η' t
      rw [hs] at this
      --> this : c.p t < 1 ∧ c.p' t ≤ 0 ∧ 0 < -1 * (c.Z t - (1 - c.p t)) ∧ 0 < - -1 * c.η' t
      and_intros <;> linarith
  obtain ⟨d, hd⟩ := exists_fits F hk
  --> d : Curve;  hd : Fits k d
  have h3 : ∀ t ∈ Icc 0 60, d.p t = c.p t := (clock F hk).all fun x hx => by simp only [hd x hx, h1 x hx]
  replace hp : PHi d.p := fun t ht => h3 t (Ico_subset_Icc_self ht) ▸ hp t ht
  refine ⟨d, hd, hp, fun t => d.step3 hp ((clock F hk).all fun x hx => by simpa [hs] using (hd x hx).2.2.2.le) ?_⟩
  --> t : ℝ  ⊢ 0 < d.n 60
  rw [← tf_right k, (hd _ (by simp)).2.2.1, tf_right]
  --> ⊢ 0 < Real.log (0.75 / fn k 3 1) - fK (fn k 1 1) (fn k 1 1 * fn k 3 1) 60
  exact end_pos (tf_right k ▸ (good_at F hk (by simp)).2) (p_ends F hk).2.1 he.2.1

lemma dom_all (hj : j < 33) : Dom (2 * j) := by
  induction j with
  --> hj : 0 < 33  ⊢ Dom (2 * 0)
  | zero => exact dom_zero F
  | succ j ih =>
    --> ih : j < 33 → Dom (2 * j);  hj : j + 1 < 33  ⊢ Dom (2 * (j + 1))
    obtain ⟨c, h1, -, h2⟩ := odd_step F (by omega) (ih (by omega))
    --> c : Curve;  h1 : Fits (2 * j + 1) c;  h2 : ∀ t ∈ Icc 0 60, nhi t ≤ c.n t
    have hk : 2 * (j + 1) < 66 := by omega
    have hl : 2 * j + 1 < 66 := by omega
    have h3 := tan_sign F hk (j := j) rfl rfl
    generalize 2 * (j + 1) = k at *
    --> k : ℕ;  hk : k < 66
    --> h3 : ∀ x ∈ II, 0 < fn (2 * j + 1) 3 x * (1 + fK (fn (2 * j + 1) 1 x) (fn (2 * j + 1) 1 x * fn (2 * j + 1) 3 x) (tf (2 * j + 1) x) - fK (fn k 1 x) (fn k 1 x * (scale k * fn k 2 x)) (tf k x) - (tf (2 * j + 1) x - tf k x) * fH (fn k 1 x) (fn k 1 x * (scale k * fn k 2 x)) (tf k x)) - scale k * fn k 2 x
    --> ⊢ Dom k
    generalize 2 * j + 1 = l at *
    --> l : ℕ;  h1 : Fits l c;  hl : l < 66
    --> h3 : ∀ x ∈ II, 0 < fn l 3 x * (1 + fK (fn l 1 x) (fn l 1 x * fn l 3 x) (tf l x) - … - (tf l x - tf k x) * …) - scale k * fn k 2 x
    intro s hs
    --> s : ℝ;  hs : s ∈ Ico 0 60
    --> ⊢ ∃ x ∈ II, tf k x < 60 ∧ nhi s ≤ Real.log (0.75 / (scale k * fn k 2 x)) - fK (fn k 1 x) (fn k 1 x * (scale k * fn k 2 x)) (tf k x) - fH (fn k 1 x) (fn k 1 x * (scale k * fn k 2 x)) (tf k x) * (s - tf k x)
    obtain ⟨x, hx, rfl⟩ := (clock F hl).onto (Ico_subset_Icc_self hs)
    --> x : ℝ;  hx : x ∈ II;  hs : tf l x ∈ Ico 0 60
    --> ⊢ ∃ x_1 ∈ II, tf k x_1 < 60 ∧ nhi (tf l x) ≤ Real.log (0.75 / (scale k * fn k 2 x_1)) - fK (fn k 1 x_1) (fn k 1 x_1 * (scale k * fn k 2 x_1)) (tf k x_1) - fH (fn k 1 x_1) (fn k 1 x_1 * (scale k * fn k 2 x_1)) (tf k x_1) * (tf l x - tf k x_1)
    refine ⟨x, hx, ?_, (h2 _ (Ico_subset_Icc_self hs)).trans ?_⟩
    --> ⊢ tf k x < 60
    · rw [← tf_right k, (clock F hk).strictMono.lt_iff_lt hx (by simp),
        ← (clock F hl).strictMono.lt_iff_lt hx (by simp), tf_right]
      --> ⊢ tf l x < 60
      exact hs.2
    --> ⊢ c.n (tf l x) ≤ Real.log (0.75 / (scale k * fn k 2 x)) - fK (fn k 1 x) (fn k 1 x * (scale k * fn k 2 x)) (tf k x) - fH (fn k 1 x) (fn k 1 x * (scale k * fn k 2 x)) (tf k x) * (tf l x - tf k x)
    have k1 := (r_mem F hk hx).2.1.1
    --> k1 : 0 < scale k * fn k 2 x
    have k2 := (r_mem F hl hx).2.2.1
    --> k2 : 0 < fn l 3 x
    have k3 := Real.log_le_sub_one_of_pos (div_pos k1 k2)
    --> k3 : Real.log (scale k * fn k 2 x / fn l 3 x) ≤ scale k * fn k 2 x / fn l 3 x - 1
    rw [Real.log_div k1.ne' k2.ne'] at k3
    --> k3 : Real.log (scale k * fn k 2 x) - Real.log (fn l 3 x) ≤ scale k * fn k 2 x / fn l 3 x - 1
    rw [(h1 x hx).2.2.1, Real.log_div (by norm_num) k1.ne', Real.log_div (by norm_num) k2.ne']
    --> ⊢ Real.log 0.75 - Real.log (fn l 3 x) - fK (fn l 1 x) (fn l 1 x * fn l 3 x) (tf l x) ≤ Real.log 0.75 - Real.log (scale k * fn k 2 x) - … - …
    linarith [(div_lt_iff₀' k2).2 (sub_pos.1 (h3 x hx))]

lemma Fits.value {c : Curve} (h : Fits k c) (hk : k < 66) (hk' : 64 ≤ k) : ∃ n, Continuous n ∧ n 0 = fn k 4 (-1) ∧
    (∀ t ∈ Icc 0 60, sgn k * n t ≤ sgn k * (c.N t + fn k 4 1)) ∧
    sgn k * Numerics.plus k ≤ sgn k * V1 n ∧ sgn k * Numerics.minus k ≤ sgn k * c.W n := by
  obtain ⟨X, X', hX, h0⟩ := (clock F hk).inverse
  --> X X' : ℝ → ℝ;  hX : C1 X X';  h0 : ∀ x ∈ II, X (tf k x) = x ∧ X' (tf k x) = (dtf k x)⁻¹
  obtain ⟨h1, h2, h3⟩ := int_sign F hk hk'
  --> h1 : ∀ x ∈ II, 0 < sgn k * (dfn k 4 x + dtf k x * fH (fn k 1 x) (fn k 1 x * fn k 3 x) (tf k x))
  --> h2 : ∀ x ∈ II, 0 < sgn k * (dtf k x * fn k 4 x - dfn k 5 x)
  --> h3 : ∀ x ∈ II, 0 < sgn k * (dtf k x * (fn k 1 x * fn k 4 x + fC (fn k 1 x) (fn k 1 x * fn k 3 x) (tf k x)) - dfn k 6 x)
  have hc := hX.c
  --> hc : Continuous X
  have k0 : X 0 = -1 := tf_left k ▸ (h0 _ (by simp)).1
  have k1 := (clock F hk).integral (x := -1) (s := sgn k) (g := fun t => fn k 4 (X t)) (c1_fn k 5) (by fun_prop)
    (fun x hx => by simpa only [h0 x hx] using h2 x hx) (by simp)
  --> k1 : sgn k * (fn k 5 1 - fn k 5 (-1)) ≤ sgn k * ∫ (t : ℝ) in tf k (-1)..60, fn k 4 (X t)
  have k2 := (clock F hk).integral (x := -1) (s := sgn k) (g := fun t => c.p t * fn k 4 (X t) + fC (c.p t) (c.q t) t)
    (c1_fn k 6) (by fun_prop) (fun x hx => by simpa only [h0 x hx, h x hx] using h3 x hx) (by simp)
  --> k2 : sgn k * (fn k 6 1 - fn k 6 (-1)) ≤ sgn k * ∫ (t : ℝ) in tf k (-1)..60, c.p t * fn k 4 (X t) + fC (c.p t) (c.q t) t
  rw [tf_left] at k1 k2
  --> k1 : sgn k * (fn k 5 1 - fn k 5 (-1)) ≤ sgn k * ∫ (t : ℝ) in 0..60, fn k 4 (X t)
  --> k2 : sgn k * (fn k 6 1 - fn k 6 (-1)) ≤ sgn k * ∫ (t : ℝ) in 0..60, c.p t * fn k 4 (X t) + fC (c.p t) (c.q t) t
  simp only [Numerics.plus, Numerics.minus, edge_left, edge_right]
  --> ⊢ ∃ n, Continuous n ∧ n 0 = fn k 4 (-1) ∧ … ∧ sgn k * (fn k 5 1 - fn k 5 (-1) + fn k 4 (-1) ^ 2 / 2) ≤ sgn k * V1 n ∧ sgn k * (fn k 6 1 - fn k 6 (-1)) ≤ sgn k * c.W n
  refine ⟨fun t => fn k 4 (X t), by fun_prop, congrArg _ k0, (clock F hk).all fun x hx => ?_,
    by rw [V1, k0]; linarith, k2⟩
  --> x : ℝ;  hx : x ∈ II  ⊢ sgn k * (fun t => fn k 4 (X t)) (tf k x) ≤ sgn k * (c.N (tf k x) + fn k 4 1)
  have := (clock F hk).integral (s := -sgn k) (g := fun t => -c.h t) (c1_fn k 4) (by fun_prop)
    (fun x hx => by simp only [Curve.h, h x hx]; linarith [h1 x hx]) hx
  --> this : -sgn k * (fn k 4 1 - fn k 4 x) ≤ -sgn k * ∫ (t : ℝ) in tf k x..60, -c.h t
  rw [intervalIntegral.integral_neg] at this
  --> this : -sgn k * (fn k 4 1 - fn k 4 x) ≤ -sgn k * -∫ (x : ℝ) in tf k x..60, c.h x
  simp only [h0 x hx, Curve.N]
  --> ⊢ sgn k * fn k 4 x ≤ sgn k * ((∫ (u : ℝ) in tf k x..60, c.h u) + fn k 4 1)
  linarith

theorem tree_bounds : 2 * 0.47742562032148794017 ≤ valLo ∧ valHi ≤ 2 * 0.47742562032148794028 ∧
    PP.real {ξ | ∃ m ∈ MM ξ, 60 ≤ m.z} ≤ 1e-25 := by
  obtain ⟨c, c1, c2, -, c3⟩ := even_step F (j := 32) (by simp) (dom_all F (by simp))
  --> c : Curve;  c1 : Fits (2 * 32) c;  c2 : PLo c.p
  --> c3 : ∀ t ∈ Ico 0 60, ∀ u ∈ Icc 0 t, fH (c.p t) (c.q t) u ≤ Hlo t u
  obtain ⟨d, d1, d2, d3⟩ := odd_step F (j := 32) (by simp) (dom_all F (by simp))
  --> d : Curve;  d1 : Fits (2 * 32 + 1) d;  d2 : PHi d.p;  d3 : ∀ t ∈ Icc 0 60, nhi t ≤ d.n t
  obtain ⟨n, n1, n2, n3, n4⟩ := c1.value (k := 64) F (by simp) (by simp)
  --> n : ℝ → ℝ;  n1 : Continuous n;  n2 : n 0 = fn 64 4 (-1)
  --> n3 : ∀ t ∈ Icc 0 60, sgn 64 * n t ≤ sgn 64 * (c.N t + fn 64 4 1)
  --> n4 : sgn 64 * Numerics.plus 64 ≤ sgn 64 * V1 n ∧ sgn 64 * Numerics.minus 64 ≤ sgn 64 * c.W n
  obtain ⟨m, m1, -, m3, m4⟩ := d1.value (k := 65) F (by simp) (by simp)
  --> m : ℝ → ℝ;  m1 : Continuous m;  m3 : ∀ t ∈ Icc 0 60, sgn 65 * m t ≤ sgn 65 * (d.N t + fn 65 4 1)
  --> m4 : sgn 65 * Numerics.plus 65 ≤ sgn 65 * V1 m ∧ sgn 65 * Numerics.minus 65 ≤ sgn 65 * d.W m
  have h1 := F.2.2.2.2.2.2.2.2.2.2.1
  --> h1 : Numerics.edge 64 4 1 ≤ 0 ∧ 0 ≤ Numerics.edge 64 4 (-1) ∧ 0 ≤ Numerics.edge 65 4 1
  have h2 := F.2.2.2.2.2.2.2.2.2.2.2.1
  --> h2 : 0.47742562032148794017 ≤ Numerics.plus 64 - Numerics.minus 65 ∧ Numerics.plus 65 - Numerics.minus 64 ≤ 0.47742562032148794028
  simp only [edge_left, edge_right] at h1
  --> h1 : fn 64 4 1 ≤ 0 ∧ 0 ≤ fn 64 4 (-1) ∧ 0 ≤ fn 65 4 1
  rw [show sgn 64 = 1 by norm_num [sgn]] at n3 n4
  --> n3 : ∀ t ∈ Icc 0 60, 1 * n t ≤ 1 * (c.N t + fn 64 4 1)
  --> n4 : 1 * Numerics.plus 64 ≤ 1 * V1 n ∧ 1 * Numerics.minus 64 ≤ 1 * c.W n
  rw [show sgn 65 = -1 by norm_num [sgn]] at m3 m4
  --> m3 : ∀ t ∈ Icc 0 60, -1 * m t ≤ -1 * (d.N t + fn 65 4 1)
  --> m4 : -1 * Numerics.plus 65 ≤ -1 * V1 m ∧ -1 * Numerics.minus 65 ≤ -1 * d.W m
  have k1 := c.value_lo c2 c3 n1 (fun t ht => by linarith [n3 t ht]) (by linarith)
  --> k1 : V1 n ≤ V1 nlo ∧ c.W n ≤ V2 Hlo
  have k2 := d.value_hi d2 (fun t ht u => d.level_hi d2 ht (d3 t (Ico_subset_Icc_self ht))) m1
    fun t ht => by linarith [m3 t ht]
  --> k2 : V1 nhi ≤ V1 m ∧ V2 Hhi ≤ d.W m
  refine ⟨by linarith [le_valLo], by linarith [valHi_le], le_trans ?_ (p_ends F (k := 65) (by simp)).2.1.le⟩
  --> ⊢ PP.real {ξ | ∃ m ∈ MM ξ, 60 ≤ m.z} ≤ fn 65 1 1
  rw [← (d1 1 (by simp)).1, tf_right]
  --> ⊢ PP.real {ξ | ∃ m ∈ MM ξ, 60 ≤ m.z} ≤ d.p 60
  exact closure_minimal (t := {t | PP.real {ξ | ∃ m ∈ MM ξ, 60 ≤ m.z} ≤ d.p t})
    (fun t ht => (d2 t ht).trans' (pr_mono (by clear * - ht; /-> t : ℝ;  ht : t ∈ Ico 0 60  ⊢ ∀ (x : Ω), (∃ m ∈ MM x, 60 ≤ m.z) → t < zhi x -/ grind)))
    (isClosed_le continuous_const d.continuous_p) (show (60 : ℝ) ∈ closure (Ico 0 60) by simp)

end St

end
end

section -- S.Model


/-! The finite model, with weights scaled by the number of vertices, and lower limits. -/
set_option autoImplicit false
noncomputable section
namespace St
open MeasureTheory Filter Finset Topology
open ENNReal (ofReal)
open scoped ENNReal

def Lim (a : ℝ≥0∞) (u : ℕ → ℝ≥0∞) : Prop := a ≤ liminf u atTop

namespace Lim
variable {a b : ℝ≥0∞} {u v : ℕ → ℝ≥0∞} {α : Type} [MeasurableSpace α] {L : α → ℝ≥0∞} {f : ℕ → α → ℝ≥0∞}

lemma mono (h : Lim a u) (h' : ∀ᶠ n in atTop, u n ≤ v n) : Lim a v := le_trans h (liminf_le_liminf h')
lemma of_le (h' : b ≤ a) (h : Lim a u) : Lim b u := le_trans h' h
lemma of_tendsto (h : Tendsto u atTop (𝓝 a)) : Lim a u := h.liminf_eq.ge
lemma const (a : ℝ≥0∞) : Lim a fun _ => a := of_tendsto tendsto_const_nhds
lemma mul (h : Lim a u) (h' : Lim b v) : Lim (a * b) fun n => u n * v n :=
  (mul_le_mul' h h').trans ENNReal.le_liminf_mul

lemma lintegral {μ : Measure α} (hf : ∀ n, Measurable (f n)) (h : ∀ᵐ x ∂μ, Lim (L x) (f · x)) :
    Lim (∫⁻ x, L x ∂μ) fun n => ∫⁻ x, f n x ∂μ := (lintegral_mono_ae h).trans (lintegral_liminf_le hf)

lemma tsum [DiscreteMeasurableSpace α] (h : ∀ x, Lim (L x) (f · x)) : Lim (∑' x, L x) fun n => ∑' x, f n x := by
  simpa only [lintegral_count] using lintegral (μ := .count) (fun _ => .of_discrete) (.of_forall h)

lemma iInf {β : ℕ → Type} [∀ n, Nonempty (β n)] {P : ∀ n, β n → Prop} {f : ∀ n, β n → ℝ≥0∞}
    (h0 : ∀ᶠ n in atTop, ∃ x, P n x) (h : ∀ x : ∀ n, β n, (∀ᶠ n in atTop, P n (x n)) → Lim a fun n => f n (x n)) :
    Lim a fun n => ⨅ (x) (_ : P n x), f n x := by
  refine le_of_forall_lt_imp_le_of_dense fun b hb => le_liminf_of_le (by isBoundedDefault) ?_
  --> b : ℝ≥0∞;  hb : b < a  ⊢ ∀ᶠ (n : ℕ) in atTop, b ≤ ⨅ x, ⨅ (_ : P n x), f n x
  obtain ⟨x, hx⟩ := skolem.1 (h0.mono (q := fun n => ∃ x, P n x ∧ (b < f n x → ∀ y, P n y → b ≤ f n y))
    fun n ⟨x, hx⟩ => by
      --> n : ℕ;  x✝ : ∃ x, P n x;  x : β n;  hx : P n x
      --> ⊢ ∃ x, P n x ∧ (b < f n x → ∀ (y : β n), P n y → b ≤ f n y)
      by_cases! h : ∀ y, P n y → b ≤ f n y
      --> h : ∀ (y : β n), P n y → b ≤ f n y
      exacts [⟨x, hx, fun _ => h⟩, h.imp fun y h => ⟨h.1, fun h' => (h.2.not_gt h').elim⟩])
  --> x : (i : ℕ) → β i
  --> hx : ∀ᶠ (i : ℕ) in atTop, P i (x i) ∧ (b < f i (x i) → ∀ (y : β i), P i y → b ≤ f i y)
  filter_upwards [hx, eventually_lt_of_lt_liminf (hb.trans_le (h x (hx.mono fun _ h => h.1)))] with n h1 h2
  --> n : ℕ;  h1 : P n (x n) ∧ (b < f n (x n) → ∀ (y : β n), P n y → b ≤ f n y);  h2 : b < f n (x n)
  exact le_iInf₂ (h1.2 h2)

lemma real {a c : ℝ} {u : ℕ → ℝ} (h : Lim (ofReal a) fun n => ofReal (u n)) (h0 : ∀ n, 0 ≤ u n) (hc : c < a) :
    ∀ᶠ n in atTop, c ≤ u n := by
  rcases le_total c 0 with h1 | h1
  --> h1 : c ≤ 0
  · exact .of_forall fun n => h1.trans (h0 n)
  --> h1 : 0 ≤ c
  exact (eventually_lt_of_lt_liminf (((ENNReal.ofReal_lt_ofReal_iff_of_nonneg h1).2 hc).trans_le h)).mono
    fun n h => ((ENNReal.ofReal_lt_ofReal_iff_of_nonneg h1).1 h).le

end Lim

abbrev Vx (n : ℕ) := Fin (n + 16) × Fin 4
abbrev Ed (n : ℕ) := Sym2 (Vx n)
def NN (n : ℕ) : ℕ := Fintype.card (Vx n)

variable {n : ℕ}

lemma NN_eq (n : ℕ) : NN n = (n + 16) * 4 := by simp [NN]
lemma NN_ge (n : ℕ) : (60 : ℝ) ≤ NN n := by rw [NN_eq]; norm_cast; /-> ⊢ 60 ≤ (n + 16) * 4 -/ omega
lemma NN_pos (n : ℕ) : (0 : ℝ) < NN n := by linarith [NN_ge n]
@[simp] lemma NN_ne (n : ℕ) : NN n ≠ 0 := by simp [NN]
lemma tendsto_NN : Tendsto NN atTop atTop := tendsto_atTop_mono (fun n => by rw [NN_eq, id]; omega) tendsto_id

def roots (n : ℕ) : ℕ := ⌊eps * (n + 16 : ℕ)⌋₊

def ty (v : Vx n) : Fin 3 := if v.1 < roots n then 2 else if v.2 = 0 then 1 else 0

lemma tendsto_ty (j : Fin 3) : Tendsto (fun n => (#{v : Vx n | ty v = j} : ℝ) / NN n) atTop (𝓝 (tyW j)) := by
  have h : Tendsto (fun n => (roots n : ℝ) / (n + 16 : ℕ)) atTop (𝓝 eps) :=
    (tendsto_nat_floor_mul_div_atTop eps_pos.le).comp (tendsto_natCast_atTop_atTop.comp (tendsto_add_atTop_nat 16))
  refine (((show Continuous fun e : ℝ => ![(1 - e) * 0.75, (1 - e) * 0.25, e] j from
    (continuous_apply j).comp (by fun_prop)).tendsto _).comp h).congr fun n => ?_
  --> n : ℕ
  --> ⊢ ((fun e => ![(1 - e) * 0.75, (1 - e) * 0.25, e] j) ∘ fun n => ↑(roots n) / ↑(n + 16)) n = ↑(#{v | ty v = j}) / ↑(NN n)
  have h1 : #{i : Fin (n + 16) | i < roots n} = roots n := by
    rw [Fin.card_filter_val_lt, min_eq_right]
    --> ⊢ roots n ≤ n + 16
    exact Nat.floor_le_of_le (mul_le_of_le_one_left (by positivity) (by linarith [eps_lt]))
  have h2 (i : Fin (n + 16)) : ∑ c, (if ty (i, c) = j then 1 else 0 : ℝ) =
      ![3, 1, 0] j + (if i < roots n then 1 else 0) * ![-3, -1, 4] j := by
    rw [Fin.sum_univ_four]
    --> ⊢ ((((if ty (i, 0) = j then 1 else 0) + if ty (i, 1) = j then 1 else 0) + if ty (i, 2) = j then 1 else 0) + if ty (i, 3) = j then 1 else 0) = …
    by_cases h : i < roots n <;> fin_cases j <;> simp [ty, h] <;> norm_num
  rw [← sum_boole, Fintype.sum_prod_type]
  --> ⊢ … = (∑ x, ∑ y, if ty (x, y) = j then 1 else 0) / ↑(NN n)
  simp only [h2, sum_add_distrib, ← sum_mul]
  --> ⊢ … = (∑ x, ![3, 1, 0] j + (∑ i, if ↑i < roots n then 1 else 0) * ![-3, -1, 4] j) / ↑(NN n)
  rw [sum_boole, h1, NN_eq]
  --> ⊢ … = (∑ x, ![3, 1, 0] j + ↑(roots n) * ![-3, -1, 4] j) / ↑((n + 16) * 4)
  fin_cases j <;> simp <;> field

def Small (I : ∀ n, Finset (Vx n)) : Prop := ∃ c, ∀ᶠ n in atTop, #(I n) ≤ c

variable {I : ∀ n, Finset (Vx n)}

lemma small_empty : Small fun _ => ∅ := ⟨0, by simp⟩

lemma Small.insert (h : Small I) (u : ∀ n, Vx n) : Small fun n => insert (u n) (I n) :=
  h.elim fun c h => ⟨c + 1, h.mono fun n h => by grw [card_insert_le, h]⟩

lemma Small.avg (hI : Small I) {L : Fin 3 → ℝ≥0∞} {f : ∀ n, Vx n → ℝ≥0∞}
    (h : ∀ j (u : ∀ n, Vx n), (∀ᶠ n in atTop, u n ∉ I n ∧ ty (u n) = j) → Lim (L j) fun n => f n (u n)) :
    Lim (∫⁻ j, L j ∂tyLaw) fun n => (NN n : ℝ≥0∞)⁻¹ * ∑ u ∈ (I n)ᶜ, f n u := by
  rw [lintegral_countable']
  --> ⊢ Lim (∑' (a : Fin 3), L a * tyLaw {a}) fun n => (↑(NN n))⁻¹ * ∑ u ∈ (I n)ᶜ, f n u
  refine (Lim.tsum (f := fun n j => (NN n : ℝ≥0∞)⁻¹ * ∑ u ∈ (I n)ᶜ with ty u = j, f n u) fun j => ?_).mono
    (by simp [← mul_sum, sum_fiberwise])
  --> j : Fin 3  ⊢ Lim (L j * tyLaw {j}) fun x => (↑(NN x))⁻¹ * ∑ u ∈ (I x)ᶜ with ty u = j, f x u
  obtain ⟨c, hc⟩ := hI
  --> c : ℕ;  hc : ∀ᶠ (n : ℕ) in atTop, #(I n) ≤ c
  have h1 : Tendsto (fun n => (#{v ∈ (I n)ᶜ | ty v = j} : ℝ) / NN n) atTop (𝓝 (tyW j)) := by
    refine tendsto_of_tendsto_of_tendsto_of_le_of_le' (sub_zero (tyW j) ▸ (tendsto_ty j).sub
      ((tendsto_const_div_atTop_nhds_zero_nat (c : ℝ)).comp tendsto_NN)) (tendsto_ty j) (hc.mono fun n h => ?_)
      (.of_forall fun n => by gcongr; /-> n : ℕ  ⊢ (I n)ᶜ ⊆ univ -/ simp)
    --> n : ℕ;  h : #(I n) ≤ c
    --> ⊢ ↑(#{v | ty v = j}) / ↑(NN n) - ((fun n => ↑c / ↑n) ∘ NN) n ≤ ↑(#({v ∉ I n | ty v = j})) / ↑(NN n)
    grw [Function.comp, ← sub_div, ← h]
    --> ⊢ (↑(#{v | ty v = j}) - ↑(#(I n))) / ↑(NN n) ≤ ↑(#({v ∉ I n | ty v = j})) / ↑(NN n)
    gcongr
    --> ⊢ ↑(#{v | ty v = j}) - ↑(#(I n)) ≤ ↑(#({v ∉ I n | ty v = j}))
    rw [sub_le_iff_le_add]
    --> ⊢ ↑(#{v | ty v = j}) ≤ ↑(#({v ∉ I n | ty v = j})) + ↑(#(I n))
    exact mod_cast (card_le_card fun v => by simp; tauto).trans (card_union_le _ _)
  rw [tyLaw_singleton, mul_comm]
  --> ⊢ Lim (ofReal (tyW j) * L j) fun x => (↑(NN x))⁻¹ * ∑ u ∈ (I x)ᶜ with ty u = j, f x u
  refine ((Lim.of_tendsto (ENNReal.tendsto_ofReal h1)).mul (.iInf (P := fun n u => u ∉ I n ∧ ty u = j)
    ((h1.eventually_ne (tyW_pos j).ne').mono fun n h => by simpa using h) (h j))).mono (.of_forall fun n => ?_)
  --> n : ℕ
  --> ⊢ ofReal (↑(#({v ∉ I n | ty v = j})) / ↑(NN n)) * ⨅ x, ⨅ (_ : x ∉ I n ∧ ty x = j), f n x ≤ (↑(NN n))⁻¹ * ∑ u ∈ (I n)ᶜ with ty u = j, f n u
  rw [ENNReal.ofReal_div_of_pos (NN_pos n), ENNReal.div_eq_inv_mul, mul_assoc]
  --> ⊢ (ofReal ↑(NN n))⁻¹ * (ofReal ↑(#({v ∉ I n | ty v = j})) * …) ≤ …
  simp only [ENNReal.ofReal_natCast, ← nsmul_eq_mul]
  --> ⊢ (↑(NN n))⁻¹ * #({v ∉ I n | ty v = j}) • … ≤ …
  exact mul_le_mul_right (card_nsmul_le_sum _ _ _ fun u hu => iInf₂_le u (by simpa using hu)) _

def wLaw (n : ℕ) : Measure ℝ := (NN n : ℝ≥0∞)⁻¹ • volume.restrict (.Ioc 0 (NN n : ℝ))

instance prob_wLaw : IsProbabilityMeasure (wLaw n) := ⟨by simp [wLaw, ENNReal.inv_mul_cancel]⟩

abbrev WW (n : ℕ) : Measure (Ed n → ℝ) := .pi fun _ => wLaw n

lemma wLaw_Ioi {c : ℝ} (hc : 0 ≤ c) : wLaw n (.Ioi c) = ofReal (1 + -c / NN n) := by
  rw [one_add_div (by simp), ENNReal.ofReal_div_of_pos (NN_pos n), ENNReal.div_eq_inv_mul]
  --> ⊢ (wLaw n) (Set.Ioi c) = (ofReal ↑(NN n))⁻¹ * ofReal (↑(NN n) + -c)
  simp [wLaw, Set.inter_comm (.Ioi c), hc, sub_eq_add_neg]

lemma wLaw_light : (wLaw n).restrict (.Iic 60) = (NN n : ℝ≥0∞)⁻¹ • leb := by
  simp [wLaw, Set.Iic_inter_Ioc_of_le (NN_ge n)]

lemma lim_heavy : Lim (poi 0) fun n => wLaw n (.Ioi 60) ^ NN n := by
  refine .of_le (by simp [poi, ifac]) ((Lim.of_tendsto (ENNReal.tendsto_ofReal
    ((Real.tendsto_one_add_div_pow_exp (-60)).comp tendsto_NN))).mono (.of_forall fun n => ?_))
  --> n : ℕ  ⊢ ofReal (((fun n => (1 + -60 / ↑n) ^ n) ∘ NN) n) ≤ (wLaw n) (Set.Ioi 60) ^ NN n
  rw [wLaw_Ioi (by simp), ← ENNReal.ofReal_pow (by simpa [neg_div, div_le_one (NN_pos n)] using NN_ge n)]
  --> ⊢ ofReal (((fun n => (1 + -60 / ↑n) ^ n) ∘ NN) n) ≤ ofReal ((1 + -60 / ↑(NN n)) ^ NN n)
  rfl

end St

end
end

section -- S.Arcs


/-! The relaxed problem: every terminal, and every vertex that an arc enters, must be a root, send an arc,
or pay 60. Messages are supergradients of its optimum. -/
set_option autoImplicit false
noncomputable section
namespace St
open Finset
open Function (update)

variable {V : Type} [Fintype V] [DecidableEq V]

def Valid (E : Finset (Sym2 V)) (D : Finset (V × V)) : Prop := ∀ a b, (a, b) ∈ D → s(a, b) ∈ E ∧ (b, a) ∉ D

abbrev Pays (σ : V → Fin 3) (D : Finset (V × V)) (v : V) : Prop :=
  σ v ≠ 2 ∧ (∀ u, (v, u) ∉ D) ∧ (σ v = 1 ∨ ∃ u, (u, v) ∈ D)

def pen (σ : V → Fin 3) (D : Finset (V × V)) (v : V) : ℝ := if Pays σ D v then 60 else 0

def cst (w : Sym2 V → ℝ) (σ : V → Fin 3) (D : Finset (V × V)) : ℝ := ∑ a ∈ D, w s(a.1, a.2) + ∑ v, pen σ D v

open Classical in
def opt (E : Finset (Sym2 V)) (w : Sym2 V → ℝ) (σ : V → Fin 3) : ℝ :=
  (univ.filter (Valid E)).inf' ⟨∅, by simp [Valid]⟩ (cst w σ)

def arc (σ : V → Fin 3) (u v : V) : V → Fin 3 := update (update σ v (max (σ v) 1)) u 2

variable {E : Finset (Sym2 V)} {w : Sym2 V → ℝ} {σ σ' τ : V → Fin 3} {D : Finset (V × V)} {u v : V}

lemma arc_apply (a : V) : arc σ u v a = if a = u then 2 else if a = v then max (σ v) 1 else σ a := by
  simp only [arc, Function.update_apply]

@[fun_prop] lemma continuous_opt : Continuous fun w => opt E w σ :=
  .finset_inf'_apply _ fun _ _ => by unfold cst; /-> ⊢ Continuous fun w => ∑ a ∈ x✝¹, w s(a.1, a.2) + ∑ v, pen σ x✝¹ v -/ fun_prop

lemma Valid.le (h : Valid E D) : opt E w σ ≤ cst w σ D := inf'_le _ (by simpa)

variable (E w σ) in
lemma exists_opt : ∃ D, Valid E D ∧ opt E w σ = cst w σ D :=
  (exists_mem_eq_inf' _ _).imp fun _ => .imp_left (by simp)

lemma cst_insert (h : (u, v) ∉ D) : cst w σ (insert (u, v) D) = w s(u, v) + cst w (arc σ u v) D := by
  rw [cst, cst, sum_insert h, add_assoc]
  --> ⊢ w s((u, v).1, (u, v).2) + (∑ x ∈ D, w s(x.1, x.2) + ∑ v_1, pen σ (insert (u, v) D) v_1) = w s(u, v) + (∑ a ∈ D, w s(a.1, a.2) + ∑ v_1, pen (arc σ u v) D v_1)
  congr! 3 with a
  --> a : V;  a✝ : a ∈ univ  ⊢ pen σ (insert (u, v) D) a = pen (arc σ u v) D a
  grind [pen, arc_apply]

lemma opt_le_erase (e : Sym2 V) : opt E w σ ≤ opt (E.erase e) w σ := by
  obtain ⟨D, h1, h2⟩ := exists_opt (E.erase e) w σ
  --> D : Finset (V × V);  h1 : Valid (E.erase e) D;  h2 : opt (E.erase e) w σ = cst w σ D
  exact h2 ▸ Valid.le (by grind [Valid])

lemma opt_le_arc (h : s(u, v) ∈ E) (huv : u ≠ v) : opt E w σ ≤ w s(u, v) + opt (E.erase s(u, v)) w (arc σ u v) := by
  obtain ⟨D, h1, h2⟩ := exists_opt (E.erase s(u, v)) w (arc σ u v)
  --> D : Finset (V × V);  h1 : Valid (E.erase s(u, v)) D
  --> h2 : opt (E.erase s(u, v)) w (arc σ u v) = cst w (arc σ u v) D
  rw [h2, ← cst_insert (by grind [Valid])]
  --> ⊢ opt E w σ ≤ cst w σ (insert (u, v) D)
  exact Valid.le (by grind [Valid])

lemma Valid.arc_le (h : Valid E D) (h' : (u, v) ∈ D) :
    w s(u, v) + opt (E.erase s(u, v)) w (arc σ u v) ≤ cst w σ D := by
  rw [← insert_erase h', cst_insert (by simp), add_le_add_iff_left]
  --> ⊢ opt (E.erase s(u, v)) w (arc σ u v) ≤ cst w (arc σ u v) (D.erase (u, v))
  exact Valid.le (by grind [Valid])

lemma Valid.erase_le (h : Valid E D) (h' : ¬((u, v) ∈ D ∨ (v, u) ∈ D)) : opt (E.erase s(u, v)) w σ ≤ cst w σ D :=
  Valid.le (by grind [Valid])

lemma opt_lip {c c' : V → ℝ} (h : ∀ D, Valid E D → ∀ v, pen σ' D v - c' v ≤ pen σ D v - c v) :
    opt E w σ' - ∑ v, c' v ≤ opt E w σ - ∑ v, c v := by
  obtain ⟨D, h1, h2⟩ := exists_opt E w σ
  --> D : Finset (V × V);  h1 : Valid E D;  h2 : opt E w σ = cst w σ D
  grw [h2, h1.le, cst, cst, add_sub_assoc, add_sub_assoc, ← sum_sub_distrib, ← sum_sub_distrib,
    sum_le_sum fun v _ => h D h1 v]

/-- The edge is used if its weight is below this. -/
def thr (E : Finset (Sym2 V)) (w : Sym2 V → ℝ) (σ : V → Fin 3) (u v : V) : ℝ :=
  opt E w σ - min (opt E w (arc σ u v)) (opt E w (arc σ v u))

lemma thr_le : thr E w σ u v ≤ 60 := by
  have (u v : V) := opt_lip (E := E) (w := w) (σ' := σ) (σ := arc σ u v) (c := fun _ => 0)
    (c' := fun a => if a = u then 60 else 0) (by grind [pen, arc_apply])
  --> this : ∀ (u v : V), (opt E w σ - ∑ v, if v = u then 60 else 0) ≤ opt E w (arc σ u v) - ∑ v, 0
  simp at this
  --> this : ∀ (u v : V), opt E w σ ≤ opt E w (arc σ u v) + 60
  rw [thr, sub_le_comm]
  --> ⊢ opt E w σ - 60 ≤ min (opt E w (arc σ u v)) (opt E w (arc σ v u))
  simp [this]

lemma opt_le_thr (h : s(u, v) ∈ E) (huv : u ≠ v) :
    opt E w σ ≤ opt (E.erase s(u, v)) w σ + w s(u, v) - thr (E.erase s(u, v)) w σ u v := by
  have h1 := opt_le_arc (w := w) (σ := σ) h huv
  --> h1 : opt E w σ ≤ w s(u, v) + opt (E.erase s(u, v)) w (arc σ u v)
  have h2 := opt_le_arc (w := w) (σ := σ) (Sym2.eq_swap ▸ h) huv.symm
  --> h2 : opt E w σ ≤ w s(v, u) + opt (E.erase s(v, u)) w (arc σ v u)
  rw [Sym2.eq_swap] at h2
  --> h2 : opt E w σ ≤ w s(u, v) + opt (E.erase s(u, v)) w (arc σ v u)
  grind [thr]

lemma Valid.thr_le (h : Valid E D) (h' : (u, v) ∈ D ∨ (v, u) ∈ D) :
    opt (E.erase s(u, v)) w σ + w s(u, v) - thr (E.erase s(u, v)) w σ u v ≤ cst w σ D := by
  have := h'.imp (h.arc_le (w := w) (σ := σ)) (h.arc_le (w := w) (σ := σ))
  --> this : w s(u, v) + opt (E.erase s(u, v)) w (arc σ u v) ≤ cst w σ D ∨ w s(v, u) + opt (E.erase s(v, u)) w (arc σ v u) ≤ cst w σ D
  rw [Sym2.eq_swap (a := v)] at this
  --> this : … ∨ w s(u, v) + opt (E.erase s(u, v)) w (arc σ v u) ≤ cst w σ D
  grind [thr]

lemma Valid.used (h : Valid E D) (ho : opt E w σ = cst w σ D) (h' : (u, v) ∈ D ∨ (v, u) ∈ D) :
    w s(u, v) ≤ thr (E.erase s(u, v)) w σ u v := by
  linarith [(h.thr_le h').trans (ho.ge.trans (opt_le_erase s(u, v)))]

lemma Valid.unused (h : Valid E D) (ho : opt E w σ = cst w σ D) (he : s(u, v) ∈ E) (huv : u ≠ v)
    (h' : ¬((u, v) ∈ D ∨ (v, u) ∈ D)) : thr (E.erase s(u, v)) w σ u v ≤ w s(u, v) := by
  linarith [(h.erase_le h').trans (ho.ge.trans (opt_le_thr he huv))]

lemma opt_rec (he : s(u, v) ∈ E) (huv : u ≠ v) :
    opt E w σ = opt (E.erase s(u, v)) w σ + min 0 (w s(u, v) - thr (E.erase s(u, v)) w σ u v) := by
  rw [add_min, add_zero, ← add_sub_assoc]
  --> ⊢ opt E w σ = min (opt (E.erase s(u, v)) w σ) (opt (E.erase s(u, v)) w σ + w s(u, v) - thr (E.erase s(u, v)) w σ u v)
  refine le_antisymm (le_min (opt_le_erase _) (opt_le_thr he huv)) ?_
  --> ⊢ … ≤ opt E w σ
  obtain ⟨D, h1, h2⟩ := exists_opt E w σ
  --> D : Finset (V × V);  h1 : Valid E D;  h2 : opt E w σ = cst w σ D
  exact h2 ▸ min_le_iff.2 ((em' _).imp h1.erase_le h1.thr_le)

lemma opt_heavy (h : ∀ e ∈ E, v ∈ e → 60 < w e) : opt E w σ = opt (E.filter (v ∉ ·)) w σ := by
  apply le_antisymm
  --> ⊢ opt E w σ ≤ opt ({x ∈ E | v ∉ x}) w σ
  · obtain ⟨D, h1, h2⟩ := exists_opt (E.filter (v ∉ ·)) w σ
    --> D : Finset (V × V);  h1 : Valid ({x ∈ E | v ∉ x}) D;  h2 : opt ({x ∈ E | v ∉ x}) w σ = cst w σ D
    exact h2 ▸ Valid.le (by grind [Valid])
  --> ⊢ opt ({x ∈ E | v ∉ x}) w σ ≤ opt E w σ
  · obtain ⟨D, h1, h2⟩ := exists_opt E w σ
    --> D : Finset (V × V);  h1 : Valid E D;  h2 : opt E w σ = cst w σ D
    exact h2 ▸ Valid.le fun a b h3 => (h1 a b h3).imp_left fun h4 =>
      mem_filter.2 ⟨h4, mt (h _ h4) ((h1.used h2 (.inl h3)).trans thr_le).not_gt⟩

def Msg.ev (m : Msg) (s : Fin 3) : ℝ := if s = 0 then 0 else if s = 1 then m.z - m.x else -m.x

def evs (m : V → Msg) (s : V → Fin 3) : ℝ := ∑ v, (m v).ev (s v)

lemma evs_update (m : V → Msg) (c : Fin 3) : evs m (update σ v c) = evs m σ + (m v).ev c - (m v).ev (σ v) := by
  simp [evs, Function.apply_update fun a => (m a).ev, sum_update_of_mem]; /-> ⊢ (m v).ev c + (∑ k, (m k).ev (σ k) - (m v).ev (σ v)) = ∑ k, (m k).ev (σ k) + (m v).ev c - (m v).ev (σ v) -/ ring

lemma update_evs (m : V → Msg) (a : Msg) : evs (update m v a) σ = evs m σ + a.ev (σ v) - (m v).ev (σ v) := by
  simp [evs, Function.apply_update fun b m => Msg.ev m (σ b), sum_update_of_mem]; /-> ⊢ a.ev (σ v) + (∑ k, (m k).ev (σ k) - (m v).ev (σ v)) = ∑ k, (m k).ev (σ k) + a.ev (σ v) - (m v).ev (σ v) -/ ring

def Sg (τ : V → Fin 3) (E : Finset (Sym2 V)) (w : Sym2 V → ℝ) (I : Finset V) (S : V → Set Msg) : Prop :=
  ∀ s : V → Fin 3, (∀ a ∉ I, s a = 0) → ∃ m : V → Msg, (∀ a ∈ I, m a ∈ S a) ∧
    ∀ s' : V → Fin 3, (∀ a ∉ I, s' a = 0) → opt E w (τ ⊔ s') - evs m s' ≤ opt E w (τ ⊔ s) - evs m s

variable {I : Finset V} {S : V → Set Msg}

lemma sg_univ : Sg τ E w I fun _ => .univ := fun s _ => by
  --> ⊢ ∃ m, (∀ a ∈ I, m a ∈ (fun x => Set.univ) a) ∧ ∀ (s' : V → Fin 3), (∀ a ∉ I, s' a = 0) → opt E w (τ ⊔ s') - evs m s' ≤ opt E w (τ ⊔ s) - evs m s
  refine ⟨fun a => init (-s a), by simp, fun s' _ => opt_lip fun D _ a => ?_⟩
  --> s' : V → Fin 3;  x✝¹ : ∀ a ∉ I, s' a = 0;  D : Finset (V × V);  x✝ : Valid E D;  a : V
  --> ⊢ pen (τ ⊔ s') D a - ((fun a => init (-s a)) a).ev (s' a) ≤ pen (τ ⊔ s) D a - ((fun a => init (-s a)) a).ev (s a)
  simp only [pen, Pays, Pi.sup_apply]
  --> ⊢ (if max (τ a) (s' a) ≠ 2 ∧ (∀ (u : V), (a, u) ∉ D) ∧ (max (τ a) (s' a) = 1 ∨ ∃ u, (u, a) ∈ D) then 60 else 0) - (init (-s a)).ev (s' a) ≤ (if max (τ a) (s a) ≠ 2 ∧ (∀ (u : V), (a, u) ∉ D) ∧ (max (τ a) (s a) = 1 ∨ ∃ u, (u, a) ∈ D) then 60 else 0) - (init (-s a)).ev (s a)
  clear * -
  obtain h | h | h : s a = 0 ∨ s a = 1 ∨ s a = 2 := by omega
  all_goals simp [h, Msg.ev]; grind (splits := 20)

lemma Sg.leaf (h : Sg τ (E.filter (v ∉ ·)) w I S) (hw : ∀ e ∈ E, v ∈ e → 60 < w e) :
    Sg τ E w I (update S v {init (τ v)}) := fun s hs => by
  --> ⊢ ∃ m, (∀ a ∈ I, m a ∈ update S v {init (τ v)} a) ∧ ∀ (s' : V → Fin 3), (∀ a ∉ I, s' a = 0) → opt E w (τ ⊔ s') - evs m s' ≤ opt E w (τ ⊔ s) - evs m s
  obtain ⟨m, h1, h2⟩ := h s hs
  --> m : V → Msg;  h1 : ∀ a ∈ I, m a ∈ S a
  --> h2 : ∀ (s' : V → Fin 3), (∀ a ∉ I, s' a = 0) → opt ({x ∈ E | v ∉ x}) w (τ ⊔ s') - evs m s' ≤ opt ({x ∈ E | v ∉ x}) w (τ ⊔ s) - evs m s
  refine ⟨update m v (init (τ v)), by grind, fun s' hs' => ?_⟩
  --> s' : V → Fin 3;  hs' : ∀ a ∉ I, s' a = 0
  --> ⊢ opt E w (τ ⊔ s') - evs (update m v (init (τ v))) s' ≤ opt E w (τ ⊔ s) - evs (update m v (init (τ v))) s
  have h3 := h2 (update s' v (s v)) (by grind)
  --> h3 : opt ({x ∈ E | v ∉ x}) w (τ ⊔ update s' v (s v)) - evs m (update s' v (s v)) ≤ opt ({x ∈ E | v ∉ x}) w (τ ⊔ s) - evs m s
  have h4 : opt (E.filter (v ∉ ·)) w (τ ⊔ s') - evs (update m v (init (τ v))) s' ≤
      opt (E.filter (v ∉ ·)) w (τ ⊔ update s' v (s v)) - evs (update m v (init (τ v))) (update s' v (s v)) := by
    clear * -
    refine opt_lip fun D hD a => ?_
    --> D : Finset (V × V);  hD : Valid ({x ∈ E | v ∉ x}) D;  a : V
    --> ⊢ pen (τ ⊔ s') D a - (update m v (init (τ v)) a).ev (s' a) ≤ pen (τ ⊔ update s' v (s v)) D a - (update m v (init (τ v)) a).ev (update s' v (s v) a)
    rcases eq_or_ne a v with rfl | ha
    --> hD : Valid ({x ∈ E | a ∉ x}) D
    --> ⊢ pen (τ ⊔ s') D a - (update m a (init (τ a)) a).ev (s' a) ≤ pen (τ ⊔ update s' a (s a)) D a - (update m a (init (τ a)) a).ev (update s' a (s a) a)
    · have (b : V) : (a, b) ∉ D ∧ (b, a) ∉ D := by grind [Valid]
      simp [pen, Pays, this, Msg.ev]
      --> ⊢ (if ¬max (τ a) (s' a) = 2 ∧ max (τ a) (s' a) = 1 then 60 else 0) ≤ ((if ¬max (τ a) (s a) = 2 ∧ max (τ a) (s a) = 1 then 60 else 0) - if s a = 0 then 0 else if s a = 1 then (if τ a = 2 then 0 else 60) - if τ a = 1 then 60 else 0 else -if τ a = 1 then 60 else 0) + if s' a = 0 then 0 else if s' a = 1 then (if τ a = 2 then 0 else 60) - if τ a = 1 then 60 else 0 else -if τ a = 1 then 60 else 0
      grind (splits := 20)
    --> ha : a ≠ v
    · simp [pen, Pays, ha]
  simp only [opt_heavy hw, update_evs, Function.update_self] at h4 ⊢
  --> h4 : opt ({x ∈ E | v ∉ x}) w (τ ⊔ s') - (evs m s' + (init (τ v)).ev (s' v) - (m v).ev (s' v)) ≤ … - (evs m (update s' v (s v)) + (init (τ v)).ev (s v) - (m v).ev (s v))
  --> ⊢ opt ({x ∈ E | v ∉ x}) w (τ ⊔ s') - (evs m s' + (init (τ v)).ev (s' v) - (m v).ev (s' v)) ≤ opt ({x ∈ E | v ∉ x}) w (τ ⊔ s) - (evs m s + (init (τ v)).ev (s v) - (m v).ev (s v))
  linarith

lemma comb_ev (a b : Msg) {c : ℝ} (hc : 0 ≤ c) (s : Fin 3) : (comb a c b).ev s + min 0 (c - gain a b) =
    min (a.ev s) (c + min (a.ev 2 + b.ev 1) (a.ev (max s 1) + b.ev 2)) := by
  fin_cases s <;> simp [Msg.ev, comb_x, comb_z, gain, gOf, zOf] <;> grind (splits := 20)

lemma Sg.edge {A B : Set Msg} (h : Sg τ (E.erase s(v, u)) w (insert u I) (update (update S u B) v A))
    (he : s(v, u) ∈ E) (hv : v ∈ I) (hu : u ∉ I) (hw : 0 ≤ w s(v, u)) :
    Sg τ E w I (update S v (.image2 (comb · (w s(v, u)) ·) A B)) := fun s hs => by
  --> ⊢ ∃ m, (∀ a ∈ I, m a ∈ update S v (Set.image2 (fun x1 x2 => comb x1 (w s(v, u)) x2) A B) a) ∧ ∀ (s' : V → Fin 3), (∀ a ∉ I, s' a = 0) → opt E w (τ ⊔ s') - evs m s' ≤ opt E w (τ ⊔ s) - evs m s
  have huv : v ≠ u := by grind
  have k0 (s : V → Fin 3) (u v) : arc (τ ⊔ s) u v = τ ⊔ arc s u v := by
    clear * -; funext a; simp only [arc, Function.update_apply, Pi.sup_apply]; /-> a : V  ⊢ (if a = u then 2 else if a = v then max (max (τ v) (s v)) 1 else max (τ a) (s a)) = max (τ a) (if a = u then 2 else if a = v then max (s v) 1 else s a) -/ grind
  let G (s) := opt (E.erase s(v, u)) w (τ ⊔ s)
  have k1 (s) : opt E w (τ ⊔ s) = min (G s) (w s(v, u) + min (G (arc s v u)) (G (arc s u v))) := by
    rw [opt_rec he huv, thr, k0, k0, add_min]
    --> ⊢ min (opt (E.erase s(v, u)) w (τ ⊔ s) + 0) (opt (E.erase s(v, u)) w (τ ⊔ s) + (w s(v, u) - (opt (E.erase s(v, u)) w (τ ⊔ s) - min (opt (E.erase s(v, u)) w (τ ⊔ arc s v u)) (opt (E.erase s(v, u)) w (τ ⊔ arc s u v))))) = …
    congr 1 <;> ring
  have k2 {s : V → Fin 3} (hs : ∀ a ∉ I, s a = 0) {r} (hr : r = s ∨ r = arc s v u ∨ r = arc s u v) :
      ∀ a ∉ insert u I, r a = 0 := by clear * - hs hr hv; rcases hr with rfl | rfl | rfl <;> grind [arc_apply]
  obtain ⟨r, c, hr, k3⟩ : ∃ r c, (r = s ∧ c = 0 ∨ (r = arc s v u ∨ r = arc s u v) ∧ c = w s(v, u)) ∧
      c + G r ≤ opt E w (τ ⊔ s) := by
    simpa [or_and_right, exists_or, add_min] using (k1 s).ge
  obtain ⟨m, h1, h2⟩ := h r (k2 hs (by clear * - hr; /-> ⊢ r = s ∨ r = arc s v u ∨ r = arc s u v -/ tauto))
  --> m : V → Msg;  h1 : ∀ a ∈ insert u I, m a ∈ update (update S u B) v A a
  --> h2 : ∀ (s' : V → Fin 3), (∀ a ∉ insert u I, s' a = 0) → opt (E.erase s(v, u)) w (τ ⊔ s') - evs m s' ≤ opt (E.erase s(v, u)) w (τ ⊔ r) - evs m r
  refine ⟨update m v (comb (m v) (w s(v, u)) (m u)), fun a ha => ?_, fun s' hs' => ?_⟩
  --> a : V;  ha : a ∈ I  ⊢ update m v (comb (m v) (w s(v, u)) (m u)) a ∈ …
  · have h2 := h1 a (by simp [ha])
    --> h2 : m a ∈ update (update S u B) v A a
    have h3 := h1 u (by simp)
    --> h3 : m u ∈ update (update S u B) v A u
    clear * - h2 h3 ha hu huv
    grind
  --> s' : V → Fin 3;  hs' : ∀ a ∉ I, s' a = 0
  --> ⊢ opt E w (τ ⊔ s') - evs (update m v (comb (m v) (w s(v, u)) (m u))) s' ≤ opt E w (τ ⊔ s) - evs (update m v (comb (m v) (w s(v, u)) (m u))) s
  have k4 {s : V → Fin 3} (hs : s u = 0) : evs (update m v (comb (m v) (w s(v, u)) (m u))) s +
      min 0 (w s(v, u) - gain (m v) (m u)) =
      min (evs m s) (w s(v, u) + min (evs m (arc s v u)) (evs m (arc s u v))) := by
    have := comb_ev (m v) (m u) hw (s v)
    --> this : (comb (m v) (w s(v, u)) (m u)).ev (s v) + min 0 (w s(v, u) - gain (m v) (m u)) = min ((m v).ev (s v)) (w s(v, u) + min ((m v).ev 2 + (m u).ev 1) ((m v).ev (max (s v) 1) + (m u).ev 2))
    simp [update_evs, arc, evs_update, hs, huv, huv.symm, show (m u).ev 0 = 0 from rfl]
    --> ⊢ evs m s + (comb (m v) (w s(v, u)) (m u)).ev (s v) - (m v).ev (s v) + … = min (evs m s) (w s(v, u) + min (evs m s + (m u).ev 1 + (m v).ev 2 - (m v).ev (s v)) (evs m s + (m v).ev (max (s v) 1) - (m v).ev (s v) + (m u).ev 2))
    clear * - this
    grind
  have a1 := k4 (hs u hu)
  --> a1 : evs (update m v (comb (m v) (w s(v, u)) (m u))) s + min 0 (w s(v, u) - gain (m v) (m u)) = min (evs m s) (w s(v, u) + min (evs m (arc s v u)) (evs m (arc s u v)))
  have a2 := k4 (hs' u hu)
  --> a2 : evs (update m v (comb (m v) (w s(v, u)) (m u))) s' + min 0 (w s(v, u) - gain (m v) (m u)) = min (evs m s') (w s(v, u) + min (evs m (arc s' v u)) (evs m (arc s' u v)))
  have a3 : G _ - _ ≤ G _ - _ := h2 _ (k2 hs' (.inl rfl))
  --> a3 : G s' - evs m s' ≤ G r - evs m r
  have a4 : G _ - _ ≤ G _ - _ := h2 _ (k2 hs' (.inr (.inl rfl)))
  --> a4 : G (arc s' v u) - evs m (arc s' v u) ≤ G r - evs m r
  have a5 : G _ - _ ≤ G _ - _ := h2 _ (k2 hs' (.inr (.inr rfl)))
  --> a5 : G (arc s' u v) - evs m (arc s' u v) ≤ G r - evs m r
  rw [k1]
  --> ⊢ min (G s') (w s(v, u) + min (G (arc s' v u)) (G (arc s' u v))) - … ≤ …
  clear_value G
  clear * - a1 a2 a3 a4 a5 k3 hr
  generalize min 0 (w s(v, u) - _) = d at a1 a2
  --> d : ℝ
  --> a1 : evs (update m v (comb (m v) (w s(v, u)) (m u))) s + d = min (evs m s) (w s(v, u) + min (evs m (arc s v u)) (evs m (arc s u v)))
  --> a2 : evs (update m v (comb (m v) (w s(v, u)) (m u))) s' + d = min (evs m s') (w s(v, u) + min (evs m (arc s' v u)) (evs m (arc s' u v)))
  trans G r - evs m r + d
  --> ⊢ … ≤ G r - evs m r + d
  · clear a1 k3 hr; grind
  --> ⊢ G r - evs m r + d ≤ opt E w (τ ⊔ s) - evs (update m v (comb (m v) (w s(v, u)) (m u))) s
  · clear a2 a3 a4 a5; grind

lemma sup_zero' : τ ⊔ 0 = τ := by funext; /-> x✝ : V  ⊢ (τ ⊔ 0) x✝ = τ x✝ -/ simp

lemma Sg.pays (h : Sg τ E w {v} S) (h' : opt E w (update τ v 2) + 60 ≤ opt E w τ) : ∃ m ∈ S v, 60 ≤ m.z := by
  obtain ⟨m, h1, h2⟩ := h (update 0 v 2) (by simp +contextual)
  --> m : V → Msg;  h1 : ∀ a ∈ {v}, m a ∈ S a
  --> h2 : ∀ (s' : V → Fin 3), (∀ a ∉ {v}, s' a = 0) → opt E w (τ ⊔ s') - evs m s' ≤ opt E w (τ ⊔ update 0 v 2) - evs m (update 0 v 2)
  have h3 := h2 0 (by simp)
  --> h3 : opt E w (τ ⊔ 0) - evs m 0 ≤ opt E w (τ ⊔ update 0 v 2) - evs m (update 0 v 2)
  rw [sup_zero', show τ ⊔ update 0 v 2 = update τ v 2 by funext; simp [Function.update_apply]; /-> ⊢ max (τ x✝) (if x✝ = v then 2 else 0) = if x✝ = v then 2 else τ x✝ -/ grind,
    evs_update] at h3
  --> h3 : opt E w τ - evs m 0 ≤ opt E w (update τ v 2) - (evs m 0 + (m v).ev 2 - (m v).ev (0 v))
  simp [Msg.ev] at h3
  --> h3 : opt E w τ ≤ opt E w (update τ v 2) - (evs m 0 + -(m v).x) + evs m 0
  exact ⟨_, h1 v (by simp), by linarith [(m v).ok]⟩

lemma Valid.pays (h : Valid E D) (ho : opt E w τ = cst w τ D) (hv : Pays τ D v) :
    opt E w (update τ v 2) + 60 ≤ opt E w τ := by
  grw [ho, h.le, cst, cst, add_assoc, ← Fintype.sum_ite_eq v fun _ => (60 : ℝ), ← sum_add_distrib]
  --> ⊢ ∑ a ∈ D, w s(a.1, a.2) + ∑ x, (pen (update τ v 2) D x + if v = x then 60 else 0) ≤ ∑ a ∈ D, w s(a.1, a.2) + ∑ v, pen τ D v
  gcongr with a
  --> a : V;  a✝ : a ∈ univ  ⊢ (pen (update τ v 2) D a + if v = a then 60 else 0) ≤ pen τ D a
  grind [pen]

lemma Sg.thr (h : Sg τ E w {u, v} S) (huv : u ≠ v) : (∃ a ∈ S u, ∃ b ∈ S v, gain a b ≤ thr E w τ u v) ∧
    ∃ a ∈ S u, ∃ b ∈ S v, thr E w τ u v ≤ gain a b := by
  have k0 (u v) : arc τ u v = τ ⊔ arc 0 u v := by
    clear * -; funext a; simp only [arc, Function.update_apply, Pi.sup_apply, Pi.zero_apply]; /-> a : V  ⊢ (if a = u then 2 else if a = v then max (τ v) 1 else τ a) = max (τ a) (if a = u then 2 else if a = v then max 0 1 else 0) -/ grind
  have k1 {u v : V} (h : u ≠ v) (m) : evs m (arc 0 u v) = evs m 0 + (m v).z - (m v).x - (m u).x := by
    simp [arc, evs_update, h, Msg.ev]; /-> ⊢ evs m 0 + ((m v).z - (m v).x) + -(m u).x = evs m 0 + (m v).z - (m v).x - (m u).x -/ ring
  have k2 (s hs) := (h s hs).imp fun m h => And.intro (h.1 u (by simp)) <| And.intro (h.1 v (by simp)) <|
    And.intro (h.2 0 (by simp)) <| And.intro (h.2 (arc 0 u v) (by simp +contextual [arc]))
      (h.2 (arc 0 v u) (by simp +contextual [arc]))
  --> k2 : ∀ (s : V → Fin 3), (∀ a ∉ {u, v}, s a = 0) → ∃ a, a u ∈ S u ∧ a v ∈ S v ∧ opt E w (τ ⊔ 0) - evs a 0 ≤ opt E w (τ ⊔ s) - evs a s ∧ opt E w (τ ⊔ arc 0 u v) - evs a (arc 0 u v) ≤ opt E w (τ ⊔ s) - evs a s ∧ opt E w (τ ⊔ arc 0 v u) - evs a (arc 0 v u) ≤ opt E w (τ ⊔ s) - evs a s
  simp only [sup_zero', k1 huv, k1 huv.symm] at k2
  --> k2 : ∀ (s : V → Fin 3), (∀ a ∉ {u, v}, s a = 0) → ∃ a, a u ∈ S u ∧ a v ∈ S v ∧ opt E w τ - evs a 0 ≤ opt E w (τ ⊔ s) - evs a s ∧ opt E w (τ ⊔ arc 0 u v) - (evs a 0 + (a v).z - (a v).x - (a u).x) ≤ opt E w (τ ⊔ s) - evs a s ∧ opt E w (τ ⊔ arc 0 v u) - (evs a 0 + (a u).z - (a u).x - (a v).x) ≤ opt E w (τ ⊔ s) - evs a s
  rw [St.thr, k0, k0]
  --> ⊢ (∃ a ∈ S u, ∃ b ∈ S v, gain a b ≤ opt E w τ - min (opt E w (τ ⊔ arc 0 u v)) (opt E w (τ ⊔ arc 0 v u))) ∧ ∃ a ∈ S u, ∃ b ∈ S v, opt E w τ - min (opt E w (τ ⊔ arc 0 u v)) (opt E w (τ ⊔ arc 0 v u)) ≤ gain a b
  constructor
  --> ⊢ ∃ a ∈ S u, ∃ b ∈ S v, gain a b ≤ opt E w τ - min (opt E w (τ ⊔ arc 0 u v)) (opt E w (τ ⊔ arc 0 v u))
  · obtain ⟨m, h1, h2, h3⟩ := k2 0 (by simp)
    --> m : V → Msg;  h1 : m u ∈ S u;  h2 : m v ∈ S v
    --> h3 : opt E w τ - evs m 0 ≤ opt E w (τ ⊔ 0) - evs m 0 ∧ opt E w (τ ⊔ arc 0 u v) - (evs m 0 + (m v).z - (m v).x - (m u).x) ≤ opt E w (τ ⊔ 0) - evs m 0 ∧ opt E w (τ ⊔ arc 0 v u) - (evs m 0 + (m u).z - (m u).x - (m v).x) ≤ opt E w (τ ⊔ 0) - evs m 0
    exact ⟨_, h1, _, h2, by rw [sup_zero'] at h3; clear * - h3; /-> h3 : opt E w τ - evs m 0 ≤ opt E w τ - evs m 0 ∧ … ≤ opt E w τ - evs m 0 ∧ … ≤ opt E w τ - evs m 0  ⊢ gain (m u) (m v) ≤ opt E w τ - min (opt E w (τ ⊔ arc 0 u v)) (opt E w (τ ⊔ arc 0 v u)) -/ grind [gain]⟩
  --> ⊢ ∃ a ∈ S u, ∃ b ∈ S v, opt E w τ - min (opt E w (τ ⊔ arc 0 u v)) (opt E w (τ ⊔ arc 0 v u)) ≤ gain a b
  rw [min_def]
  --> ⊢ ∃ a ∈ S u, ∃ b ∈ S v, (opt E w τ - if opt E w (τ ⊔ arc 0 u v) ≤ opt E w (τ ⊔ arc 0 v u) then opt E w (τ ⊔ arc 0 u v) else opt E w (τ ⊔ arc 0 v u)) ≤ gain a b
  split <;> [obtain ⟨m, h1, h2, h3, -⟩ := k2 (arc 0 u v) (by simp +contextual [arc]);
    obtain ⟨m, h1, h2, h3, -⟩ := k2 (arc 0 v u) (by simp +contextual [arc])] <;>
  exact ⟨_, h1, _, h2, by simp only [k1 huv, k1 huv.symm] at h3; clear * - h3; grind [gain]⟩

lemma Valid.sum_eq (h : Valid E D) (w : Sym2 V → ℝ) :
    2 * ∑ a ∈ D, w s(a.1, a.2) = ∑ u, ∑ v ∈ {u}ᶜ, if (u, v) ∈ D ∨ (v, u) ∈ D then w s(u, v) else 0 := by
  rw [← sum_ite_mem_eq, Fintype.sum_prod_type, two_mul]
  --> ⊢ ((∑ x, ∑ y, if (x, y) ∈ D then w s((x, y).1, (x, y).2) else 0) + ∑ x, ∑ y, if (x, y) ∈ D then w s((x, y).1, (x, y).2) else 0) = …
  nth_rw 1 [sum_comm]
  --> ⊢ ((∑ y, ∑ x, …) + …) = …
  simp only [← sum_add_distrib, ← sum_ite_mem_eq {_}ᶜ]
  --> ⊢ ∑ x, ∑ x_1, ((if (x_1, x) ∈ D then w s(x_1, x) else 0) + if (x, x_1) ∈ D then w s(x, x_1) else 0) = ∑ x, ∑ i, if i ∈ {x}ᶜ then if (x, i) ∈ D ∨ (i, x) ∈ D then w s(x, i) else 0 else 0
  congr! 2 with u _ v
  --> u : V;  a✝¹ : u ∈ univ;  v : V;  a✝ : v ∈ univ
  --> ⊢ ((if (v, u) ∈ D then w s(v, u) else 0) + if (u, v) ∈ D then w s(u, v) else 0) = if v ∈ {u}ᶜ then if (u, v) ∈ D ∨ (v, u) ∈ D then w s(u, v) else 0 else 0
  rw [Sym2.eq_swap]
  --> ⊢ ((if (v, u) ∈ D then w s(u, v) else 0) + if (u, v) ∈ D then w s(u, v) else 0) = …
  simp only [mem_compl]
  --> ⊢ … = if v ∉ {u} then … else 0
  grind [Valid]

lemma opt_le_tree (hw : ∀ e, 0 ≤ w e) (h : ∀ a, τ a = 1 → (SimpleGraph.fromEdgeSet E).Reachable a v) :
    opt univ w τ ≤ ∑ e ∈ E, w e + 60 := by
  classical
  set G := SimpleGraph.fromEdgeSet (E : Set (Sym2 V))
  let D : Finset (V × V) := {a | s(a.1, a.2) ∈ E ∧ G.Reachable a.2 v ∧ G.dist a.2 v < G.dist a.1 v}
  refine (Valid.le (D := D) (by grind [Valid])).trans (add_le_add ?_ ?_)
  --> ⊢ ∑ a ∈ D, w s(a.1, a.2) ≤ ∑ e ∈ E, w e
  · rw [← sum_image (by rintro ⟨a, b⟩ h1 ⟨c, d⟩ h2; /-> a b : V;  h1 : (a, b) ∈ ↑D;  c d : V;  h2 : (c, d) ∈ ↑D  ⊢ (fun a => s(a.1, a.2)) (a, b) = (fun a => s(a.1, a.2)) (c, d) → (a, b) = (c, d) -/ grind)]
    --> ⊢ ∑ x ∈ image (fun a => s(a.1, a.2)) D, w x ≤ ∑ e ∈ E, w e
    exact sum_le_sum_of_subset_of_nonneg (by grind) fun _ _ _ => hw _
  --> ⊢ ∑ v, pen τ D v ≤ 60
  rw [sum_eq_single_of_mem (f := pen τ D) v (mem_univ _) fun a _ ha => if_neg fun ⟨_, h1, h2⟩ => ?_]
  --> ⊢ pen τ D v ≤ 60
  · grind [pen]
  --> a : V;  x✝¹ : a ∈ univ;  ha : a ≠ v;  x✝ : Pays τ D a;  left✝ : τ a ≠ 2;  h1 : ∀ (u : V), (a, u) ∉ D
  --> h2 : τ a = 1 ∨ ∃ u, (u, a) ∈ D  ⊢ False
  obtain ⟨p, hp⟩ := (show G.Reachable a v by grind).exists_walk_length_eq_dist
  --> p : G.Walk a v;  hp : p.length = G.dist a v
  cases p with
  --> x✝¹ : v ∈ univ;  ha : v ≠ v;  x✝ : Pays τ D v;  left✝ : τ v ≠ 2;  h1 : ∀ (u : V), (v, u) ∉ D
  --> h2 : τ v = 1 ∨ ∃ u, (u, v) ∈ D;  hp : SimpleGraph.Walk.nil.length = G.dist v v
  | nil => exact ha rfl
  --> h3 : G.Adj a v✝;  p : G.Walk v✝ v;  hp : (SimpleGraph.Walk.cons h3 p).length = G.dist a v
  | cons h3 p => exact h1 _ (mem_filter.2 ⟨mem_univ _, h3.1, ⟨p⟩, (G.dist_le p).trans_lt (by simp [← hp])⟩)

end St

end
end

section -- S.Local



/-! Local convergence, by a depth-first search that exposes one edge at a time. `E` is the set of edges
not yet exposed, `I` the set of vertices visited, and `x` has the weights of the exposed edges. -/
set_option autoImplicit false
noncomputable section
namespace St
open MeasureTheory Filter Finset
open Function (update)
open scoped ENNReal

section
variable {n k : ℕ} {E E' E'' : Finset (Ed n)} {I I' I'' : Finset (Vx n)} {x x' x'' : Ed n → ℝ} {u v : Vx n}
  {f g : (Ed n → ℝ) → ℝ≥0∞} {A B : Set Msg} {c : ℝ≥0∞}

def marg (E : Finset (Ed n)) (f : (Ed n → ℝ) → ℝ≥0∞) := lmarginal (fun _ => wLaw n) E f

@[fun_prop] lemma measurable_marg (hf : Measurable f) : Measurable (marg E f) := hf.lmarginal _

lemma marg_mono (h : ∀ w, (∀ e ∉ E, w e = x e) → f w ≤ g w) : marg E f x ≤ marg E g x :=
  lintegral_mono fun _ => h _ fun _ h => dif_neg h

lemma le_marg (h : ∀ w, (∀ e ∉ E, w e = x e) → c ≤ g w) : c ≤ marg E g x :=
  (marg_mono h).trans' (by simp [marg, lmarginal])

def Pre (E : Finset (Ed n)) (I : Finset (Vx n)) (v : Vx n) : Prop :=
  v ∈ I ∧ ∀ a b, a = v ∨ a ∉ I → b ∉ I → s(a, b) ∈ E

structure Red (v : Vx n) (A : Set Msg) (E : Finset (Ed n)) (I : Finset (Vx n)) (x : Ed n → ℝ)
    (E' : Finset (Ed n)) (I' : Finset (Vx n)) (x' : Ed n → ℝ) : Prop where
  sub : I ⊆ I'
  fix : ∀ e ∉ E, e ∉ E' ∧ x' e = x e
  frame : ∀ a b, a ≠ v → a ∈ I ∨ a ∉ I' → b ∉ I' → s(a, b) ∈ E → s(a, b) ∈ E'
  sg : ∀ {w S}, (∀ e ∉ E', w e = x' e) → Sg ty E' w I' S → Sg ty E w I (update S v A)

lemma Red.mono (h : Red v A E I x E' I' x') (h' : A ⊆ B) : Red v B E I x E' I' x' :=
  ⟨h.1, h.2, h.3, fun h1 h2 s hs => (h.sg h1 h2 s hs).imp fun _ => .imp_left fun h a ha =>
    by have := h a ha; clear * - this h'; /-> this : x✝ a ∈ update S✝ v A a  ⊢ x✝ a ∈ update S✝ v B a -/ grind⟩

lemma Red.refl : Red v .univ E I x E I x :=
  ⟨le_rfl, by simp, by simp, fun _ h s hs => (h s hs).imp fun _ => .imp_left fun h a ha =>
    by have := h a ha; clear * - this; /-> this : x✝ a ∈ S✝ a  ⊢ x✝ a ∈ update S✝ v Set.univ a -/ grind⟩

lemma Red.agree (h : Red v A E I x E' I' x') {w : Ed n → ℝ} (hw : ∀ e ∉ E', w e = x' e) : ∀ e ∉ E, w e = x e :=
  fun e he => (hw e (h.fix e he).1).trans (h.fix e he).2

lemma Red.pre (h : Red v A E I x E' I' x') (h1 : Pre E I u) (h2 : v ∈ I) (h3 : u ≠ v) : Pre E' I' u :=
  have := h.sub
  have := h1.1
  ⟨h.sub h1.1, fun a b ha hb => h.frame a b (by grind) (by grind) hb (h1.2 a b (by grind) (by grind))⟩

lemma Pre.child (h : Pre E I v) : Pre (E.erase s(v, u)) (insert u I) v ∧
    (u ∉ I → Pre (E.erase s(v, u)) (insert u I) u) :=
  have := h.1
  ⟨⟨by grind, fun a b ha hb => mem_erase.2 ⟨by grind, h.2 a b (by grind) (by grind)⟩⟩,
    fun _ => ⟨by grind, fun a b ha hb => mem_erase.2 ⟨by grind, h.2 a b (by grind) (by grind)⟩⟩⟩

lemma Red.edge {c : ℝ} (h : Pre E I v) (hu : u ∉ I) (hc : 0 ≤ c)
    (h1 : Red v A (E.erase s(v, u)) (insert u I) (update x s(v, u) c) E' I' x')
    (h2 : Red u B E' I' x' E'' I'' x'') : Red v (.image2 (comb · c ·) A B) E I x E'' I'' x'' := by
  have he := h.2 v u (.inl rfl) hu
  --> he : s(v, u) ∈ E
  have k0 := h.1
  --> k0 : v ∈ I
  obtain ⟨k1, k2⟩ := insert_subset_iff.1 h1.sub
  --> k1 : u ∈ I';  k2 : I ⊆ I'
  have k3 := h2.sub
  --> k3 : I' ⊆ I''
  refine ⟨k2.trans k3, fun e h => ?_, fun a b _ _ _ _ => h2.frame a b (by grind) (by grind) ‹_›
    (h1.frame a b ‹_› (by grind) (by grind) (by grind)), fun {w S} hw hS => ?_⟩
  --> e : Ed n;  h : e ∉ E  ⊢ e ∉ E'' ∧ x'' e = x e
  · obtain ⟨h3, h4⟩ := h1.fix e (by simp [h])
    --> h3 : e ∉ E';  h4 : x' e = update x s(v, u) c e
    simp [h2.fix e h3, h4, (ne_of_mem_of_not_mem he h).symm]
  --> w : Sym2 (Vx n) → ℝ;  S : Vx n → Set Msg;  hw : ∀ e ∉ E'', w e = x'' e;  hS : Sg ty E'' w I'' S
  --> ⊢ Sg ty E w I (update S v (Set.image2 (fun x1 x2 => comb x1 c x2) A B))
  obtain rfl : w s(v, u) = c := by simpa using h1.agree (h2.agree hw) s(v, u) (by simp)
  --> ⊢ Sg ty E w I (update S v (Set.image2 (fun x1 x2 => comb x1 (w s(v, u)) x2) A B))
  exact (h1.sg (h2.agree hw) (h2.sg hw hS)).edge he k0 hu hc

lemma Red.leaf (hv : v ∈ I) (h1 : ∀ e ∉ E, x' e = x e) (h2 : ∀ e ∈ E, v ∈ e → 60 < x' e) :
    Red v {init (ty v)} E I x (E.filter (v ∉ ·)) I x' :=
  ⟨le_rfl, by grind, by grind, fun hw hS => hS.leaf (by grind)⟩

def exactly (k : ℕ) (E : Finset (Ed n)) (v : Vx n) (f : (Ed n → ℝ) → ℝ≥0∞) (w : Ed n → ℝ) : ℝ≥0∞ :=
  if #{e ∈ E | v ∈ e ∧ w e ≤ 60} = k then f w else 0

@[fun_prop] lemma measurable_exactly (hf : Measurable f) : Measurable (exactly k E v f) := by
  unfold exactly; simp only [card_filter]; /-> ⊢ Measurable fun w => if (∑ i ∈ E, if v ∈ i ∧ w i ≤ 60 then 1 else 0) = k then f w else 0 -/ fun_prop

lemma marg_zero (hf : Measurable f) (h : ∀ y, (∀ e ∉ E, y e = x e) ∧ (∀ e ∈ E, v ∈ e → 60 < y e) →
    c ≤ marg (E.filter (v ∉ ·)) f y) : wLaw n (.Ioi 60) ^ NN n * c ≤ marg E (exactly 0 E v f) x := by
  have h1 : #(E.filter (v ∈ ·)) ≤ NN n := card_le_card_of_surjOn (s(v, ·)) fun e he =>
    (Sym2.mem_iff_exists.1 (mem_filter.1 he).2).imp fun _ h => ⟨mem_univ _, h.symm⟩
  nth_rw 1 [← filter_union_filter_not_eq (v ∈ ·) E]
  --> ⊢ (wLaw n) (Set.Ioi 60) ^ NN n * c ≤ marg ({x ∈ E | v ∈ x} ∪ {a ∈ E | v ∉ a}) (exactly 0 E v f) x
  rw [marg, lmarginal_union _ _ (by fun_prop) (disjoint_filter_filter_not ..), lmarginal]
  --> ⊢ (wLaw n) (Set.Ioi 60) ^ NN n * c ≤ ∫⁻ (y : ↥({x ∈ E | v ∈ x}) → ℝ), (∫⋯∫⁻_{a ∈ E | v ∉ a}, exactly 0 E v f ∂fun x => wLaw n) (Function.updateFinset x ({x ∈ E | v ∈ x}) y) ∂Measure.pi fun i => wLaw n
  refine le_trans ?_ (lintegral_mono (f := (Set.univ.pi fun _ => .Ioi 60).indicator fun _ => c)
    (Set.indicator_le fun y hy => ?_))
  --> ⊢ (wLaw n) (Set.Ioi 60) ^ NN n * c ≤ ∫⁻ (a : ↥({x ∈ E | v ∈ x}) → ℝ), (Set.univ.pi fun x => Set.Ioi 60).indicator (fun x => c) a ∂Measure.pi fun i => wLaw n
  · grw [lintegral_indicator_const (.univ_pi fun _ => measurableSet_Ioi), Measure.pi_pi, prod_const, card_univ,
      Fintype.card_coe, mul_comm, pow_le_pow_right_of_le_one' prob_le_one h1]
  --> y : ↥({x ∈ E | v ∈ x}) → ℝ;  hy : y ∈ Set.univ.pi fun x => Set.Ioi 60
  --> ⊢ c ≤ (∫⋯∫⁻_{a ∈ E | v ∉ a}, exactly 0 E v f ∂fun x => wLaw n) (Function.updateFinset x ({x ∈ E | v ∈ x}) y)
  have h2 (e) (he : e ∈ E) (hv : v ∈ e) : 60 < Function.updateFinset x (E.filter (v ∈ ·)) y e := by
    rw [Function.updateFinset, dif_pos (mem_filter.2 ⟨he, hv⟩)]
    --> ⊢ 60 < y ⟨e, ⋯⟩
    exact hy _ trivial
  refine (h _ ⟨fun e he => dif_neg (by simp [he]), h2⟩).trans (marg_mono fun w hw => (if_pos ?_).ge)
  --> w : Ed n → ℝ;  hw : ∀ e ∉ {x ∈ E | v ∉ x}, w e = Function.updateFinset x ({x ∈ E | v ∈ x}) y e
  --> ⊢ #({e ∈ E | v ∈ e ∧ w e ≤ 60}) = 0
  exact card_filter_eq_zero_iff.2 fun e he h => h.2.not_gt (hw e (by simp [h]) ▸ h2 e he h.1)

lemma marg_succ (hf : Measurable f) (h : Pre E I v) : ∫⁻ c, (NN n : ℝ≥0∞)⁻¹ * ∑ u ∈ Iᶜ,
    marg (E.erase s(v, u)) (exactly k (E.erase s(v, u)) v f) (update x s(v, u) c) ∂leb ≤
      (k + 1 : ℕ) * marg E (exactly (k + 1) E v f) x := by
  trans ∑ u ∈ Iᶜ, marg E (fun w => if w s(v, u) ≤ 60 then exactly (k + 1) E v f w else 0) x
  --> ⊢ … ≤ ∑ u ∈ Iᶜ, marg E (fun w => if w s(v, u) ≤ 60 then exactly (k + 1) E v f w else 0) x
  · rw [lintegral_const_mul' _ _ (by simp), ← smul_eq_mul, ← lintegral_smul_measure, ← wLaw_light,
      lintegral_finsetSum _ (by fun_prop)]
    --> ⊢ ∑ b ∈ Iᶜ, ∫⁻ (a : ℝ) in Set.Iic 60, marg (E.erase s(v, b)) (exactly k (E.erase s(v, b)) v f) (update x s(v, b) a) ∂wLaw n ≤ …
    refine sum_le_sum fun u hu => ?_
    --> u : Vx n;  hu : u ∈ Iᶜ
    --> ⊢ ∫⁻ (a : ℝ) in Set.Iic 60, marg (E.erase s(v, u)) (exactly k (E.erase s(v, u)) v f) (update x s(v, u) a) ∂wLaw n ≤ …
    have he := h.2 v u (.inl rfl) (mem_compl.1 hu)
    --> he : s(v, u) ∈ E
    rw [marg.eq_1 E, lmarginal_erase _ (by fun_prop) he, ← lintegral_indicator measurableSet_Iic]
    --> ⊢ ∫⁻ (a : ℝ), (Set.Iic 60).indicator (fun a => …) a ∂wLaw n ≤ ∫⁻ (xᵢ : ℝ), (∫⋯∫⁻_E.erase s(v, u), fun w => … ∂fun x => wLaw n) (update x s(v, u) xᵢ) ∂wLaw n
    refine lintegral_mono (Set.indicator_le fun c hc => marg_mono fun w hw => ?_)
    --> c : ℝ;  hc : c ∈ Set.Iic 60;  w : Ed n → ℝ;  hw : ∀ e ∉ E.erase s(v, u), w e = update x s(v, u) c e
    --> ⊢ exactly k (E.erase s(v, u)) v f w ≤ if w s(v, u) ≤ 60 then exactly (k + 1) E v f w else 0
    have h1 : w s(v, u) ≤ 60 := by simpa [hw s(v, u)]
    rw [if_pos h1, exactly, exactly, filter_erase,
      ← card_erase_add_one (s := {e ∈ E | v ∈ e ∧ w e ≤ 60}) (mem_filter.2 ⟨he, by simp, h1⟩)]
    --> ⊢ (if #({e ∈ E | v ∈ e ∧ w e ≤ 60}.erase s(v, u)) = k then f w else 0) ≤ if #({e ∈ E | v ∈ e ∧ w e ≤ 60}.erase s(v, u)) + 1 = k + 1 then f w else 0
    simp only [add_left_inj, le_rfl]
  --> ⊢ ∑ u ∈ Iᶜ, marg E (fun w => if w s(v, u) ≤ 60 then exactly (k + 1) E v f w else 0) x ≤ …
  simp only [marg, lmarginal]
  --> ⊢ (∑ u ∈ Iᶜ, ∫⁻ (y : ↥E → ℝ), if Function.updateFinset x E y s(v, u) ≤ 60 then exactly (k + 1) E v f (Function.updateFinset x E y) else 0 ∂Measure.pi fun i => wLaw n) ≤ ↑(k + 1) * ∫⁻ (y : ↥E → ℝ), exactly (k + 1) E v f (Function.updateFinset x E y) ∂Measure.pi fun i => wLaw n
  grw [← lintegral_finsetSum _ (by fun_prop), ← lintegral_const_mul' _ _ (by simp)]
  --> ⊢ (∫⁻ (a : ↥E → ℝ), ∑ b ∈ Iᶜ, if Function.updateFinset x E a s(v, b) ≤ 60 then exactly (k + 1) E v f (Function.updateFinset x E a) else 0 ∂Measure.pi fun i => wLaw n) ≤ ∫⁻ (a : ↥E → ℝ), ↑(k + 1) * exactly (k + 1) E v f (Function.updateFinset x E a) ∂Measure.pi fun i => wLaw n
  refine lintegral_mono fun y => ?_
  --> y : ↥E → ℝ
  --> ⊢ (∑ b ∈ Iᶜ, if Function.updateFinset x E y s(v, b) ≤ 60 then exactly (k + 1) E v f (Function.updateFinset x E y) else 0) ≤ ↑(k + 1) * exactly (k + 1) E v f (Function.updateFinset x E y)
  generalize Function.updateFinset x E y = w
  --> w : Ed n → ℝ
  --> ⊢ (∑ b ∈ Iᶜ, if w s(v, b) ≤ 60 then exactly (k + 1) E v f w else 0) ≤ ↑(k + 1) * exactly (k + 1) E v f w
  rw [← sum_filter, sum_const, nsmul_eq_mul, exactly]
  --> ⊢ (↑(#({a ∉ I | w s(v, a) ≤ 60})) * if #({e ∈ E | v ∈ e ∧ w e ≤ 60}) = k + 1 then f w else 0) ≤ ↑(k + 1) * if #({e ∈ E | v ∈ e ∧ w e ≤ 60}) = k + 1 then f w else 0
  split_ifs with h1
  --> h1 : #({e ∈ E | v ∈ e ∧ w e ≤ 60}) = k + 1  ⊢ ↑(#({a ∉ I | w s(v, a) ≤ 60})) * f w ≤ ↑(k + 1) * f w
  · rw [← h1]
    --> ⊢ ↑(#({a ∉ I | w s(v, a) ≤ 60})) * f w ≤ ↑(#({e ∈ E | v ∈ e ∧ w e ≤ 60})) * f w
    gcongr 2
    --> ⊢ #({a ∉ I | w s(v, a) ≤ 60}) ≤ #({e ∈ E | v ∈ e ∧ w e ≤ 60})
    exact card_le_card_of_injOn (s(v, ·)) (fun u hu => by simp at hu; simp [hu, h.2]) fun a _ b _ => Sym2.congr_right.1
  --> h1 : ¬#({e ∈ E | v ∈ e ∧ w e ≤ 60}) = k + 1  ⊢ ↑(#({a ∉ I | w s(v, a) ≤ 60})) * 0 ≤ ↑(k + 1) * 0
  · simp

end

def NS (d : ℕ) (τ : Fin 3) {k : ℕ} (a : Fin k → ℝ × Fin 3) (b : Fin k → Ω0) : Set Msg :=
  node τ (fun i => (a i).1) '' {m | ∀ i, m i ∈ MS d ((a i).2, b i)}

lemma NS_subset (d : ℕ) (τ : Fin 3) (ω : Ω0) :
    NS d τ (fun i : Fin (deg ω) => lab ω i) (fun i => sub ω i) ⊆ MS (d + 1) (τ, ω) := by
  rintro _ ⟨m, hm, rfl⟩
  --> m : Fin (deg ω) → Msg
  --> hm : m ∈ {m | ∀ (i : Fin (deg ω)), m i ∈ MS d (((fun i => lab ω ↑i) i).2, (fun i => sub ω ↑i) i)}
  --> ⊢ node τ (fun i => ((fun i => lab ω ↑i) i).1) m ∈ MS (d + 1) (τ, ω)
  refine ⟨fun i => if h : i < _ then m ⟨i, h⟩ else (MM_nonempty (kid ω i).2).some, fun i => ?_, by simp [top, kid]⟩
  --> i : ℕ  ⊢ (fun i => if h : i < deg ω then m ⟨i, h⟩ else ⋯.some) i ∈ MS d (kid (τ, ω).2 i).2
  dsimp only; split
  --> h✝ : i < deg ω  ⊢ m ⟨i, h✝⟩ ∈ MS d (kid ω i).2
  exacts [hm ⟨i, _⟩, (MM_nonempty _).some_mem d]

lemma lintegral_cons' (k : ℕ) (G : (Fin (k + 1) → Ω0) → ℝ≥0∞) :
    ∫⁻ x, G x ∂fpi (k + 1) P0 ≤ ∫⁻ x, ∫⁻ a, G (Fin.cons a x) ∂P0 ∂fpi k P0 := by
  rw [((measurePreserving_piFinSuccAbove (fun _ => P0) 0).symm _).lintegral_map_equiv, ← lintegral_prod_swap]
  --> ⊢ ∫⁻ (z : (Fin k → Ω0) × Ω0), G ((MeasurableEquiv.piFinSuccAbove (fun x => Ω0) 0).symm z.swap) ∂(Measure.pi fun j => P0).prod P0 ≤ …
  refine (lintegral_prod_le _).trans ?_
  --> ⊢ (∫⁻ (x : Fin k → Ω0), ∫⁻ (y : Ω0), G (… (x, y).swap) ∂P0 ∂Measure.pi fun j => P0) ≤ …
  simp [Fin.consEquiv]

section
variable (f : ∀ n, (Ed n → ℝ) → ℝ≥0∞) (τ : Fin 3) (E : ∀ n, Finset (Ed n)) (I : ∀ n, Finset (Vx n))
  (x : ∀ n, Ed n → ℝ) (v : ∀ n, Vx n) (Ψ : Set Msg → ℝ≥0∞)

structure Post : Prop where
  small : Small I
  pre : ∀ᶠ n in atTop, Pre (E n) (I n) (v n) ∧ ty (v n) = τ
  post A (E' : ∀ n, Finset (Ed n)) I' (x' : ∀ n, Ed n → ℝ) : Small I' →
    (∀ᶠ n in atTop, Red (v n) A (E n) (I n) (x n) (E' n) (I' n) (x' n)) → Lim (Ψ A) fun n => marg (E' n) (f n) (x' n)

variable {f τ E I x v Ψ}

lemma Post.star (h : Post f τ E I x v Ψ) (hf : ∀ n, Measurable (f n)) {d : ℕ}
    (hd : ∀ {τ E I x v Ψ}, Post f τ E I x v Ψ → Lim (∫⁻ ω, Ψ (MS d (τ, ω)) ∂P0) fun n => marg (E n) (f n) (x n))
    (k : ℕ) : Lim (poi k * ∫⁻ a, ∫⁻ b, ⨆ A ⊇ NS d τ a b, Ψ A ∂fpi k P0 ∂fpi k labLaw)
      fun n => marg (E n) (exactly k (E n) (v n) (f n)) (x n) := by
  induction k generalizing E I x Ψ with
  | zero =>
    --> ⊢ Lim (poi 0 * ∫⁻ (a : Fin 0 → ℝ × Fin 3), ∫⁻ (b : Fin 0 → Ω0), ⨆ A, ⨆ (_ : A ⊇ NS d τ a b), Ψ A ∂fpi 0 P0 ∂fpi 0 labLaw) fun n => marg (E n) (exactly 0 (E n) (v n) (f n)) (x n)
    refine (lim_heavy.mul (.iInf (.of_forall fun n => ?_) fun y hy => ?_)).mono
      (.of_forall fun n => marg_zero (hf n) iInf₂_le)
    --> n : ℕ  ⊢ ∃ x_1, (∀ e ∉ E n, x_1 e = x n e) ∧ ∀ e ∈ E n, v n ∈ e → 60 < x_1 e
    · exact ⟨fun e => if e ∈ E n then 61 else x n e, by norm_num +contextual⟩
    --> y : (n : ℕ) → Ed n → ℝ
    --> hy : ∀ᶠ (n : ℕ) in atTop, (∀ e ∉ E n, y n e = x n e) ∧ ∀ e ∈ E n, v n ∈ e → 60 < y n e
    --> ⊢ Lim (∫⁻ (a : Fin 0 → ℝ × Fin 3), … ∂fpi 0 labLaw) fun n => marg ({x ∈ E n | v n ∉ x}) (f n) (y n)
    refine lintegral_le_const (.of_forall fun a => lintegral_le_const (.of_forall fun b =>
      iSup₂_le fun A (hA : NS d τ a b ⊆ A) => h.post A _ I y h.small ?_))
    --> a : Fin 0 → ℝ × Fin 3;  b : Fin 0 → Ω0;  A : Set Msg;  hA : NS d τ a b ⊆ A
    --> ⊢ ∀ᶠ (n : ℕ) in atTop, Red (v n) A (E n) (I n) (x n) ({x ∈ E n | v n ∉ x}) (I n) (y n)
    filter_upwards [hy, h.pre] with n h1 h2
    --> n : ℕ;  h1 : (∀ e ∉ E n, y n e = x n e) ∧ ∀ e ∈ E n, v n ∈ e → 60 < y n e
    --> h2 : Pre (E n) (I n) (v n) ∧ ty (v n) = τ
    exact (Red.leaf h2.1.1 h1.1 h1.2).mono (Set.singleton_subset_iff.2 (hA ⟨default, by simp, congrArg init h2.2.symm⟩))
  | succ k ih =>
    --> ih : ∀ {E : (n : ℕ) → Finset (Ed n)} {I : (n : ℕ) → Finset (Vx n)} {x : (n : ℕ) → Ed n → ℝ} {Ψ : Set Msg → ℝ≥0∞}, Post f τ E I x v Ψ → Lim (poi k * ∫⁻ (a : Fin k → ℝ × Fin 3), ∫⁻ (b : Fin k → Ω0), ⨆ A, ⨆ (_ : A ⊇ NS d τ a b), Ψ A ∂fpi k P0 ∂fpi k labLaw) fun n => marg (E n) (exactly k (E n) (v n) (f n)) (x n)
    --> ⊢ Lim (poi (k + 1) * ∫⁻ (a : Fin (k + 1) → ℝ × Fin 3), ∫⁻ (b : Fin (k + 1) → Ω0), ⨆ A, ⨆ (_ : A ⊇ NS d τ a b), Ψ A ∂fpi (k + 1) P0 ∂fpi (k + 1) labLaw) fun n => marg (E n) (exactly (k + 1) (E n) (v n) (f n)) (x n)
    let Φ (c j) (A : Set Msg) := ∫⁻ ω, ⨆ C ⊇ .image2 (comb · c ·) A (MS d (j, ω)), Ψ C ∂P0
    refine .of_le (a := ((k + 1 : ℕ) : ℝ≥0∞)⁻¹ * ∫⁻ c, ∫⁻ j,
      poi k * ∫⁻ a, ∫⁻ b, ⨆ A ⊇ NS d τ a b, Φ c j A ∂fpi k P0 ∂fpi k labLaw ∂tyLaw ∂leb) ?_ ?_
    --> ⊢ poi (k + 1) * … ≤ (↑(k + 1))⁻¹ * ∫⁻ (c : ℝ), ∫⁻ (j : Fin 3), poi k * ∫⁻ (a : Fin k → ℝ × Fin 3), ∫⁻ (b : Fin k → Ω0), ⨆ A, ⨆ (_ : A ⊇ NS d τ a b), Φ c j A ∂fpi k P0 ∂fpi k labLaw ∂tyLaw ∂leb
    · have h1 : poi (k + 1) * 60⁻¹ = ((k + 1 : ℕ) : ℝ≥0∞)⁻¹ * poi k := by
        rw [← div_eq_mul_inv, ← ENNReal.div_eq_inv_mul, ENNReal.div_eq_div_iff, poi, poi, ← ifac_succ k]
        --> ⊢ ↑(k + 1) * (ENNReal.ofReal (Real.exp (-60)) * (ifac (k + 1) * 60 ^ (k + 1))) = 60 * (ENNReal.ofReal (Real.exp (-60)) * (ifac (k + 1) * ↑(k + 1) * 60 ^ k))
        ring; /-> ⊢ ↑(k + 1) ≠ 0 -/ all_goals simp
      have h2 (G : ℝ × Fin 3 → ℝ≥0∞) : ∫⁻ a, G a ∂labLaw ≤ 60⁻¹ * ∫⁻ c, ∫⁻ j, G (c, j) ∂tyLaw ∂leb :=
        (lintegral_prod_le _).trans (by simp)
      grw [lintegral_cons, h2, ← mul_assoc, h1, mul_assoc, lintegral_const_mul_le]
      --> ⊢ (↑(k + 1))⁻¹ * ∫⁻ (a : ℝ), poi k * ∫⁻ (j : Fin 3), ∫⁻ (x : Fin k → ℝ × Fin 3), ∫⁻ (b : Fin (k + 1) → Ω0), ⨆ A, ⨆ (_ : A ⊇ NS d τ (Fin.cons (a, j) x) b), Ψ A ∂fpi (k + 1) P0 ∂fpi k labLaw ∂tyLaw ∂leb ≤ …
      gcongr with c
      --> c : ℝ
      --> ⊢ poi k * ∫⁻ (j : Fin 3), ∫⁻ (x : Fin k → ℝ × Fin 3), ∫⁻ (b : Fin (k + 1) → Ω0), ⨆ A, ⨆ (_ : A ⊇ NS d τ (Fin.cons (c, j) x) b), Ψ A ∂fpi (k + 1) P0 ∂fpi k labLaw ∂tyLaw ≤ …
      grw [lintegral_const_mul_le]
      --> ⊢ ∫⁻ (a : Fin 3), poi k * ∫⁻ (x : Fin k → ℝ × Fin 3), ∫⁻ (b : Fin (k + 1) → Ω0), ⨆ A, ⨆ (_ : A ⊇ NS d τ (Fin.cons (c, a) x) b), Ψ A ∂fpi (k + 1) P0 ∂fpi k labLaw ∂tyLaw ≤ …
      gcongr with j a
      --> j : Fin 3;  a : Fin k → ℝ × Fin 3
      --> ⊢ ∫⁻ (b : Fin (k + 1) → Ω0), ⨆ A, ⨆ (_ : A ⊇ NS d τ (Fin.cons (c, j) a) b), Ψ A ∂fpi (k + 1) P0 ≤ …
      refine (lintegral_cons' _ _).trans (lintegral_mono fun b => le_iSup₂_of_le _ le_rfl
        (lintegral_mono fun ω => biSup_mono fun C => le_trans ?_))
      --> b : Fin k → Ω0;  ω : Ω0;  C : Set Msg
      --> ⊢ Set.image2 (fun x1 x2 => comb x1 c x2) (NS d τ a b) (MS d (j, ω)) ⊆ NS d τ (Fin.cons (c, j) a) (Fin.cons ω b)
      rintro _ ⟨_, ⟨m, hm, rfl⟩, m0, h0, rfl⟩
      --> m : Fin k → Msg;  hm : m ∈ {m | ∀ (i : Fin k), m i ∈ MS d ((a i).2, b i)};  m0 : Msg
      --> h0 : m0 ∈ MS d (j, ω)
      --> ⊢ (fun x1 x2 => comb x1 c x2) (node τ (fun i => (a i).1) m) m0 ∈ NS d τ (Fin.cons (c, j) a) (Fin.cons ω b)
      exact ⟨Fin.cons m0 m, Fin.cases h0 hm, rfl⟩
    --> ⊢ Lim ((↑(k + 1))⁻¹ * ∫⁻ (c : ℝ), ∫⁻ (j : Fin 3), poi k * ∫⁻ (a : Fin k → ℝ × Fin 3), ∫⁻ (b : Fin k → Ω0), ⨆ A, ⨆ (_ : A ⊇ NS d τ a b), Φ c j A ∂fpi k P0 ∂fpi k labLaw ∂tyLaw ∂leb) …
    refine ((Lim.const _).mul (.mono (.lintegral (fun n => ?_) ?_) (h.pre.mono fun n h => marg_succ (hf n) h.1))).mono
      (.of_forall fun n => (ENNReal.inv_mul_cancel_left (by simp) (by simp)).le)
    --> n : ℕ
    --> ⊢ Measurable fun x_1 => (↑(NN n))⁻¹ * ∑ u ∈ (I n)ᶜ, marg ((E n).erase s(v n, u)) (exactly k ((E n).erase s(v n, u)) (v n) (f n)) (update (x n) s(v n, u) x_1)
    · fun_prop
    --> ⊢ ∀ᵐ (x_1 : ℝ) ∂leb, Lim (∫⁻ (j : Fin 3), poi k * ∫⁻ (a : Fin k → ℝ × Fin 3), ∫⁻ (b : Fin k → Ω0), ⨆ A, ⨆ (_ : A ⊇ NS d τ a b), Φ x_1 j A ∂fpi k P0 ∂fpi k labLaw ∂tyLaw) fun x_2 => (↑(NN x_2))⁻¹ * ∑ u ∈ (I x_2)ᶜ, marg ((E x_2).erase s(v x_2, u)) (exactly k ((E x_2).erase s(v x_2, u)) (v x_2) (f x_2)) (update (x x_2) s(v x_2, u) x_1)
    filter_upwards [ae_restrict_mem measurableSet_Ioc] with c hc
    --> c : ℝ;  hc : c ∈ Set.Ioc 0 60
    --> ⊢ Lim (∫⁻ (j : Fin 3), poi k * ∫⁻ (a : Fin k → ℝ × Fin 3), ∫⁻ (b : Fin k → Ω0), ⨆ A, ⨆ (_ : A ⊇ NS d τ a b), Φ c j A ∂fpi k P0 ∂fpi k labLaw ∂tyLaw) fun x_1 => (↑(NN x_1))⁻¹ * ∑ u ∈ (I x_1)ᶜ, marg ((E x_1).erase s(v x_1, u)) (exactly k ((E x_1).erase s(v x_1, u)) (v x_1) (f x_1)) (update (x x_1) s(v x_1, u) c)
    refine h.small.avg fun j u hu => ih ⟨h.small.insert u, h.pre.mono fun n h => ⟨h.1.child.1, h.2⟩,
      fun A E' I' x' hI h1 => hd (v := u) (Ψ := fun B => ⨆ C ⊇ .image2 (comb · c ·) A B, Ψ C)
        ⟨hI, ?_, fun B E'' I'' x'' hI h2 => ?_⟩⟩
    --> j : Fin 3;  u : (n : ℕ) → Vx n;  hu : ∀ᶠ (n : ℕ) in atTop, u n ∉ I n ∧ ty (u n) = j;  A : Set Msg
    --> E' : (n : ℕ) → Finset (Ed n);  I' : (n : ℕ) → Finset (Vx n);  x' : (n : ℕ) → Ed n → ℝ;  hI : Small I'
    --> h1 : ∀ᶠ (n : ℕ) in atTop, Red (v n) A ((E n).erase s(v n, u n)) (insert (u n) (I n)) (update (x n) s(v n, u n) c) (E' n) (I' n) (x' n)
    --> ⊢ ∀ᶠ (n : ℕ) in atTop, Pre (E' n) (I' n) (u n) ∧ ty (u n) = j
    · filter_upwards [h.pre, hu, h1] with n h hu h1
      --> n : ℕ;  h : Pre (E n) (I n) (v n) ∧ ty (v n) = τ;  hu : u n ∉ I n ∧ ty (u n) = j
      --> h1 : Red (v n) A ((E n).erase s(v n, u n)) (insert (u n) (I n)) (update (x n) s(v n, u n) c) (E' n) (I' n) (x' n)
      exact ⟨h1.pre (h.1.child.2 hu.1) h.1.child.1.1 (ne_of_mem_of_not_mem h.1.1 hu.1).symm, hu.2⟩
    --> j : Fin 3;  u : (n : ℕ) → Vx n;  hu : ∀ᶠ (n : ℕ) in atTop, u n ∉ I n ∧ ty (u n) = j;  A : Set Msg
    --> E' : (n : ℕ) → Finset (Ed n);  I' : (n : ℕ) → Finset (Vx n);  x' : (n : ℕ) → Ed n → ℝ;  hI✝ : Small I'
    --> h1 : ∀ᶠ (n : ℕ) in atTop, Red (v n) A ((E n).erase s(v n, u n)) (insert (u n) (I n)) (update (x n) s(v n, u n) c) (E' n) (I' n) (x' n)
    --> B : Set Msg;  E'' : (n : ℕ) → Finset (Ed n);  I'' : (n : ℕ) → Finset (Vx n);  x'' : (n : ℕ) → Ed n → ℝ
    --> hI : Small I'';  h2 : ∀ᶠ (n : ℕ) in atTop, Red (u n) B (E' n) (I' n) (x' n) (E'' n) (I'' n) (x'' n)
    --> ⊢ Lim (⨆ C, ⨆ (_ : C ⊇ Set.image2 (fun x1 x2 => comb x1 c x2) A B), Ψ C) fun n => marg (E'' n) (f n) (x'' n)
    · refine iSup₂_le fun C hC => h.post C _ _ _ hI ?_
      --> C : Set Msg;  hC : C ⊇ Set.image2 (fun x1 x2 => comb x1 c x2) A B
      --> ⊢ ∀ᶠ (n : ℕ) in atTop, Red (v n) C (E n) (I n) (x n) (E'' n) (I'' n) (x'' n)
      filter_upwards [h.pre, hu, h1, h2] with n h hu h1 h2
      --> n : ℕ;  h : Pre (E n) (I n) (v n) ∧ ty (v n) = τ;  hu : u n ∉ I n ∧ ty (u n) = j
      --> h1 : Red (v n) A ((E n).erase s(v n, u n)) (insert (u n) (I n)) (update (x n) s(v n, u n) c) (E' n) (I' n) (x' n)
      --> h2 : Red (u n) B (E' n) (I' n) (x' n) (E'' n) (I'' n) (x'' n)
      exact (h1.edge h.1 hu.1 hc.1.le h2).mono hC

theorem Post.lim (d : ℕ) (hf : ∀ n, Measurable (f n)) (h : Post f τ E I x v Ψ) :
    Lim (∫⁻ ω, Ψ (MS d (τ, ω)) ∂P0) fun n => marg (E n) (f n) (x n) := by
  induction d generalizing τ E I x v Ψ with
  --> ⊢ Lim (∫⁻ (ω : Ω0), Ψ (MS 0 (τ, ω)) ∂P0) fun n => marg (E n) (f n) (x n)
  | zero => simpa [MS] using h.post _ _ _ _ h.small (.of_forall fun n => .refl)
  | succ d ih =>
    --> ih : ∀ {τ : Fin 3} {E : (n : ℕ) → Finset (Ed n)} {I : (n : ℕ) → Finset (Vx n)} {x : (n : ℕ) → Ed n → ℝ} {v : (n : ℕ) → Vx n} {Ψ : Set Msg → ℝ≥0∞}, Post f τ E I x v Ψ → Lim (∫⁻ (ω : Ω0), Ψ (MS d (τ, ω)) ∂P0) fun n => marg (E n) (f n) (x n)
    --> ⊢ Lim (∫⁻ (ω : Ω0), Ψ (MS (d + 1) (τ, ω)) ∂P0) fun n => marg (E n) (f n) (x n)
    refine .of_le (le_trans ?_ (lintegral_tree _)) ((Lim.tsum (h.star hf ih)).mono (.of_forall fun n => ?_))
    --> ⊢ ∫⁻ (ω : Ω0), Ψ (MS (d + 1) (τ, ω)) ∂P0 ≤ ∫⁻ (ω : Ω0), ⨆ A, ⨆ (_ : A ⊇ NS d τ (fun i => lab ω ↑i) fun i => sub ω ↑i), Ψ A ∂P0
    · exact lintegral_mono fun ω => le_iSup₂_of_le _ (NS_subset d τ ω) le_rfl
    --> n : ℕ  ⊢ ∑' (x_1 : ℕ), marg (E n) (exactly x_1 (E n) (v n) (f n)) (x n) ≤ marg (E n) (f n) (x n)
    simp only [marg, lmarginal]
    --> ⊢ (∑' (x_1 : ℕ), ∫⁻ (y : ↥(E n) → ℝ), exactly x_1 (E n) (v n) (f n) (Function.updateFinset (x n) (E n) y) ∂Measure.pi fun i => wLaw n) ≤ ∫⁻ (y : ↥(E n) → ℝ), f n (Function.updateFinset (x n) (E n) y) ∂Measure.pi fun i => wLaw n
    rw [← lintegral_tsum fun _ => Measurable.aemeasurable (by fun_prop)]
    --> ⊢ (∫⁻ (a : ↥(E n) → ℝ), ∑' (i : ℕ), exactly i (E n) (v n) (f n) (Function.updateFinset (x n) (E n) a) ∂Measure.pi fun i => wLaw n) ≤ …
    simp [exactly]

end

lemma marg_univ {n : ℕ} (f : (Ed n → ℝ) → ℝ≥0∞) : ∫⁻ w, f w ∂WW n = marg univ f 0 :=
  lintegral_eq_lmarginal_univ _

theorem local1 (d : ℕ) {Ψ : Set Msg → ℝ≥0∞} {f : ∀ n, Vx n → (Ed n → ℝ) → ℝ≥0∞} (hf : ∀ n v, Measurable (f n v))
    (h : ∀ n v w S, Sg ty univ w {v} S → Ψ (S v) ≤ f n v w) :
    Lim (∫⁻ ξ, Ψ (MS d ξ) ∂PP) fun n => (NN n : ℝ≥0∞)⁻¹ * ∑ v, ∫⁻ w, f n v w ∂WW n := by
  simp only [← compl_empty (α := Vx _), marg_univ]
  --> ⊢ Lim (∫⁻ (ξ : Ω), Ψ (MS d ξ) ∂PP) fun n => (↑(NN n))⁻¹ * ∑ x ∈ ∅ᶜ, marg univ (f n x) 0
  refine .of_le (lintegral_prod_le _) (small_empty.avg fun j v hv => Post.lim d (fun _ => hf _ _)
    ⟨small_empty.insert v, hv.mono fun n h => ⟨by simp [Pre], h.2⟩, fun A E I x _ h1 =>
      (Lim.const _).mono (h1.mono fun n h1 => le_marg fun w hw => ?_)⟩)
  --> j : Fin 3;  v : (n : ℕ) → Vx n;  hv : ∀ᶠ (n : ℕ) in atTop, v n ∉ ∅ ∧ ty (v n) = j;  A : Set Msg
  --> E : (n : ℕ) → Finset (Ed n);  I : (n : ℕ) → Finset (Vx n);  x : (n : ℕ) → Ed n → ℝ;  x✝ : Small I
  --> h1✝ : ∀ᶠ (n : ℕ) in atTop, Red (v n) A univ (insert (v n) ∅) 0 (E n) (I n) (x n);  n : ℕ
  --> h1 : Red (v n) A univ (insert (v n) ∅) 0 (E n) (I n) (x n);  w : Ed n → ℝ
  --> hw : ∀ e ∉ E n, w e = x n e  ⊢ Ψ A ≤ f n (v n) w
  simpa using h _ _ _ _ (h1.sg hw sg_univ)

theorem local2 (d : ℕ) {Ψ : Set Msg → Set Msg → ℝ≥0∞} {f : ∀ n, Vx n → Vx n → (Ed n → ℝ) → ℝ≥0∞}
    (hΨ : Measurable fun ξ : Ω × Ω => Ψ (MS d ξ.1) (MS d ξ.2)) (hf : ∀ n u v, Measurable (f n u v))
    (h : ∀ n u v w S, u ≠ v → Sg ty (univ.erase s(u, v)) w {u, v} S → Ψ (S u) (S v) ≤ f n u v w) :
    Lim (∫⁻ ξ, Ψ (MS d ξ.1) (MS d ξ.2) ∂PP.prod PP)
      fun n => (NN n : ℝ≥0∞)⁻¹ * ∑ u, (NN n : ℝ≥0∞)⁻¹ * ∑ v ∈ {u}ᶜ, ∫⁻ w, f n u v w ∂WW n := by
  have key {G : Ω × Ω → ℝ≥0∞} (hG : Measurable G) :
      ∫⁻ ξ, G ξ ∂PP.prod PP ≤ ∫⁻ i, ∫⁻ j, ∫⁻ a, ∫⁻ b, G ((i, a), j, b) ∂P0 ∂P0 ∂tyLaw ∂tyLaw :=
    (lintegral_prod_le _).trans <| (lintegral_prod_le _).trans <| lintegral_mono fun i =>
      (lintegral_mono fun a => lintegral_prod_le _).trans_eq <| lintegral_lintegral_swap
        (Measurable.lintegral_prod_right' (f := fun x : (Ω0 × Fin 3) × Ω0 => G ((i, x.1.1), x.1.2, x.2))
          (by fun_prop)).aemeasurable
  simp only [← compl_empty (α := Vx _), marg_univ]
  --> ⊢ Lim … fun n => (↑(NN n))⁻¹ * ∑ x ∈ ∅ᶜ, (↑(NN n))⁻¹ * ∑ x_1 ∈ {x}ᶜ, marg univ (f n x x_1) 0
  refine .of_le (key hΨ) (small_empty.avg fun i u hu => (small_empty.insert u).avg fun j v hv => ?_)
  --> i : Fin 3;  u : (n : ℕ) → Vx n;  hu : ∀ᶠ (n : ℕ) in atTop, u n ∉ ∅ ∧ ty (u n) = i;  j : Fin 3
  --> v : (n : ℕ) → Vx n;  hv : ∀ᶠ (n : ℕ) in atTop, v n ∉ insert (u n) ∅ ∧ ty (v n) = j
  --> ⊢ Lim (∫⁻ (a : Ω0), ∫⁻ (b : Ω0), Ψ (MS d ((i, a), j, b).1) (MS d ((i, a), j, b).2) ∂P0 ∂P0) fun n => marg univ (f n (u n) (v n)) 0
  simp only [insert_empty, mem_singleton] at hv
  --> hv : ∀ᶠ (n : ℕ) in atTop, ¬v n = u n ∧ ty (v n) = j
  simp only [marg, fun n => lmarginal_erase (μ := fun _ => wLaw n) _ (hf n (u n) (v n)) (mem_univ s(u n, v n))]
  --> ⊢ Lim (∫⁻ (a : Ω0), ∫⁻ (b : Ω0), Ψ (MS d (i, a)) (MS d (j, b)) ∂P0 ∂P0) fun n => ∫⁻ (xᵢ : ℝ), (∫⋯∫⁻_univ.erase s(u n, v n), f n (u n) (v n) ∂fun x => wLaw n) (update 0 s(u n, v n) xᵢ) ∂wLaw n
  refine (Lim.iInf (P := fun _ _ => True) (by simp) fun x _ => ?_).mono (.of_forall fun n =>
    iInf_le_lintegral _ |>.trans' <| le_iInf fun _ => iInf₂_le _ trivial)
  --> x : (n : ℕ) → Ed n → ℝ;  x✝ : ∀ᶠ (n : ℕ) in atTop, True  ⊢ Lim … fun n => … (x n)
  have h0 (n) := Pre.child (E := univ) (I := {u n}) (v := u n) (u := v n) (by simp [Pre])
  --> h0 : ∀ (n : ℕ), Pre (univ.erase s(u n, v n)) {v n, u n} (u n) ∧ (v n ∉ {u n} → Pre (univ.erase s(u n, v n)) {v n, u n} (v n))
  refine Post.lim (Ψ := fun A => ∫⁻ b, Ψ A (MS d (j, b)) ∂P0) d (fun _ => hf _ _ _)
    ⟨(small_empty.insert u).insert v, hu.mono fun n h => ⟨(h0 n).1, h.2⟩, fun A E I x hI h1 =>
      Post.lim (v := v) d (fun _ => hf _ _ _) ⟨hI, ?_, fun B E' I' x' _ h2 => (Lim.const _).mono ?_⟩⟩
  --> A : Set Msg;  E : (n : ℕ) → Finset (Ed n);  I : (n : ℕ) → Finset (Vx n);  hI : Small I
  --> h1 : ∀ᶠ (n : ℕ) in atTop, Red (u n) A (univ.erase s(u n, v n)) (insert (v n) (insert (u n) ∅)) (x✝¹ n) (E n) (I n) (x n)
  --> ⊢ ∀ᶠ (n : ℕ) in atTop, Pre (E n) (I n) (v n) ∧ ty (v n) = j
  · filter_upwards [hv, h1] with n hv h1
    --> n : ℕ;  hv : ¬v n = u n ∧ ty (v n) = j
    --> h1 : Red (u n) A (univ.erase s(u n, v n)) (insert (v n) (insert (u n) ∅)) (x✝¹ n) (E n) (I n) (x n)
    exact ⟨h1.pre ((h0 n).2 (by simp [hv])) (by simp) hv.1, hv.2⟩
  --> A : Set Msg;  E : (n : ℕ) → Finset (Ed n);  I : (n : ℕ) → Finset (Vx n);  hI : Small I
  --> h1 : ∀ᶠ (n : ℕ) in atTop, Red (u n) A (univ.erase s(u n, v n)) (insert (v n) (insert (u n) ∅)) (x✝² n) (E n) (I n) (x n)
  --> B : Set Msg;  E' : (n : ℕ) → Finset (Ed n);  I' : (n : ℕ) → Finset (Vx n);  x' : (n : ℕ) → Ed n → ℝ
  --> x✝ : Small I';  h2 : ∀ᶠ (n : ℕ) in atTop, Red (v n) B (E n) (I n) (x n) (E' n) (I' n) (x' n)
  --> ⊢ ∀ᶠ (n : ℕ) in atTop, Ψ A B ≤ marg (E' n) (f n (u n) (v n)) (x' n)
  filter_upwards [hv, h1, h2] with n hv h1 h2
  --> n : ℕ;  hv : ¬v n = u n ∧ ty (v n) = j
  --> h1 : Red (u n) A (univ.erase s(u n, v n)) (insert (v n) (insert (u n) ∅)) (x✝² n) (E n) (I n) (x n)
  --> h2 : Red (v n) B (E n) (I n) (x n) (E' n) (I' n) (x' n)
  refine le_marg fun w hw => ?_
  --> w : Ed n → ℝ;  hw : ∀ e ∉ E' n, w e = x' n e  ⊢ Ψ A B ≤ f n (u n) (v n) w
  have := h1.sg (h2.agree hw) (h2.sg hw sg_univ)
  --> this : Sg ty (univ.erase s(u n, v n)) w (insert (v n) (insert (u n) ∅)) (update (update (fun x => Set.univ) (v n) B) (u n) A)
  rw [insert_comm] at this
  --> this : Sg ty (univ.erase s(u n, v n)) w (insert (u n) (insert (v n) ∅)) …
  simpa [hv] using h _ _ _ _ _ (Ne.symm hv.1) this

end St

end
end

section -- S.Limit



/-! Limits of the mean cost of the edges used, and of the number of vertices that pay. -/
set_option autoImplicit false
noncomputable section
namespace St
open MeasureTheory Filter Finset
open Function (update)
open ENNReal (ofReal)
open scoped ENNReal

variable {n : ℕ}

def gam (u v : Vx n) (w : Ed n → ℝ) : ℝ := thr (univ.erase s(u, v)) w ty u v

@[fun_prop] lemma measurable_gam (u v : Vx n) : Measurable (gam u v) :=
  Continuous.measurable (by unfold gam thr; /-> ⊢ Continuous fun w => opt (univ.erase s(u, v)) w ty - min (opt (univ.erase s(u, v)) w (arc ty u v)) (opt (univ.erase s(u, v)) w (arc ty v u)) -/ fun_prop)

lemma gam_update (u v : Vx n) (w : Ed n → ℝ) (c : ℝ) : gam u v (update w s(u, v) c) = gam u v w := by
  have (e : Ed n) (σ) : opt (univ.erase e) (update w e c) σ = opt (univ.erase e) w σ :=
    inf'_congr _ rfl fun D hD => congrArg (· + _) (sum_congr rfl fun a ha =>
      Function.update_of_ne (ne_of_mem_erase ((show Valid (univ.erase e) D by simpa using hD) _ _ ha).1) _ _)
  simp only [gam, thr, this]

lemma lim_of_depth {α β : Type} [MeasurableSpace α] [TopologicalSpace β] [CompactSpace β] {P : Measure α}
    {p : ℕ → α → β → Prop} {u : ℕ → ℝ≥0∞} (h : ∀ d, Lim (P {ξ | ¬∃ m, p d ξ m}) u)
    (h1 : ∀ ξ d m, p (d + 1) ξ m → p d ξ m) (h2 : ∀ ξ d, IsClosed {m | p d ξ m}) :
    Lim (P {ξ | ¬∃ m, ∀ d, p d ξ m}) u := by
  refine le_trans ?_ (iSup_le h)
  --> ⊢ P {ξ | ¬∃ m, ∀ (d : ℕ), p d ξ m} ≤ ⨆ i, P {ξ | ¬∃ m, p i ξ m}
  rw [← Monotone.measure_iUnion (s := fun d => {ξ | ¬∃ m, p d ξ m}) (monotone_nat_of_le_succ fun d ξ => mt (.imp (h1 ξ d)))]
  --> ⊢ P {ξ | ¬∃ m, ∀ (d : ℕ), p d ξ m} ≤ P (⋃ i, {ξ | ¬∃ m, p i ξ m})
  exact measure_mono fun ξ h => Set.mem_iUnion.2 (not_forall.1 fun h' => h (exists_all h' (h1 ξ) (h2 ξ)))

def freq (R : ℝ → Prop) (n : ℕ) : ℝ := (∑ u, (∑ v ∈ {u}ᶜ, (WW n).real {w | R (gam u v w)}) / NN n) / NN n

lemma ofReal_avg {s : Finset (Vx n)} {f : Vx n → ℝ} (h : ∀ u, 0 ≤ f u) :
    ofReal ((∑ u ∈ s, f u) / NN n) = (NN n : ℝ≥0∞)⁻¹ * ∑ u ∈ s, ofReal (f u) := by
  rw [ENNReal.ofReal_div_of_pos (NN_pos n), ENNReal.div_eq_inv_mul, ENNReal.ofReal_natCast,
    ENNReal.ofReal_sum_of_nonneg fun _ _ => h _]

lemma lintegral_if {α : Type} [MeasurableSpace α] (P : Measure α) {p : α → Prop} [DecidablePred p]
    (h : Measurable p) : ∫⁻ x, (if p x then 1 else 0) ∂P = P {x | p x} := by
  simpa [Set.indicator] using lintegral_indicator_one (μ := P) (ms h)

lemma lim_freq {C : ℝ → Prop} (hC : IsClosed {x | C x}) (h : {x | ¬C x}.OrdConnected) :
    Lim (QQ {ξ | ¬Hit2 (fun a b => C (gain a b)) ξ}) fun n => ofReal (freq (¬C ·) n) := by
  classical
  have h0 := measurableSet_setOf.1 hC.measurableSet
  --> h0 : Measurable C
  simp (disch := intro; positivity) only [freq, ofReal_avg]
  --> ⊢ Lim … fun n => (↑(NN n))⁻¹ * ∑ x, (↑(NN n))⁻¹ * ∑ u ∈ {x}ᶜ, ofReal ((WW n).real {w | ¬C (gam x u w)})
  refine .of_le (measure_mono fun ξ => mt (.imp fun m h => ?_)) (lim_of_depth
    (p := fun d (ξ : Ω × Ω) (m : Msg × Msg) => (m.1 ∈ MS d ξ.1 ∧ m.2 ∈ MS d ξ.2) ∧ C (gain m.1 m.2)) (fun d => ?_)
    (fun ξ d m h => ⟨⟨MS_succ _ _ h.1.1, MS_succ _ _ h.1.2⟩, h.2⟩)
    fun ξ d => .and (.and (isClosed_MS d) (isClosed_MS d)) (hC.preimage continuous_gain))
  --> ξ : Ω × Ω;  m : Msg × Msg;  h : ∀ (d : ℕ), (m.1 ∈ MS d ξ.1 ∧ m.2 ∈ MS d ξ.2) ∧ C (gain m.1 m.2)
  --> ⊢ (m.1 ∈ MM ξ.1 ∧ m.2 ∈ MM ξ.2) ∧ (fun a b => C (gain a b)) m.1 m.2
  · exact ⟨⟨fun d => (h d).1.1, fun d => (h d).1.2⟩, (h 0).2⟩
  --> d : ℕ  ⊢ Lim (QQ {ξ | ¬∃ m, (m.1 ∈ MS d ξ.1 ∧ m.2 ∈ MS d ξ.2) ∧ C (gain m.1 m.2)}) …
  have h1 : Measurable fun ξ : Ω × Ω => ∃ m : Msg × Msg, (m.1 ∈ MS d ξ.1 ∧ m.2 ∈ MS d ξ.2) ∧ C (gain m.1 m.2) :=
    measurableSet_setOf.1 <| IsClosed.measurableSet <| isClosed_ex <|
      .and (.and (isClosed_MS d) (isClosed_MS d)) (hC.preimage continuous_gain.snd')
  have := local2 d (Ψ := fun A B => if ¬∃ m : Msg × Msg, (m.1 ∈ A ∧ m.2 ∈ B) ∧ C (gain m.1 m.2) then 1 else 0)
    (f := fun n u v w => if ¬C (gam u v w) then 1 else 0) (measurable_if h1.not (by fun_prop) (by fun_prop))
    (by fun_prop) fun n u v w S huv hS => by
      --> n : ℕ;  u v : Vx n;  w : Sym2 (Vx n) → ℝ;  S : Vx n → Set Msg;  huv : u ≠ v
      --> hS : Sg ty (univ.erase s(u, v)) w {u, v} S
      --> ⊢ (if ¬∃ m, (m.1 ∈ S u ∧ m.2 ∈ S v) ∧ C (gain m.1 m.2) then 1 else 0) ≤ if ¬C (gam u v w) then 1 else 0
      obtain ⟨⟨a, ha, b, hb, h2⟩, a', ha', b', hb', h3⟩ := hS.thr huv
      --> a : Msg;  ha : a ∈ S u;  b : Msg;  hb : b ∈ S v;  h2 : gain a b ≤ thr (univ.erase s(u, v)) w ty u v
      --> a' : Msg;  ha' : a' ∈ S u;  b' : Msg;  hb' : b' ∈ S v
      --> h3 : thr (univ.erase s(u, v)) w ty u v ≤ gain a' b'
      split
      --> h✝ : ¬∃ m, (m.1 ∈ S u ∧ m.2 ∈ S v) ∧ C (gain m.1 m.2)  ⊢ 1 ≤ if ¬C (gam u v w) then 1 else 0
      next k => exact (if_pos (h.out (fun h => k ⟨(a, b), ⟨ha, hb⟩, h⟩) (fun h => k ⟨(a', b'), ⟨ha', hb'⟩, h⟩) ⟨h2, h3⟩)).ge
      --> h✝ : ¬¬∃ m, (m.1 ∈ S u ∧ m.2 ∈ S v) ∧ C (gain m.1 m.2)  ⊢ 0 ≤ if ¬C (gam u v w) then 1 else 0
      exact zero_le
  --> this : Lim (∫⁻ (ξ : Ω × Ω), if ¬∃ m, (m.1 ∈ MS d ξ.1 ∧ m.2 ∈ MS d ξ.2) ∧ C (gain m.1 m.2) then 1 else 0 ∂PP.prod PP) fun n => (↑(NN n))⁻¹ * ∑ u, (↑(NN n))⁻¹ * ∑ v ∈ {u}ᶜ, ∫⁻ (w : Ed n → ℝ), if ¬C (gam u v w) then 1 else 0 ∂WW n
  rw [lintegral_if _ h1.not] at this
  --> this : Lim ((PP.prod PP) {x | ¬∃ m, (m.1 ∈ MS d x.1 ∧ m.2 ∈ MS d x.2) ∧ C (gain m.1 m.2)}) …
  convert this
  --> x✝¹ : Vx x✝²;  a✝¹ : x✝¹ ∈ univ;  x✝ : Vx x✝²;  a✝ : x✝ ∈ {x✝¹}ᶜ
  --> ⊢ ofReal ((WW x✝²).real {w | ¬C (gam x✝¹ x✝ w)}) = ∫⁻ (w : Ed x✝² → ℝ), if ¬C (gam x✝¹ x✝ w) then 1 else 0 ∂WW x✝²
  rw [lintegral_if _ (by fun_prop), ofReal_measureReal]

abbrev Payer (v : Vx n) (w : Ed n → ℝ) : Prop := opt univ w (update ty v 2) + 60 ≤ opt univ w ty

@[fun_prop] lemma measurable_opt (E : Finset (Ed n)) (σ : Vx n → Fin 3) : Measurable fun w => opt E w σ :=
  continuous_opt.measurable

lemma few_payers (h : PP.real {ξ | ∃ m ∈ MM ξ, 60 ≤ m.z} ≤ 1e-25) :
    ∀ᶠ n in atTop, ∑ v, (WW n).real {w | Payer v w} ≤ 2e-25 * NN n := by
  classical
  have hC : IsClosed {m : Msg | 60 ≤ m.z} := isClosed_le (by fun_prop) (by fun_prop)
  suffices Lim (ofReal (PP.real {ξ | ∃ m ∈ MM ξ, 60 ≤ m.z}ᶜ))
      fun n => ofReal ((∑ v, (WW n).real {w | ¬Payer v w}) / NN n) by
    --> this : Lim (ofReal (PP.real {ξ | ∃ m ∈ MM ξ, 60 ≤ m.z}ᶜ)) fun n => ofReal ((∑ v, (WW n).real {w | ¬Payer v w}) / ↑(NN n))
    rw [probReal_compl_eq_one_sub (by exact measurable_hit_closed hC)] at this
    --> this : Lim (ofReal (1 - PP.real {ξ | ∃ m ∈ MM ξ, 60 ≤ m.z})) …
    refine (this.real (c := 1 - 2e-25) (fun n => by positivity) (by linarith)).mono fun n h => ?_
    --> n : ℕ;  h : 1 - 2e-25 ≤ (∑ v, (WW n).real {w | ¬Payer v w}) / ↑(NN n)
    rw [le_div_iff₀ (NN_pos n), sum_congr rfl fun v _ => pr_not (q := Payer v) (fun _ => Iff.rfl) (by fun_prop),
      sum_sub_distrib, sum_const, card_univ, ← NN, nsmul_one] at h
    --> h : (1 - 2e-25) * ↑(NN n) ≤ ↑(NN n) - ∑ x, (WW n).real {x_1 | Payer x x_1}
    linarith
  simp (disch := intro; positivity) only [ofReal_avg]
  --> ⊢ Lim … fun n => (↑(NN n))⁻¹ * ∑ u, ofReal ((WW n).real {w | ¬Payer u w})
  rw [ofReal_measureReal]
  --> ⊢ Lim (PP {ξ | ∃ m ∈ MM ξ, 60 ≤ m.z}ᶜ) fun n => (↑(NN n))⁻¹ * ∑ u, ofReal ((WW n).real {w | ¬Payer u w})
  refine .of_le (measure_mono fun ξ => mt (.imp fun m h => ?_)) (lim_of_depth
    (p := fun d ξ m => m ∈ MS d ξ ∧ 60 ≤ m.z) (fun d => ?_) (fun ξ d m h => ⟨MS_succ _ _ h.1, h.2⟩)
    fun ξ d => .and (isClosed_MS d) hC)
  --> ξ : Ω;  m : Msg;  h : ∀ (d : ℕ), m ∈ MS d ξ ∧ 60 ≤ m.z  ⊢ m ∈ MM ξ ∧ 60 ≤ m.z
  · exact ⟨fun d => (h d).1, (h 0).2⟩
  --> d : ℕ
  --> ⊢ Lim (PP {ξ | ¬∃ m ∈ MS d ξ, 60 ≤ m.z}) fun n => (↑(NN n))⁻¹ * ∑ u, ofReal ((WW n).real {w | ¬Payer u w})
  have h1 : Measurable fun ξ => ∃ m ∈ MS d ξ, 60 ≤ m.z :=
    measurableSet_setOf.1 <| IsClosed.measurableSet <| isClosed_ex <| .and (isClosed_MS d) (hC.preimage continuous_snd)
  have := local1 d (Ψ := fun A => if ¬∃ m ∈ A, 60 ≤ m.z then 1 else 0)
    (f := fun n v w => if ¬Payer v w then 1 else 0) (by fun_prop) fun n v w S hS => by
      --> n : ℕ;  v : Vx n;  w : Sym2 (Vx n) → ℝ;  S : Vx n → Set Msg;  hS : Sg ty univ w {v} S
      --> ⊢ (if ¬∃ m ∈ S v, 60 ≤ m.z then 1 else 0) ≤ if ¬Payer v w then 1 else 0
      split
      --> h✝ : ¬∃ m ∈ S v, 60 ≤ m.z  ⊢ 1 ≤ if ¬Payer v w then 1 else 0
      exacts [(if_pos (mt hS.pays ‹_›)).ge, zero_le]
  --> this : Lim (∫⁻ (ξ : Ω), if ¬∃ m ∈ MS d ξ, 60 ≤ m.z then 1 else 0 ∂PP) fun n => (↑(NN n))⁻¹ * ∑ v, ∫⁻ (w : Ed n → ℝ), if ¬Payer v w then 1 else 0 ∂WW n
  rw [lintegral_if _ h1.not] at this
  --> this : Lim (PP {x | ¬∃ m ∈ MS d x, 60 ≤ m.z}) …
  convert this
  --> x✝ : Vx x✝¹;  a✝ : x✝ ∈ univ
  --> ⊢ ofReal ((WW x✝¹).real {w | ¬Payer x✝ w}) = ∫⁻ (w : Ed x✝¹ → ℝ), if ¬Payer x✝ w then 1 else 0 ∂WW x✝¹
  rw [lintegral_if _ (by fun_prop), ofReal_measureReal]

open Classical in
def part (R : ℝ → ℝ → Prop) (w : Ed n → ℝ) : ℝ :=
  ∑ u, ∑ v ∈ {u}ᶜ, if w s(u, v) ≤ 60 ∧ R (w s(u, v)) (gam u v w) then clip (w s(u, v)) else 0

@[fun_prop] lemma bm_sum {α ι : Type} [MeasurableSpace α] (s : Finset ι) {f : ι → α → ℝ} (h : ∀ i, BM (f i)) :
    BM fun x => ∑ i ∈ s, f i x := by
  induction s using Finset.cons_induction <;> simp only [sum_empty, sum_cons] <;> fun_prop

lemma map_update (e : Ed n) : ((wLaw n).prod (WW n)).map (fun x => update x.2 e x.1) = WW n := by
  refine (Measure.pi_eq fun s hs => ?_).symm
  --> s : Ed n → Set ℝ;  hs : ∀ (i : Ed n), MeasurableSet (s i)
  --> ⊢ (Measure.map (fun x => update x.2 e x.1) ((wLaw n).prod (WW n))) (Set.univ.pi s) = ∏ i, (wLaw n) (s i)
  rw [Measure.map_apply (by fun_prop) (.univ_pi hs)]
  --> ⊢ ((wLaw n).prod (WW n)) ((fun x => update x.2 e x.1) ⁻¹' Set.univ.pi s) = ∏ i, (wLaw n) (s i)
  trans (wLaw n).prod (WW n) (s e ×ˢ Set.univ.pi (update s e .univ))
  --> ⊢ … = ((wLaw n).prod (WW n)) (s e ×ˢ Set.univ.pi (update s e Set.univ))
  · congr 1; ext x
    --> x : ℝ × (Ed n → ℝ)
    --> ⊢ x ∈ (fun x => update x.2 e x.1) ⁻¹' Set.univ.pi s ↔ x ∈ s e ×ˢ Set.univ.pi (update s e Set.univ)
    simp [Function.forall_update_iff _ fun i y => y ∈ s i, Function.forall_update_iff _ fun i (y : Set ℝ) => x.2 i ∈ y]
  --> ⊢ ((wLaw n).prod (WW n)) (s e ×ˢ Set.univ.pi (update s e Set.univ)) = ∏ i, (wLaw n) (s i)
  · simp [Function.apply_update fun _ => wLaw n, prod_update_of_mem, Fintype.prod_eq_mul_prod_compl e fun i => wLaw n (s i),
      compl_eq_univ_sdiff]

section
variable {R : ℝ → ℝ → Prop} (hR : Measurable fun x : ℝ × ℝ => R x.1 x.2)
include hR

@[fun_prop] lemma bm_part : BM (part (n := n) R) :=
  bm_sum _ fun _ => bm_sum _ fun _ => by classical exact bm_if (by fun_prop) (by fun_prop) (by fun_prop)

lemma bm_freq : BM fun c => freq (R c) n := .div (bm_sum _ fun _ => .div (bm_sum _ fun _ => bm_pr) _) _

lemma integral_part : ∫ w, part R w ∂WW n = NN n * ∫ c, clip c * freq (R c) n ∂leb := by
  classical
  have h1 (u v : Vx n) : BM fun w : Ed n → ℝ =>
    if w s(u, v) ≤ 60 ∧ R (w s(u, v)) (gam u v w) then clip (w s(u, v)) else 0 :=
    bm_if (by fun_prop) (by fun_prop) (by fun_prop)
  have h2 (u v) : BM fun c => clip c * (WW n).real {w | R c (gam u v w)} := .mul (by fun_prop) bm_pr
  simp only [part, freq, ← mul_div_assoc, mul_sum, integral_div]
  --> ⊢ ∫ (w : Ed n → ℝ), ∑ u, ∑ v ∈ {u}ᶜ, if w s(u, v) ≤ 60 ∧ R (w s(u, v)) (gam u v w) then clip (w s(u, v)) else 0 ∂WW n = (↑(NN n) * ∫ (a : ℝ), ∑ x, (∑ i ∈ {x}ᶜ, clip a * (WW n).real {w | R a (gam x i w)}) / ↑(NN n) ∂leb) / ↑(NN n)
  rw [mul_div_cancel_left₀ _ (by simp), integral_finsetSum _ fun u _ => bi (bm_sum _ (h1 u)),
    integral_finsetSum _ fun u _ => bi ((bm_sum _ (h2 u)).div _)]
  --> ⊢ ∑ i, ∫ (a : Ed n → ℝ), ∑ i_1 ∈ {i}ᶜ, if a s(i, i_1) ≤ 60 ∧ R (a s(i, i_1)) (gam i i_1 a) then clip (a s(i, i_1)) else 0 ∂WW n = ∑ i, ∫ (a : ℝ), (∑ i_1 ∈ {i}ᶜ, clip a * (WW n).real {w | R a (gam i i_1 w)}) / ↑(NN n) ∂leb
  refine sum_congr rfl fun u _ => ?_
  --> u : Vx n;  x✝ : u ∈ univ
  --> ⊢ ∫ (a : Ed n → ℝ), ∑ i ∈ {u}ᶜ, if a s(u, i) ≤ 60 ∧ R (a s(u, i)) (gam u i a) then clip (a s(u, i)) else 0 ∂WW n = ∫ (a : ℝ), (∑ i ∈ {u}ᶜ, clip a * (WW n).real {w | R a (gam u i w)}) / ↑(NN n) ∂leb
  rw [integral_div, integral_finsetSum _ fun v _ => bi (h1 u v), integral_finsetSum _ fun v _ => bi (h2 u v), sum_div]
  --> ⊢ ∑ i ∈ {u}ᶜ, ∫ (a : Ed n → ℝ), … ∂WW n = ∑ i ∈ {u}ᶜ, (∫ (a : ℝ), … ∂leb) / ↑(NN n)
  refine sum_congr rfl fun v _ => ?_
  --> v : Vx n;  x✝ : v ∈ {u}ᶜ
  --> ⊢ ∫ (a : Ed n → ℝ), if a s(u, v) ≤ 60 ∧ R (a s(u, v)) (gam u v a) then clip (a s(u, v)) else 0 ∂WW n = (∫ (a : ℝ), clip a * (WW n).real {w | R a (gam u v w)} ∂leb) / ↑(NN n)
  nth_rw 1 [← map_update s(u, v)]
  --> ⊢ ∫ (a : Ed n → ℝ), … ∂Measure.map (fun x => update x.2 s(u, v) x.1) ((wLaw n).prod (WW n)) = …
  rw [integral_map (by fun_prop) (h1 u v).1.aestronglyMeasurable, integral_prod _ (bi ((h1 u v).comp (by fun_prop)))]
  --> ⊢ ∫ (x : ℝ), ∫ (y : Ed n → ℝ), if update (x, y).2 s(u, v) (x, y).1 s(u, v) ≤ 60 ∧ R (update (x, y).2 s(u, v) (x, y).1 s(u, v)) (gam u v (update (x, y).2 s(u, v) (x, y).1)) then clip (update (x, y).2 s(u, v) (x, y).1 s(u, v)) else 0 ∂WW n ∂wLaw n = …
  trans ∫ c in .Iic 60, clip c * (WW n).real {w | R c (gam u v w)} ∂wLaw n
  --> ⊢ … = ∫ (c : ℝ) in Set.Iic 60, clip c * (WW n).real {w | R c (gam u v w)} ∂wLaw n
  · rw [← integral_indicator measurableSet_Iic]
    --> ⊢ … = ∫ (x : ℝ), (Set.Iic 60).indicator (fun c => …) x ∂wLaw n
    refine int_congr fun c => ?_
    --> c : ℝ
    --> ⊢ ∫ (y : Ed n → ℝ), if update (c, y).2 s(u, v) (c, y).1 s(u, v) ≤ 60 ∧ R (update (c, y).2 s(u, v) (c, y).1 s(u, v)) (gam u v (update (c, y).2 s(u, v) (c, y).1)) then clip (update (c, y).2 s(u, v) (c, y).1 s(u, v)) else 0 ∂WW n = (Set.Iic 60).indicator … c
    by_cases h : c ≤ 60 <;> simp [h, gam_update]
    --> h : c ≤ 60
    --> ⊢ ∫ (y : Ed n → ℝ), if R c (gam u v y) then clip c else 0 ∂WW n = clip c * (WW n).real {w | R c (gam u v w)}
    rw [pr_integral]
  --> ⊢ ∫ (c : ℝ) in Set.Iic 60, clip c * (WW n).real {w | R c (gam u v w)} ∂wLaw n = …
  · simp [wLaw_light, inv_mul_eq_div]

end

lemma freq_nonneg (R : ℝ → Prop) (n : ℕ) : 0 ≤ freq R n := by unfold freq; /-> ⊢ 0 ≤ (∑ u, (∑ v ∈ {u}ᶜ, (WW n).real {w | R (gam u v w)}) / ↑(NN n)) / ↑(NN n) -/ positivity
lemma clip_nonneg (c : ℝ) : 0 ≤ clip c := by unfold clip; /-> ⊢ 0 ≤ min (max c 0) 60 -/ positivity

lemma lim_part {C : ℝ → ℝ → Prop} (hC : IsClosed {x : ℝ × ℝ | C x.1 x.2}) (h : ∀ c, {x | ¬C c x}.OrdConnected) :
    ∀ᶠ n in atTop, NN n * (∫ c, clip c * QQ.real {ξ | ¬Hit2 (fun a b => C c (gain a b)) ξ} ∂leb - 1e-25) ≤
      ∫ w, part (¬C · ·) w ∂WW n := by
  have h0 := (measurableSet_setOf.1 hC.measurableSet).not
  --> h0 : Measurable fun x => ¬C x.1 x.2
  have h1 (n) := (bm_clip measurable_id').mul (bm_freq (n := n) (R := (¬C · ·)) h0)
  --> h1 : ∀ (n : ℕ), BM fun x => clip x * freq (fun x2 => ¬C x x2) n
  have h2 (n c) := mul_nonneg (clip_nonneg c) (freq_nonneg (¬C c ·) n)
  --> h2 : ∀ (n : ℕ) (c : ℝ), 0 ≤ clip c * freq (fun x => ¬C c x) n
  have h3 := (measurable_hit2 (C := fun c a b => C c (gain a b))
    (hC.preimage (continuous_fst.fst.prodMk continuous_gain.snd'))).not
  --> h3 : Measurable fun x => ¬Hit2 (fun a b => C x.1 (gain a b)) x.2
  simp only [integral_part (R := (¬C · ·)) h0, mul_le_mul_iff_right₀ (NN_pos _)]
  --> ⊢ ∀ᶠ (n : ℕ) in atTop, … - 1e-25 ≤ ∫ (c : ℝ), clip c * freq (fun x2 => ¬C c x2) n ∂leb
  refine Lim.real ?_ (fun n => integral_nonneg (h2 n)) (sub_lt_self _ (by norm_num))
  --> ⊢ Lim (ofReal (∫ (c : ℝ), … ∂leb)) fun n => ofReal (∫ (c : ℝ), clip c * freq (fun x2 => ¬C c x2) n ∂leb)
  simp only [fun n => ofReal_integral_eq_lintegral_ofReal (μ := leb) (bi (h1 n)) (.of_forall (h2 n))]
  --> ⊢ Lim … fun n => ∫⁻ (x : ℝ), ofReal (clip x * freq (fun x2 => ¬C x x2) n) ∂leb
  rw [ofReal_integral_eq_lintegral_ofReal (bi (.mul (by fun_prop) (bm_pr h3)))
    (.of_forall fun c => mul_nonneg (clip_nonneg c) measureReal_nonneg)]
  --> ⊢ Lim (∫⁻ (x : ℝ), ofReal (clip x * QQ.real {y | ¬Hit2 (fun a b => C x (gain a b)) y}) ∂leb) …
  refine .lintegral (fun n => (h1 n).1.ennreal_ofReal) (.of_forall fun c => ?_)
  --> c : ℝ
  --> ⊢ Lim (ofReal (clip c * QQ.real {y | ¬Hit2 (fun a b => C c (gain a b)) y})) fun x => ofReal (clip c * freq (fun x2 => ¬C c x2) x)
  simp only [ENNReal.ofReal_mul (clip_nonneg c)]
  --> ⊢ Lim (ofReal (clip c) * ofReal (QQ.real …)) fun x => ofReal (clip c) * ofReal (freq (fun x2 => ¬C c x2) x)
  rw [ofReal_measureReal]
  --> ⊢ Lim (ofReal (clip c) * QQ …) …
  exact (Lim.const _).mul (lim_freq (hC.preimage (.prodMk_right c)) (h c))

lemma part_true : ∫ w, part (fun _ _ => True) w ∂WW n ≤
    NN n * (valHi + ∫ c, clip c * QQ.real {ξ | ¬Hit2 (c ≤ gain · ·) ξ} ∂leb) := by
  have h1 := measurable_hit2 (C := fun w a b => w ≤ gain a b) (isClosed_le (by fun_prop) (by fun_prop))
  --> h1 : Measurable fun x => Hit2 (fun a b => x.1 ≤ gain a b) x.2
  have h2 {s : Finset (Vx n)} {f : Vx n → ℝ} (h : ∀ u, f u ≤ 1) : (∑ u ∈ s, f u) / NN n ≤ 1 := by
    grw [sum_le_card_nsmul _ _ _ fun u _ => h u, card_le_univ, ← NN]; /-> ⊢ NN n • 1 / ↑(NN n) ≤ 1 -/ simp
  have h3 := (bm_clip measurable_id').mul (bm_pr (Q := QQ) (p := fun c => Hit2 (c ≤ gain · ·)) h1)
  --> h3 : BM fun x => clip x * QQ.real {y | Hit2 (fun x1 x2 => x ≤ gain x1 x2) y}
  have h4 := (bm_clip measurable_id').mul (bm_pr (Q := QQ) (p := fun c ξ => ¬Hit2 (c ≤ gain · ·) ξ) h1.not)
  --> h4 : BM fun x => clip x * QQ.real {y | ¬Hit2 (fun x1 x2 => x ≤ gain x1 x2) y}
  rw [integral_part (by fun_prop), mul_le_mul_iff_right₀ (NN_pos _), valHi, ← int_add h3 h4]
  --> ⊢ ∫ (c : ℝ), clip c * freq (fun x => True) n ∂leb ≤ ∫ (x : ℝ), clip x * QQ.real {y | Hit2 (fun x1 x2 => x ≤ gain x1 x2) y} + clip x * QQ.real {y | ¬Hit2 (fun x1 x2 => x ≤ gain x1 x2) y} ∂leb
  refine int_mono (fun c => ?_) (by fun_prop) (h3.add h4)
  --> c : ℝ
  --> ⊢ clip c * freq (fun x => True) n ≤ clip c * QQ.real {y | Hit2 (fun x1 x2 => c ≤ gain x1 x2) y} + clip c * QQ.real {y | ¬Hit2 (fun x1 x2 => c ≤ gain x1 x2) y}
  rw [← mul_add, pr_not (q := Hit2 (c ≤ gain · ·)) (fun _ => Iff.rfl) (h1.comp measurable_prodMk_left), add_sub_cancel]
  --> ⊢ clip c * freq (fun x => True) n ≤ clip c * 1
  exact mul_le_mul_of_nonneg_left (h2 fun _ => h2 fun _ => measureReal_le_one) (clip_nonneg c)

end St

end
end

section -- S.Connect


/-! With high probability, every small set of vertices can be connected cheaply. -/
set_option autoImplicit false
noncomputable section
namespace St
open MeasureTheory Finset
open ENNReal (ofReal)

variable {n j : ℕ} {w : Ed n → ℝ} {a b c : Vx n} {E E' : Finset (Ed n)} {r r' : ℝ}

abbrev Reach (E : Finset (Ed n)) := (SimpleGraph.fromEdgeSet (E : Set (Ed n))).Reachable

lemma reach_left (h : Reach E a b) : Reach (E ∪ E') a b := h.mono (SimpleGraph.fromEdgeSet_mono (by simp))
lemma reach_right (h : Reach E' a b) : Reach (E ∪ E') a b := union_comm E' E ▸ reach_left h

lemma reach_edge (h : s(a, b) ∈ E) : Reach E a b := by
  rcases eq_or_ne a b with rfl | h'
  --> h : s(a, a) ∈ E  ⊢ Reach E a a
  exacts [.rfl, SimpleGraph.Adj.reachable ⟨h, h'⟩]

lemma cost_union (hw : ∀ e, 0 ≤ w e) : ∑ e ∈ E ∪ E', w e ≤ ∑ e ∈ E, w e + ∑ e ∈ E', w e :=
  (le_add_of_nonneg_right (sum_nonneg fun _ _ => hw _)).trans_eq sum_union_inter

def Link (w : Ed n → ℝ) (r : ℝ) (a b : Vx n) : Prop := ∃ E, Reach E a b ∧ ∑ e ∈ E, w e ≤ r

lemma Link.trans (hw : ∀ e, 0 ≤ w e) {s : ℝ} (h : r + r' ≤ s) : Link w r a b → Link w r' b c → Link w s a c
  | ⟨E, h1, h2⟩, ⟨E', h3, h4⟩ => ⟨E ∪ E', (reach_left h1).trans (reach_right h3), by grw [cost_union hw, h2, h4, h]⟩

def Stuck (j : ℕ) (A B : Finset (Vx n)) (w : Ed n → ℝ) : Prop :=
  (NN n ≤ #A * 2 ^ j ∧ A ⊆ B ∧ #B ≤ 2 * #A ∧ 2 * #B ≤ NN n) ∧ ∀ a ∈ A, ∀ b ∉ B, 18 * j < w s(a, b)

def Bad (w : Ed n → ℝ) : Prop := ∃ j A B, Stuck j A B w

@[fun_prop] lemma measurable_Bad : Measurable (Bad (n := n)) := by unfold Bad Stuck; /-> ⊢ Measurable fun w => ∃ j A B, (NN n ≤ #A * 2 ^ j ∧ A ⊆ B ∧ #B ≤ 2 * #A ∧ 2 * #B ≤ NN n) ∧ ∀ a ∈ A, ∀ b ∉ B, 18 * ↑j < w s(a, b) -/ fun_prop

lemma exists_depth (X : ℝ) (hX : 0 ≤ X) : ∃ j : ℕ, 12 * X ^ 2 ≤ 2 ^ j ∧ 18 * j * (j + 1) ≤ 2e5 + 1e-9 * X := by
  rcases le_total X 1e15 with h | h
  --> h : X ≤ 1e15
  · exact ⟨104, by grw [h]; norm_num, by push_cast; /-> ⊢ 18 * 104 * (104 + 1) ≤ 2e5 + 1e-9 * X -/ linarith⟩
  --> h : 1e15 ≤ X
  obtain ⟨i, h1, h2⟩ := exists_nat_pow_near (x := X / 1e15) ((one_le_div (by norm_num)).2 h) one_lt_two
  --> i : ℕ;  h1 : 2 ^ i ≤ X / 1e15;  h2 : X / 1e15 < 2 ^ (i + 1)
  rw [le_div_iff₀ (by norm_num)] at h1
  --> h1 : 2 ^ i * 1e15 ≤ X
  rw [div_lt_iff₀ (by norm_num)] at h2
  --> h2 : X < 2 ^ (i + 1) * 1e15
  refine ⟨(i + 1) * 2 + 104, ?_, ?_⟩
  --> ⊢ 12 * X ^ 2 ≤ 2 ^ ((i + 1) * 2 + 104)
  · grw [h2.le, pow_add _ _ 104, pow_mul, mul_pow, mul_left_comm]
    --> ⊢ (2 ^ (i + 1)) ^ 2 * (12 * 1e15 ^ 2) ≤ (2 ^ (i + 1)) ^ 2 * 2 ^ 104
    gcongr 1; /-> ⊢ 12 * 1e15 ^ 2 ≤ 2 ^ 104 -/ norm_num
  --> ⊢ 18 * ↑((i + 1) * 2 + 104) * (↑((i + 1) * 2 + 104) + 1) ≤ 2e5 + 1e-9 * X
  grw [← h1]
  --> ⊢ 18 * ↑((i + 1) * 2 + 104) * (↑((i + 1) * 2 + 104) + 1) ≤ 2e5 + 1e-9 * (2 ^ i * 1e15)
  clear * -
  induction i with
  --> ⊢ 18 * ↑((0 + 1) * 2 + 104) * (↑((0 + 1) * 2 + 104) + 1) ≤ 2e5 + 1e-9 * (2 ^ 0 * 1e15)
  | zero => norm_num
  --> ih : 18 * ↑((i + 1) * 2 + 104) * (↑((i + 1) * 2 + 104) + 1) ≤ 2e5 + 1e-9 * (2 ^ i * 1e15)
  --> ⊢ 18 * ↑((i + 1 + 1) * 2 + 104) * (↑((i + 1 + 1) * 2 + 104) + 1) ≤ 2e5 + 1e-9 * (2 ^ (i + 1) * 1e15)
  | succ i ih => push_cast [pow_succ] at *; /-> ih : 18 * ((↑i + 1) * 2 + 104) * ((↑i + 1) * 2 + 104 + 1) ≤ 2e5 + 1e-9 * (2 ^ i * 1e15)  ⊢ 18 * ((↑i + 1 + 1) * 2 + 104) * ((↑i + 1 + 1) * 2 + 104 + 1) ≤ 2e5 + 1e-9 * (2 ^ i * 2 * 1e15) -/ nlinarith [i.cast_nonneg (α := ℝ), one_le_pow₀ (n := i) (one_le_two (α := ℝ))]

section
variable (hw : ∀ e, 0 ≤ w e) (h : ¬Bad w)
include hw h

lemma big_ball {A : Finset (Vx n)} (hA : NN n ≤ #A * 2 ^ j) :
    ∃ B, NN n < 2 * #B ∧ ∀ b ∈ B, ∃ a ∈ A, Link w (9 * j * (j + 1)) a b := by
  classical
  induction j generalizing A with
  --> hA : NN n ≤ #A * 2 ^ 0  ⊢ ∃ B, NN n < 2 * #B ∧ ∀ b ∈ B, ∃ a ∈ A, Link w (9 * ↑0 * (↑0 + 1)) a b
  | zero => exact ⟨A, by have := NN_ne n; omega, fun b hb => ⟨b, hb, ∅, .rfl, by simp⟩⟩
  | succ j ih =>
    --> ih : ∀ {A : Finset (Vx n)}, NN n ≤ #A * 2 ^ j → ∃ B, NN n < 2 * #B ∧ ∀ b ∈ B, ∃ a ∈ A, Link w (9 * ↑j * (↑j + 1)) a b
    --> hA : NN n ≤ #A * 2 ^ (j + 1)
    --> ⊢ ∃ B, NN n < 2 * #B ∧ ∀ b ∈ B, ∃ a ∈ A, Link w (9 * ↑(j + 1) * (↑(j + 1) + 1)) a b
    obtain ⟨B, hB⟩ : ∃ B : Finset _, ∀ b, b ∈ B ↔ ∃ a ∈ A, Link w (18 * (j + 1 : ℕ)) a b :=
      ⟨_, mem_filter_univ⟩
    --> B : Finset (Vx n);  hB : ∀ (b : Vx n), b ∈ B ↔ ∃ a ∈ A, Link w (18 * ↑(j + 1)) a b
    by_cases! h1 : NN n < 2 * #B
    --> h1 : NN n < 2 * #B
    · exact ⟨B, h1, fun b hb => ((hB b).1 hb).imp fun _ => .imp_right <| .imp fun _ => .imp_right <|
        le_trans' (by push_cast; /-> b : Vx n;  hb : b ∈ B;  x✝¹ : Vx n;  x✝ : Finset (Ed n)  ⊢ 18 * (↑j + 1) ≤ 9 * (↑j + 1) * (↑j + 1 + 1) -/ nlinarith [j.cast_nonneg (α := ℝ)])⟩
    --> h1 : 2 * #B ≤ NN n
    have h2 : 2 * #A ≤ #B := le_of_not_ge fun h2 => h ⟨_, A, B,
      ⟨hA, fun a ha => (hB a).2 ⟨a, ha, ∅, .rfl, by rw [sum_empty]; positivity⟩, h2, h1⟩,
      fun a ha b hb => lt_of_not_ge fun h => hb ((hB b).2 ⟨a, ha, {s(a, b)}, reach_edge (by simp), by rwa [sum_singleton]⟩)⟩
    obtain ⟨C, h3, h4⟩ := ih (A := B) (by grw [hA, ← h2]; /-> ⊢ #A * 2 ^ (j + 1) ≤ 2 * #A * 2 ^ j -/ exact le_of_eq (by ring))
    --> C : Finset (Vx n);  h3 : NN n < 2 * #C;  h4 : ∀ b ∈ C, ∃ a ∈ B, Link w (9 * ↑j * (↑j + 1)) a b
    refine ⟨C, h3, fun c hc => ?_⟩
    --> c : Vx n;  hc : c ∈ C  ⊢ ∃ a ∈ A, Link w (9 * ↑(j + 1) * (↑(j + 1) + 1)) a c
    obtain ⟨b, hb, h5⟩ := h4 c hc
    --> b : Vx n;  hb : b ∈ B;  h5 : Link w (9 * ↑j * (↑j + 1)) b c
    exact ((hB b).1 hb).imp fun _ => .imp_right fun h => h.trans hw (by push_cast; linarith) h5

lemma close_pair {S : Finset (Vx n)} (h2 : 2 ≤ #S) (hS : 3 * NN n ≤ #S * 2 ^ j) :
    ∃ a ∈ S, ∃ b ∈ S.erase a, Link w (18 * j * (j + 1)) a b := by
  obtain ⟨A, h3, h4⟩ := exists_subset_card_eq (Nat.div_le_self #S 2)
  --> A : Finset (Vx n);  h3 : A ⊆ S;  h4 : #A = #S / 2
  have key (A : Finset (Vx n)) (hA : #S ≤ 3 * #A) := big_ball hw h (A := A) (j := j) (by grw [hA] at hS; /-> h3 : A✝ ⊆ S;  h4 : #A✝ = #S / 2;  hS : 3 * NN n ≤ 3 * #A * 2 ^ j;  hA : #S ≤ 3 * #A  ⊢ NN n ≤ #A * 2 ^ j -/ linarith)
  --> key : ∀ (A : Finset (Vx n)), #S ≤ 3 * #A → ∃ B, NN n < 2 * #B ∧ ∀ b ∈ B, ∃ a ∈ A, Link w (9 * ↑j * (↑j + 1)) a b
  obtain ⟨B, b1, b2⟩ := key A (by omega)
  --> B : Finset (Vx n);  b1 : NN n < 2 * #B;  b2 : ∀ b ∈ B, ∃ a ∈ A, Link w (9 * ↑j * (↑j + 1)) a b
  obtain ⟨C, c1, c2⟩ := key (S \ A) (by rw [card_sdiff_of_subset h3]; /-> ⊢ #S ≤ 3 * (#S - #A) -/ omega)
  --> C : Finset (Vx n);  c1 : NN n < 2 * #C;  c2 : ∀ b ∈ C, ∃ a ∈ S \ A, Link w (9 * ↑j * (↑j + 1)) a b
  obtain ⟨c, hc⟩ := inter_nonempty_of_card_lt_card_add_card B.subset_univ C.subset_univ (show NN n < _ by omega)
  --> c : Vx n;  hc : c ∈ B ∩ C
  obtain ⟨a, ha, h5⟩ := b2 c (mem_inter.1 hc).1
  --> a : Vx n;  ha : a ∈ A;  h5 : Link w (9 * ↑j * (↑j + 1)) a c
  obtain ⟨b, hb, h6⟩ := c2 c (mem_inter.1 hc).2
  --> b : Vx n;  hb : b ∈ S \ A;  h6 : Link w (9 * ↑j * (↑j + 1)) b c
  exact ⟨a, h3 ha, b, by clear * - ha hb; grind, h5.trans hw (by linarith) (h6.imp fun _ => .imp_left .symm)⟩

theorem cheap_span (S : Finset (Vx n)) :
    ∃ E c, (∀ a ∈ S, Reach E a c) ∧ ∑ e ∈ E, w e ≤ 2e5 * #S + 1e-9 * (√(NN n) * √(#S)) := by
  induction S using eraseInduction with | _ S ih
  --> ih : ∀ s ∈ S, ∃ E c, (∀ a ∈ S.erase s, Reach E a c) ∧ ∑ e ∈ E, w e ≤ 2e5 * ↑(#(S.erase s)) + 1e-9 * (√↑(NN n) * √↑(#(S.erase s)))
  rcases le_or_gt #S 1 with h1 | h1
  --> h1 : #S ≤ 1
  · obtain ⟨c, hc⟩ := card_le_one_iff_subset_singleton.1 h1
    --> c : Vx n;  hc : S ⊆ {c}
    exact ⟨∅, c, fun a ha => mem_singleton.1 (hc ha) ▸ .rfl, by rw [sum_empty]; /-> ⊢ 0 ≤ 2e5 * ↑(#S) + 1e-9 * (√↑(NN n) * √↑(#S)) -/ positivity⟩
  --> h1 : 1 < #S
  obtain ⟨k, hk⟩ : ∃ k, #S = k + 1 := ⟨#S - 1, by omega⟩
  have h2 : 0 ≤ √(k + 1) - √k := sub_nonneg.2 (by gcongr; /-> ⊢ ↑k ≤ ↑k + 1 -/ simp)
  obtain ⟨j, h3, h4⟩ := exists_depth (√(NN n) * (√(k + 1) - √k)) (by positivity)
  --> j : ℕ;  h3 : 12 * (√↑(NN n) * (√(↑k + 1) - √↑k)) ^ 2 ≤ 2 ^ j
  --> h4 : 18 * ↑j * (↑j + 1) ≤ 2e5 + 1e-9 * (√↑(NN n) * (√(↑k + 1) - √↑k))
  obtain ⟨a, ha, b, hb, E, h5, h6⟩ := close_pair hw h h1 (j := j) (by
    --> ⊢ 3 * NN n ≤ #S * 2 ^ j
    have k1 : √(k + 1) ^ 2 = k + 1 := Real.sq_sqrt (by positivity)
    have k2 : 1 ≤ (2 * √(k + 1) * (√(k + 1) - √k)) ^ 2 :=
      one_le_pow₀ (by linarith [Real.sq_sqrt k.cast_nonneg, sq_nonneg (√(k + 1) - √k)])
    rw [mul_pow, mul_pow, k1] at k2
    --> k2 : 1 ≤ 2 ^ 2 * (↑k + 1) * (√(↑k + 1) - √↑k) ^ 2
    rify [hk]
    --> ⊢ 3 * ↑(NN n) ≤ (↑k + 1) * 2 ^ j
    grw [← h3, mul_pow, Real.sq_sqrt (by simp)]
    --> ⊢ 3 * ↑(NN n) ≤ (↑k + 1) * (12 * (↑(NN n) * (√(↑k + 1) - √↑k) ^ 2))
    nlinarith only [k2, NN_pos n])
  --> a : Vx n;  ha : a ∈ S;  b : Vx n;  hb : b ∈ S.erase a;  E : Finset (Ed n);  h5 : Reach E a b
  --> h6 : ∑ e ∈ E, w e ≤ 18 * ↑j * (↑j + 1)
  obtain ⟨E', c, h7, h8⟩ := ih a ha
  --> E' : Finset (Ed n);  c : Vx n;  h7 : ∀ a_1 ∈ S.erase a, Reach E' a_1 c
  --> h8 : ∑ e ∈ E', w e ≤ 2e5 * ↑(#(S.erase a)) + 1e-9 * (√↑(NN n) * √↑(#(S.erase a)))
  refine ⟨E ∪ E', c, fun x hx => ?_, ?_⟩
  --> x : Vx n;  hx : x ∈ S  ⊢ Reach (E ∪ E') x c
  · rcases eq_or_ne x a with rfl | h
    --> ha : x ∈ S;  hb : b ∈ S.erase x;  h5 : Reach E x b;  h7 : ∀ a ∈ S.erase x, Reach E' a c
    --> h8 : ∑ e ∈ E', w e ≤ 2e5 * ↑(#(S.erase x)) + 1e-9 * (√↑(NN n) * √↑(#(S.erase x)))
    exacts [(reach_left h5).trans (reach_right (h7 b hb)), reach_right (h7 x (mem_erase.2 ⟨h, hx⟩))]
  --> ⊢ ∑ e ∈ E ∪ E', w e ≤ 2e5 * ↑(#S) + 1e-9 * (√↑(NN n) * √↑(#S))
  grw [cost_union hw, h6, h8, h4, card_erase_of_mem ha, hk]
  --> ⊢ 2e5 + 1e-9 * (√↑(NN n) * (√(↑k + 1) - √↑k)) + (2e5 * ↑(k + 1 - 1) + 1e-9 * (√↑(NN n) * √↑(k + 1 - 1))) ≤ 2e5 * ↑(k + 1) + 1e-9 * (√↑(NN n) * √↑(k + 1))
  push_cast
  --> ⊢ … + (2e5 * ↑k + 1e-9 * (√↑(NN n) * √↑k)) ≤ 2e5 * (↑k + 1) + 1e-9 * (√↑(NN n) * √(↑k + 1))
  linarith

end

lemma WW_box (E : Finset (Ed n)) (s : Set ℝ) : (WW n).real {w | ∀ e ∈ E, w e ∈ s} = (wLaw n).real s ^ #E := by
  rw [Measure.real, Measure.real, ← ENNReal.toReal_pow, ← prod_const, ← Measure.pi_pi_finset]; /-> ⊢ ((WW n) {w | ∀ e ∈ E, w e ∈ s}).toReal = ((Measure.pi fun _x => wLaw n) ((↑E).pi fun _x => s)).toReal -/ rfl

lemma sum_subsets {x : ℝ} (hx : 0 ≤ x) : ∑ A : Finset (Vx n), x ^ #A ≤ Real.exp (NN n * x) := by
  grw [Real.exp_nat_mul, ← Real.add_one_le_exp, NN, ← Fintype.sum_pow_mul_eq_add_pow]
  --> ⊢ ∑ A, x ^ #A ≤ ∑ s, x ^ #s * 1 ^ (Fintype.card (Vx n) - #s)
  simp

lemma pr_stuck (j : ℕ) (A B : Finset (Vx n)) {x : ℝ} (hx : x = 2⁻¹ ^ j) : (WW n).real {w | Stuck j A B w} ≤
    x * (NN n : ℝ)⁻¹ ^ 3 * Real.exp (-(NN n * x)) ^ 2 * x ^ #A * x ^ #B := by
  have h0 : 0 < x := by rw [hx]; /-> ⊢ 0 < 2⁻¹ ^ j -/ positivity
  by_cases! h : ∀ w, ¬Stuck j A B w
  --> h : ∀ (w : Ed n → ℝ), ¬Stuck j A B w
  · rw [pr_false h]; /-> ⊢ 0 ≤ x * (↑(NN n))⁻¹ ^ 3 * Real.exp (-(↑(NN n) * x)) ^ 2 * x ^ #A * x ^ #B -/ positivity
  --> h : ∃ w, Stuck j A B w
  obtain ⟨-, ⟨h1, h2, h3, h4⟩, -⟩ := h
  --> h1 : NN n ≤ #A * 2 ^ j;  h2 : A ⊆ B;  h3 : #B ≤ 2 * #A;  h4 : 2 * #B ≤ NN n
  have hA : 1 ≤ #A := Nat.pos_of_ne_zero fun h => by simp [h] at h1
  have hj : 1 ≤ j := Nat.pos_of_ne_zero fun h => by have := card_le_card h2; subst h; /-> this : #A ≤ #B;  hx : x = 2⁻¹ ^ 0;  h1 : NN n ≤ #A * 2 ^ 0  ⊢ False -/ omega
  have k1 : Real.exp (-1) ^ j ≤ x := by grw [hx, Real.exp_neg, ← Real.exp_one_gt_two.le]
  trans ((Real.exp (-1) ^ j) ^ #A) ^ 9
  --> ⊢ (WW n).real {w | Stuck j A B w} ≤ ((Real.exp (-1) ^ j) ^ #A) ^ 9
  · grw [pr_mono (q := fun w => ∀ e ∈ (A ×ˢ Bᶜ).image fun a => s(a.1, a.2), w e ∈ Set.Ioi (18 * j : ℝ))
      fun w h => forall_mem_image.2 fun a ha => h.2 _ (mem_product.1 ha).1 _ (mem_compl.1 (mem_product.1 ha).2),
      WW_box, card_image_of_injOn (by clear * - h2; rintro ⟨a, b⟩ h ⟨c, d⟩ h'; simp at h h'; /-> a b c d : Vx n;  h : a ∈ A ∧ b ∉ B;  h' : c ∈ A ∧ d ∉ B  ⊢ (fun a => s(a.1, a.2)) (a, b) = (fun a => s(a.1, a.2)) (c, d) → (a, b) = (c, d) -/ grind),
      Measure.real, wLaw_Ioi (by positivity),
      ENNReal.toReal_le_of_le_ofReal (Real.exp_nonneg _) (ENNReal.ofReal_le_ofReal ((add_comm _ _).trans_le (Real.add_one_le_exp _)))]
    --> ⊢ Real.exp (-(18 * ↑j) / ↑(NN n)) ^ #(A ×ˢ Bᶜ) ≤ ((Real.exp (-1) ^ j) ^ #A) ^ 9
    simp only [← Real.exp_nat_mul, Real.exp_le_exp, card_product]
    --> ⊢ ↑(#A * #Bᶜ) * (-(18 * ↑j) / ↑(NN n)) ≤ ↑9 * (↑(#A) * (↑j * -1))
    have : NN n ≤ 2 * #Bᶜ := by rw [card_compl, ← NN]; /-> ⊢ NN n ≤ 2 * (NN n - #B) -/ omega
    rify at this ⊢
    --> this : ↑(NN n) ≤ 2 * ↑(#Bᶜ)  ⊢ ↑(#A) * ↑(#Bᶜ) * (-(18 * ↑j) / ↑(NN n)) ≤ 9 * (↑(#A) * (↑j * -1))
    have := NN_pos n
    --> this : 0 < ↑(NN n)
    field_simp
    --> ⊢ -(↑(#Bᶜ) * 18) ≤ -(↑(NN n) * 9)
    linarith
  --> ⊢ ((Real.exp (-1) ^ j) ^ #A) ^ 9 ≤ x * (↑(NN n))⁻¹ ^ 3 * Real.exp (-(↑(NN n) * x)) ^ 2 * x ^ #A * x ^ #B
  set y := (Real.exp (-1) ^ j) ^ #A with hy
  --> ⊢ y ^ 9 ≤ x * (↑(NN n))⁻¹ ^ 3 * Real.exp (-(↑(NN n) * x)) ^ 2 * x ^ #A * x ^ #B
  have k2 : y ≤ x ^ #A := by grw [hy, k1]
  have k0 : 0 < y := by positivity
  clear_value y
  have k3 : x ≤ 1 := hx ▸ pow_le_one₀ (by simp) (by norm_num)
  rw [show y ^ 9 = y * y ^ 3 * y ^ 2 * y * y ^ 2 by ring]
  --> ⊢ y * y ^ 3 * y ^ 2 * y * y ^ 2 ≤ x * (↑(NN n))⁻¹ ^ 3 * Real.exp (-(↑(NN n) * x)) ^ 2 * x ^ #A * x ^ #B
  gcongr ?_ * ?_ ^ 3 * ?_ ^ 2 * ?_ * ?_
  --> ⊢ y ≤ x
  · exact k2.trans (pow_le_of_le_one h0.le k3 (by omega))
  --> ⊢ y ≤ (↑(NN n))⁻¹
  · obtain ⟨k, hk⟩ := Nat.exists_eq_add_of_le' hA
    --> k : ℕ;  hk : #A = k + 1
    grw [k2, hx, inv_pow, inv_pow, inv_le_inv₀ (by positivity) (NN_pos n)]
    --> ⊢ ↑(NN n) ≤ (2 ^ j) ^ #A
    norm_cast
    --> ⊢ NN n ≤ (2 ^ j) ^ #A
    grw [h1, hk, pow_succ]
    --> ⊢ (k + 1) * 2 ^ j ≤ (2 ^ j) ^ k * 2 ^ j
    gcongr
    --> ⊢ k + 1 ≤ (2 ^ j) ^ k
    exact Nat.lt_pow_self (Nat.one_lt_two_pow (by omega))
  --> ⊢ y ≤ Real.exp (-(↑(NN n) * x))
  · simp only [hy, ← Real.exp_nat_mul, Real.exp_le_exp, mul_neg, neg_le_neg_iff]
    --> ⊢ ↑(NN n) * x ≤ ↑(#A) * (↑j * 1)
    grw [h1, hx]
    --> ⊢ ↑(#A * 2 ^ j) * 2⁻¹ ^ j ≤ ↑(#A) * (↑j * 1)
    simpa using le_mul_of_one_le_right (Nat.cast_nonneg #A) (show (1 : ℝ) ≤ j by simpa)
  --> ⊢ y ^ 2 ≤ x ^ #B
  · grw [k2, ← pow_mul']
    --> ⊢ x ^ (2 * #A) ≤ x ^ #B
    exact pow_le_pow_of_le_one h0.le k3 h3

theorem pr_bad : (WW n).real {w | Bad w} ≤ 2 * (NN n : ℝ)⁻¹ ^ 3 := by
  refine ENNReal.toReal_le_of_le_ofReal (by positivity) ?_
  --> ⊢ (WW n) {w | Bad w} ≤ ofReal (2 * (↑(NN n))⁻¹ ^ 3)
  have := hasSum_geometric_two.mul_right ((NN n : ℝ)⁻¹ ^ 3)
  --> this : HasSum (fun i => (1 / 2) ^ i * (↑(NN n))⁻¹ ^ 3) (2 * (↑(NN n))⁻¹ ^ 3)
  unfold Bad
  --> ⊢ (WW n) {w | ∃ j A B, Stuck j A B w} ≤ ofReal (2 * (↑(NN n))⁻¹ ^ 3)
  rw [Set.setOf_exists, ← this.tsum_eq, ENNReal.ofReal_tsum_of_nonneg (fun _ => by positivity) this.summable]
  --> ⊢ (WW n) (⋃ i, {x | ∃ A B, Stuck i A B x}) ≤ ∑' (n_1 : ℕ), ofReal ((1 / 2) ^ n_1 * (↑(NN n))⁻¹ ^ 3)
  refine (measure_iUnion_le _).trans (ENNReal.tsum_le_tsum fun j => ?_)
  --> j : ℕ  ⊢ (WW n) {x | ∃ A B, Stuck j A B x} ≤ ofReal ((1 / 2) ^ j * (↑(NN n))⁻¹ ^ 3)
  rw [← ofReal_measureReal]
  --> ⊢ ofReal ((WW n).real {x | ∃ A B, Stuck j A B x}) ≤ ofReal ((1 / 2) ^ j * (↑(NN n))⁻¹ ^ 3)
  refine ENNReal.ofReal_le_ofReal ?_
  --> ⊢ (WW n).real {x | ∃ A B, Stuck j A B x} ≤ (1 / 2) ^ j * (↑(NN n))⁻¹ ^ 3
  simp only [Set.setOf_exists]
  --> ⊢ (WW n).real (⋃ i, ⋃ i_1, {x | Stuck j i i_1 x}) ≤ (1 / 2) ^ j * (↑(NN n))⁻¹ ^ 3
  refine ((measureReal_iUnion_fintype_le _).trans (sum_le_sum fun A _ =>
    (measureReal_iUnion_fintype_le _).trans (sum_le_sum fun B _ => pr_stuck j A B rfl))).trans ?_
  --> ⊢ ∑ i, ∑ i_1, 2⁻¹ ^ j * (↑(NN n))⁻¹ ^ 3 * Real.exp (-(↑(NN n) * 2⁻¹ ^ j)) ^ 2 * (2⁻¹ ^ j) ^ #i * (2⁻¹ ^ j) ^ #i_1 ≤ (1 / 2) ^ j * (↑(NN n))⁻¹ ^ 3
  simp only [← mul_sum, ← sum_mul]
  --> ⊢ (… * ∑ i, (2⁻¹ ^ j) ^ #i) * ∑ i, (2⁻¹ ^ j) ^ #i ≤ (1 / 2) ^ j * (↑(NN n))⁻¹ ^ 3
  grw [mul_assoc _ (∑ _, _), ← sq, sum_subsets (by positivity), Real.exp_neg]
  --> ⊢ 2⁻¹ ^ j * (↑(NN n))⁻¹ ^ 3 * (Real.exp (↑(NN n) * 2⁻¹ ^ j))⁻¹ ^ 2 * Real.exp (↑(NN n) * 2⁻¹ ^ j) ^ 2 ≤ (1 / 2) ^ j * (↑(NN n))⁻¹ ^ 3
  exact le_of_eq (by field_simp)

def clump (l : ℕ) (A : Finset (Vx n)) (w : Ed n → ℝ) : ℝ :=
  ∑ E ∈ A.sym2.powersetCard #A, if #A < l ∧ ∀ e ∈ E, w e ≤ 60 then 1 else 0

lemma clump_nonneg (l : ℕ) (A : Finset (Vx n)) : 0 ≤ clump l A w := by unfold clump; /-> ⊢ 0 ≤ ∑ E ∈ powersetCard (#A) A.sym2, if #A < l ∧ ∀ e ∈ E, w e ≤ 60 then 1 else 0 -/ positivity

lemma few_clumps (l : ℕ) : ∃ C, ∀ n, ∑ A, ∫ w, clump l A w ∂WW n ≤ C := by
  obtain ⟨C, hC⟩ := ((Set.finite_Iio l).image fun k => ((k + 1).choose 2).choose k).bddAbove
  --> C : ℕ;  hC : C ∈ upperBounds ((fun k => ((k + 1).choose 2).choose k) '' Set.Iio l)
  refine ⟨C * Real.exp 60, fun n => ?_⟩
  --> n : ℕ  ⊢ ∑ A, ∫ (w : Ed n → ℝ), clump l A w ∂WW n ≤ ↑C * Real.exp 60
  grw [← mul_div_cancel₀ 60 (NN_pos n).ne', ← sum_subsets (by positivity), mul_sum]
  --> ⊢ ∑ A, ∫ (w : Ed n → ℝ), clump l A w ∂WW n ≤ ∑ i, ↑C * (60 / ↑(NN n)) ^ #i
  refine sum_le_sum fun A _ => ?_
  --> A : Finset (Vx n);  x✝ : A ∈ univ  ⊢ ∫ (w : Ed n → ℝ), clump l A w ∂WW n ≤ ↑C * (60 / ↑(NN n)) ^ #A
  unfold clump
  --> ⊢ ∫ (w : Ed n → ℝ), ∑ E ∈ powersetCard (#A) A.sym2, if #A < l ∧ ∀ e ∈ E, w e ≤ 60 then 1 else 0 ∂WW n ≤ ↑C * (60 / ↑(NN n)) ^ #A
  by_cases h : #A < l
  swap; simp [h]; /-> h : ¬#A < l  ⊢ 0 ≤ ↑C * (60 / ↑(NN n)) ^ #A -/ positivity
  --> h : #A < l
  grw [integral_finsetSum _ fun _ _ => bi, ← hC ⟨_, h, rfl⟩, ← nsmul_eq_mul]
  --> ⊢ ∑ i ∈ powersetCard (#A) A.sym2, ∫ (a : Ed n → ℝ), if #A < l ∧ ∀ e ∈ i, a e ≤ 60 then 1 else 0 ∂WW n ≤ (fun k => ((k + 1).choose 2).choose k) #A • (60 / ↑(NN n)) ^ #A
  simp only [← card_sym2]
  --> ⊢ … ≤ (#A.sym2).choose #A • (60 / ↑(NN n)) ^ #A
  rw [← card_powersetCard]
  --> ⊢ … ≤ #(powersetCard (#A) A.sym2) • (60 / ↑(NN n)) ^ #A
  refine sum_le_card_nsmul _ _ _ fun E hE => ?_
  --> E : Finset (Sym2 (Vx n));  hE : E ∈ powersetCard (#A) A.sym2
  --> ⊢ ∫ (a : Ed n → ℝ), if #A < l ∧ ∀ e ∈ E, a e ≤ 60 then 1 else 0 ∂WW n ≤ (60 / ↑(NN n)) ^ #A
  rw [pr_integral, one_mul, ← (mem_powersetCard.1 hE).2]
  --> ⊢ (WW n).real {x | #E < l ∧ ∀ e ∈ E, x e ≤ 60} ≤ (60 / ↑(NN n)) ^ #E
  refine (pr_mono fun _ h => h.2).trans_eq ((WW_box E (.Iic 60)).trans ?_)
  --> ⊢ (wLaw n).real (Set.Iic 60) ^ #E = (60 / ↑(NN n)) ^ #E
  rw [← measureReal_restrict_apply_univ, wLaw_light]
  --> ⊢ ((↑(NN n))⁻¹ • leb).real Set.univ ^ #E = (60 / ↑(NN n)) ^ #E
  simp [inv_mul_eq_div]

end St

end
end

section -- S.Final




/-! The Steiner tree and the relaxed problem cost almost the same. -/
set_option autoImplicit false
noncomputable section
namespace St
open MeasureTheory Finset Filter

variable {n : ℕ} {w : Ed n → ℝ} {D : Finset (Vx n × Vx n)}

lemma connects_univ : Problem.Connects (univ : Finset (Ed n)) := fun _ _ => reach_edge (mem_univ _)

open Classical in
def least (w : Ed n → ℝ) : ℝ :=
  (univ.filter Problem.Connects).inf' ⟨univ, by simp [connects_univ]⟩ fun E => ∑ e ∈ E, w e

lemma least_le {E : Finset (Ed n)} (h : Problem.Connects E) : least w ≤ ∑ e ∈ E, w e := inf'_le _ (by simpa)

lemma exists_least (w : Ed n → ℝ) : ∃ E, Problem.Connects E ∧ least w = ∑ e ∈ E, w e :=
  (exists_mem_eq_inf' _ _).imp fun _ => .imp_left (by simp)

lemma continuous_least : Continuous (least (n := n)) := .finset_inf'_apply _ (by fun_prop)

lemma meanLeast_eq : NN n * Problem.meanLeast (n + 16) = ∫ w, least w ∂WW n := by
  have h0 := NN_pos n
  --> h0 : 0 < ↑(NN n)
  have h1 : MeasurePreserving (NN n * · : ℝ → ℝ) (volume.restrict unitInterval) (wLaw n) := by
    refine ⟨by fun_prop, ?_⟩
    --> ⊢ Measure.map (fun x => ↑(NN n) * x) (volume.restrict unitInterval) = wLaw n
    have := Measure.restrict_map (μ := volume) (measurable_const_mul (NN n : ℝ)) (measurableSet_Icc (a := 0) (b := (NN n * 1 : ℝ)))
    --> this : (Measure.map (fun x => ↑(NN n) * x) volume).restrict (Set.Icc 0 (↑(NN n) * 1)) = Measure.map (fun x => ↑(NN n) * x) (volume.restrict ((fun x => ↑(NN n) * x) ⁻¹' Set.Icc 0 (↑(NN n) * 1)))
    rw [Real.map_volume_mul_left h0.ne', Set.preimage_const_mul_Icc₀ _ _ h0] at this
    --> this : (ENNReal.ofReal |(↑(NN n))⁻¹| • volume).restrict (Set.Icc 0 (↑(NN n) * 1)) = Measure.map (fun x => ↑(NN n) * x) (volume.restrict (Set.Icc (0 / ↑(NN n)) (↑(NN n) * 1 / ↑(NN n))))
    simpa [wLaw, restrict_Ioc_eq_restrict_Icc, ENNReal.ofReal_inv_of_pos h0] using this.symm
  rw [WW, ← (measurePreserving_pi _ _ fun _ : Ed n => h1.comp unitInterval.measurePreserving_coe).2,
    integral_map (Measurable.aemeasurable (by fun_prop)) continuous_least.aestronglyMeasurable, Problem.meanLeast,
    ← integral_const_mul]
  --> ⊢ ∫ (a : Problem.Edge (n + 16) → ↑unitInterval), ↑(NN n) * sInf (Problem.cost a '' {E | Problem.Connects E}) = ∫ (x : Ed n → { x // x ∈ unitInterval }), least fun i => ((fun x => ↑(NN n) * x) ∘ Subtype.val) (x i) ∂Measure.pi fun x => volume
  refine int_congr fun w => ?_
  --> w : Problem.Edge (n + 16) → ↑unitInterval
  --> ⊢ ↑(NN n) * sInf (Problem.cost w '' {E | Problem.Connects E}) = least fun i => … (w i)
  obtain ⟨E, h2, h3⟩ := exists_least fun e => NN n * w e
  --> E : Finset (Problem.Edge (n + 16));  h2 : Problem.Connects E
  --> h3 : (least fun e => ↑(NN n) * ↑(w e)) = ∑ e ∈ E, ↑(NN n) * ↑(w e)
  simp only [Function.comp, h3, ← mul_sum]
  --> ⊢ ↑(NN n) * sInf (Problem.cost w '' {E | Problem.Connects E}) = ↑(NN n) * ∑ i ∈ E, ↑(w i)
  refine congrArg _ (IsLeast.csInf_eq ⟨⟨E, h2, rfl⟩, Set.forall_mem_image.2 fun E' h => ?_⟩)
  --> E' : Finset (Problem.Edge (n + 16));  h : E' ∈ {E | Problem.Connects E}
  --> ⊢ ∑ i ∈ E, ↑(w i) ≤ Problem.cost w E'
  simpa only [← mul_sum, mul_le_mul_iff_right₀ h0, Problem.cost] using h3.ge.trans (least_le h)

lemma ae_weights : ∀ᵐ w ∂WW n, (∀ e, 0 ≤ w e) ∧ |least w| ≤ NN n ^ 3 := by
  have : ∀ᵐ c ∂wLaw n, c ∈ Set.Ioc 0 (NN n : ℝ) := Measure.ae_smul_measure (ae_restrict_mem measurableSet_Ioc) _
  filter_upwards [ae_all_iff.2 fun e : Ed n => (Measure.tendsto_eval_ae_ae (μ := fun _ => wLaw n) (i := e)).eventually this]
    with w hw
  --> w : Ed n → ℝ;  hw : ∀ (i : Ed n), Function.eval i w ∈ Set.Ioc 0 ↑(NN n)
  obtain ⟨E, -, h⟩ := exists_least w
  --> E : Finset (Problem.Edge (n + 16));  h : least w = ∑ e ∈ E, w e
  refine ⟨fun e => (hw e).1.le, ?_⟩
  --> ⊢ |least w| ≤ ↑(NN n) ^ 3
  grw [abs_of_nonneg (h ▸ sum_nonneg fun e _ => (hw e).1.le), least_le connects_univ,
    sum_le_card_nsmul _ w _ fun e _ => (hw e).2, nsmul_eq_mul, card_univ,
    Fintype.card_le_of_surjective _ Sym2.mk_surjective, Fintype.card_prod, ← NN]
  --> ⊢ ↑(NN n * NN n) * ↑(NN n) ≤ ↑(NN n) ^ 3
  simp [pow_succ]

lemma integrable_least : Integrable least (WW n) :=
  .of_bound continuous_least.aestronglyMeasurable _ (ae_weights.mono fun _ h => h.2)

lemma part_le_least (hw : ∀ e, 0 ≤ w e) : part (fun c x => ¬x ≤ c) w / 2 - 60 ≤ least w := by
  obtain ⟨E, h1, h2⟩ := exists_least w
  --> E : Finset (Problem.Edge (n + 16));  h1 : Problem.Connects E;  h2 : least w = ∑ e ∈ E, w e
  obtain ⟨D, h3, h4⟩ := exists_opt univ w ty
  --> D : Finset (Vx n × Vx n);  h3 : Valid univ D;  h4 : opt univ w ty = cst w ty D
  have h5 := opt_le_tree (τ := ty) (E := E) (v := (0, 0)) hw fun ⟨i, c⟩ h => by
    --> x✝ : Problem.Vertex (n + 16);  i : Fin (n + 16);  c : Fin 4;  h : ty (i, c) = 1
    --> ⊢ (SimpleGraph.fromEdgeSet ↑E).Reachable (i, c) (0, 0)
    obtain rfl : c = 0 := by clear * - h; grind [ty]
    --> ⊢ (SimpleGraph.fromEdgeSet ↑E).Reachable (i, 0) (0, 0)
    exact h1 _ _
  --> h5 : opt univ w ty ≤ ∑ e ∈ E, w e + 60
  have h6 : part (fun c x => ¬x ≤ c) w ≤ 2 * ∑ a ∈ D, w s(a.1, a.2) := by
    rw [h3.sum_eq]
    --> ⊢ part (fun c x => ¬x ≤ c) w ≤ ∑ u, ∑ v ∈ {u}ᶜ, if (u, v) ∈ D ∨ (v, u) ∈ D then w s(u, v) else 0
    refine sum_le_sum fun u _ => sum_le_sum fun v hv => ?_
    --> u : Vx n;  x✝ : u ∈ univ;  v : Vx n;  hv : v ∈ {u}ᶜ
    --> ⊢ (if w s(u, v) ≤ 60 ∧ (fun c x => ¬x ≤ c) (w s(u, v)) (gam u v w) then clip (w s(u, v)) else 0) ≤ …
    have k1 := h3.unused (u := u) (v := v) h4 (mem_univ _) (.symm (by simpa using hv))
    --> k1 : ¬((u, v) ∈ D ∨ (v, u) ∈ D) → thr (univ.erase s(u, v)) w ty u v ≤ w s(u, v)
    have k2 := hw s(u, v)
    --> k2 : 0 ≤ w s(u, v)
    clear * - k1 k2
    grind [clip, gam]
  rw [h4, cst] at h5
  --> h5 : ∑ a ∈ D, w s(a.1, a.2) + ∑ v, pen ty D v ≤ ∑ e ∈ E, w e + 60
  linarith [show 0 ≤ ∑ v, pen ty D v by unfold pen; /-> ⊢ 0 ≤ ∑ v, if Pays ty D v then 60 else 0 -/ positivity]

def debt (l : ℕ) (v : Vx n) (w : Ed n → ℝ) : ℝ := (l : ℝ)⁻¹ + (if ty v = 2 then 1 else 0) + if Payer v w then 1 else 0

lemma debt_nonneg (l : ℕ) (v : Vx n) : 0 ≤ debt l v w := by unfold debt; /-> ⊢ 0 ≤ ((↑l)⁻¹ + if ty v = 2 then 1 else 0) + if Payer v w then 1 else 0 -/ positivity

lemma component_debt (h : Valid univ D) (ho : opt univ w ty = cst w ty D) {l : ℕ} (hl : l ≠ 0) {A : Finset (Vx n)}
    (hA : ∀ v ∈ A, ty v = 2 ∨ Pays ty D v ∨ ∃ u ∈ A, (v, u) ∈ D) : 1 ≤ ∑ v ∈ A, debt l v w + clump l A w := by
  rcases le_or_gt l #A with h1 | h1
  --> h1 : l ≤ #A
  · grw [← clump_nonneg, ← card_nsmul_le_sum _ _ (l : ℝ)⁻¹ fun v _ => by
      --> v : Vx n;  x✝ : v ∈ A  ⊢ (↑l)⁻¹ ≤ debt l v w
      rw [debt, add_assoc]; exact le_add_of_nonneg_right (by positivity), nsmul_eq_mul, ← h1]
    --> ⊢ 1 ≤ ↑l * (↑l)⁻¹ + 0
    simp [hl]
  --> h1 : #A < l
  by_cases! h2 : ∃ v ∈ A, ty v = 2 ∨ Pays ty D v
  --> h2 : ∃ v ∈ A, ty v = 2 ∨ Pays ty D v
  · obtain ⟨v, hv, h2⟩ := h2
    --> v : Vx n;  hv : v ∈ A;  h2 : ty v = 2 ∨ Pays ty D v
    grw [← clump_nonneg, ← single_le_sum (fun v _ => debt_nonneg l v) hv, debt, ← inv_nonneg.2 l.cast_nonneg]
    --> ⊢ 1 ≤ ((0 + if ty v = 2 then 1 else 0) + if Payer v w then 1 else 0) + 0
    rcases h2.imp_right (h.pays ho) with h2 | h2 <;> simp [h2] <;> positivity
  --> h2 : ∀ v ∈ A, ty v ≠ 2 ∧ ¬Pays ty D v
  choose! f h3 h4 using fun v hv => ((hA v hv).resolve_left (h2 v hv).1).resolve_left (h2 v hv).2
  --> f : Vx n → Vx n;  h3 : ∀ v ∈ A, f v ∈ A;  h4 : ∀ v ∈ A, (v, f v) ∈ D
  refine le_add_of_nonneg_of_le (sum_nonneg fun v _ => debt_nonneg l v) (le_trans ?_
    (single_le_sum (a := A.image fun v => s(v, f v)) (fun _ _ => by positivity) (mem_powersetCard.2
      ⟨image_subset_iff.2 fun v hv => mk_mem_sym2_iff.2 ⟨hv, h3 v hv⟩, card_image_of_injOn fun a ha b hb k => ?_⟩)))
  --> ⊢ 1 ≤ if #A < l ∧ ∀ e ∈ image (fun v => s(v, f v)) A, w e ≤ 60 then 1 else 0
  · exact (if_pos ⟨h1, forall_mem_image.2 fun v hv => (h.used ho (.inl (h4 v hv))).trans thr_le⟩).ge
  --> a : Vx n;  ha : a ∈ ↑A;  b : Vx n;  hb : b ∈ ↑A;  k : s(a, f a) = s(b, f b)  ⊢ a = b
  · exact (Sym2.eq_iff.1 k).elim (·.1) fun k => ((h _ _ (h4 a ha)).2 (by rw [k.2, k.1]; exact h4 b hb)).elim

def debts (l : ℕ) (w : Ed n → ℝ) : ℝ := ∑ v, debt l v w + ∑ A, clump l A w

lemma exists_reps (h : Valid univ D) (ho : opt univ w ty = cst w ty D) {l : ℕ} (hl : l ≠ 0) :
    ∃ S, #S ≤ debts l w ∧ ∀ i, ∃ s ∈ S, Reach (D.image fun a => s(a.1, a.2)) (i, 0) s := by
  classical
  set E := D.image fun a => s(a.1, a.2)
  --> ⊢ ∃ S, ↑(#S) ≤ debts l w ∧ ∀ (i : Fin (n + 16)), ∃ s ∈ S, Reach E (i, 0) s
  obtain ⟨C, hC⟩ : ∃ C : Vx n → Finset (Vx n), ∀ s v, v ∈ C s ↔ Reach E v s := ⟨_, fun _ => mem_filter_univ⟩
  obtain ⟨S, h1, h2, h3⟩ := exists_subset_injOn_image_eq_of_surjOn (f := C) {v | v.2 = 0}
    (univ.image fun i => C (i, 0)) (forall_mem_image.2 fun i _ => ⟨_, rfl, rfl⟩)
  --> S : Finset (Vx n);  h1 : ↑S ⊆ {v | v.2 = 0};  h2 : Set.InjOn C ↑S
  --> h3 : image C S = image (fun i => C (i, 0)) univ
  refine ⟨S, ?_, fun i => ?_⟩
  swap
  --> i : Fin (n + 16)
  · obtain ⟨s, hs, h⟩ := mem_image.1 (h3.ge (mem_image_of_mem _ (mem_univ i)))
    --> s : Vx n;  hs : s ∈ S;  h : C s = C (i, 0)
    exact ⟨s, hs, by rw [← hC, h, hC]⟩
  --> ⊢ ↑(#S) ≤ debts l w
  refine le_trans ?_ (add_le_add (sum_le_univ_sum_of_nonneg (s := S.biUnion C) (debt_nonneg l))
    (sum_le_univ_sum_of_nonneg (s := S.image C) (clump_nonneg l)))
  --> ⊢ ↑(#S) ≤ ∑ x ∈ S.biUnion C, debt l x w + ∑ x ∈ image C S, clump l x w
  rw [sum_image h2, sum_biUnion fun a ha b hb hab => disjoint_left.2 fun v k1 k2 => hab (h2 ha hb (by
    --> a : Vx n;  ha : a ∈ ↑S;  b : Vx n;  hb : b ∈ ↑S;  hab : a ≠ b;  v : Vx n;  k1 : v ∈ C a;  k2 : v ∈ C b
    --> ⊢ C a = C b
    ext u; rw [hC] at *; rw [hC]
    --> k1 : Reach E v a;  k2 : Reach E v b;  u : Vx n  ⊢ Reach E u a ↔ Reach E u b
    exact ⟨fun h => (h.trans k1.symm).trans k2, fun h => (h.trans k2.symm).trans k1⟩)), ← sum_add_distrib, cast_card]
  --> ⊢ ∑ x ∈ S, 1 ≤ ∑ x ∈ S, (∑ i ∈ C x, debt l i w + clump l (C x) w)
  refine sum_le_sum fun s hs => component_debt h ho hl fun v hv => ?_
  --> s : Vx n;  hs : s ∈ S;  v : Vx n;  hv : v ∈ C s  ⊢ ty v = 2 ∨ Pays ty D v ∨ ∃ u ∈ C s, (v, u) ∈ D
  rw [hC] at hv
  --> hv : Reach E v s
  by_cases! k : ∃ u, (v, u) ∈ D
  --> k : ∃ u, (v, u) ∈ D
  · exact .inr (.inr (k.imp fun u (k : (v, u) ∈ D) =>
      ⟨(hC _ _).2 ((reach_edge (E := E) (mem_image.2 ⟨(v, u), k, rfl⟩)).symm.trans hv), k⟩))
  --> k : ∀ (u : Vx n), (v, u) ∉ D
  refine (em _).imp_right fun k1 => .inl ⟨k1, k, ?_⟩
  --> k1 : ty v ≠ 2  ⊢ ty v = 1 ∨ ∃ u, (u, v) ∈ D
  obtain ⟨_ | ⟨k2, -⟩⟩ := hv
  --> k : ∀ (u : Vx n), (s, u) ∉ D;  k1 : ty s ≠ 2  ⊢ ty s = 1 ∨ ∃ u, (u, s) ∈ D
  · have := h1 hs
    --> this : s ∈ {v | v.2 = 0}
    clear * - this k1; left; /-> ⊢ ty s = 1 -/ grind [ty]
  --> k2 : (SimpleGraph.fromEdgeSet ↑E).Adj v v✝
  · obtain ⟨⟨a, b⟩, k3, k4⟩ := mem_image.1 k2.1
    --> a b : Vx n;  k3 : (a, b) ∈ D;  k4 : s((a, b).1, (a, b).2) = s(v, v✝)
    obtain ⟨rfl, -⟩ | ⟨-, rfl⟩ := Sym2.eq_iff.1 k4
    --> k : ∀ (u : Vx n), ((a, b).1, u) ∉ D;  k1 : ty (a, b).1 ≠ 2
    --> k2 : (SimpleGraph.fromEdgeSet ↑E).Adj (a, b).1 v✝;  k4 : s((a, b).1, (a, b).2) = s((a, b).1, v✝)
    --> ⊢ ty (a, b).1 = 1 ∨ ∃ u, (u, (a, b).1) ∈ D
    exacts [(k _ k3).elim, .inr ⟨a, k3⟩]

open Classical in
lemma least_le_part (hw : (∀ e, 0 ≤ w e) ∧ |least w| ≤ NN n ^ 3) {l : ℕ} (hl : l ≠ 0) :
    least w ≤ (part (fun _ _ => True) w - part (fun c x => ¬c ≤ x) w) / 2 + 3e5 * debts l w + 1e-23 * NN n +
      if Bad w then (NN n : ℝ) ^ 3 else 0 := by
  obtain ⟨D, h1, h2⟩ := exists_opt univ w ty
  --> D : Finset (Vx n × Vx n);  h1 : Valid univ D;  h2 : opt univ w ty = cst w ty D
  obtain ⟨S, h3, h4⟩ := exists_reps h1 h2 hl
  --> S : Finset (Vx n);  h3 : ↑(#S) ≤ debts l w
  --> h4 : ∀ (i : Fin (n + 16)), ∃ s ∈ S, Reach (image (fun a => s(a.1, a.2)) D) (i, 0) s
  have h5 : 2 * ∑ a ∈ D, w s(a.1, a.2) ≤ part (fun _ _ => True) w - part (fun c x => ¬c ≤ x) w := by
    simp only [h1.sum_eq, part, ← sum_sub_distrib]
    --> ⊢ (∑ u, ∑ v ∈ {u}ᶜ, if (u, v) ∈ D ∨ (v, u) ∈ D then w s(u, v) else 0) ≤ ∑ x, ∑ x_1 ∈ {x}ᶜ, ((if w s(x, x_1) ≤ 60 ∧ True then clip (w s(x, x_1)) else 0) - if w s(x, x_1) ≤ 60 ∧ ¬w s(x, x_1) ≤ gam x x_1 w then clip (w s(x, x_1)) else 0)
    refine sum_le_sum fun u _ => sum_le_sum fun v _ => ?_
    --> u : Vx n;  x✝¹ : u ∈ univ;  v : Vx n;  x✝ : v ∈ {u}ᶜ
    --> ⊢ (if (u, v) ∈ D ∨ (v, u) ∈ D then w s(u, v) else 0) ≤ (if w s(u, v) ≤ 60 ∧ True then clip (w s(u, v)) else 0) - if w s(u, v) ≤ 60 ∧ ¬w s(u, v) ≤ gam u v w then clip (w s(u, v)) else 0
    have k1 := h1.used (u := u) (v := v) h2
    --> k1 : (u, v) ∈ D ∨ (v, u) ∈ D → w s(u, v) ≤ thr (univ.erase s(u, v)) w ty u v
    have k2 := hw.1 s(u, v)
    --> k2 : 0 ≤ w s(u, v)
    have k3 : gam u v w ≤ 60 := thr_le
    clear * - k1 k2 k3
    grind [clip, gam]
  --> h5 : 2 * ∑ a ∈ D, w s(a.1, a.2) ≤ part (fun x x_1 => True) w - part (fun c x => ¬c ≤ x) w
  grw [← h5, ← h3, ← sum_image_le_of_nonneg fun e _ => hw.1 e]
  --> ⊢ least w ≤ (2 * ∑ u ∈ image (fun a => s(a.1, a.2)) D, w u) / 2 + 3e5 * ↑(#S) + 1e-23 * ↑(NN n) + if Bad w then ↑(NN n) ^ 3 else 0
  split_ifs with h
  --> h : Bad w
  --> ⊢ least w ≤ (2 * ∑ u ∈ image (fun a => s(a.1, a.2)) D, w u) / 2 + 3e5 * ↑(#S) + 1e-23 * ↑(NN n) + ↑(NN n) ^ 3
  · refine le_add_of_nonneg_of_le ?_ (le_of_abs_le hw.2)
    --> ⊢ 0 ≤ (2 * ∑ u ∈ image (fun a => s(a.1, a.2)) D, w u) / 2 + 3e5 * ↑(#S) + 1e-23 * ↑(NN n)
    grw [← sum_nonneg fun e _ => hw.1 e]; /-> ⊢ 0 ≤ 2 * 0 / 2 + 3e5 * ↑(#S) + 1e-23 * ↑(NN n) -/ positivity
  --> h : ¬Bad w
  --> ⊢ least w ≤ (2 * ∑ u ∈ image (fun a => s(a.1, a.2)) D, w u) / 2 + 3e5 * ↑(#S) + 1e-23 * ↑(NN n) + 0
  obtain ⟨E, c, h6, h7⟩ := cheap_span hw.1 h S
  --> E : Finset (Ed n);  c : Vx n;  h6 : ∀ a ∈ S, Reach E a c
  --> h7 : ∑ e ∈ E, w e ≤ 2e5 * ↑(#S) + 1e-9 * (√↑(NN n) * √↑(#S))
  have h8 (i) := (h4 i).elim fun s h => (reach_left h.2).trans (reach_right (h6 s h.1))
  --> h8 : ∀ (i : Fin (n + 16)), (SimpleGraph.fromEdgeSet ↑(image (fun a => s(a.1, a.2)) D ∪ E)).Reachable (i, 0) c
  grw [least_le fun i j => (h8 i).trans (h8 j).symm, cost_union hw.1, h7]
  --> ⊢ ∑ e ∈ image (fun a => s(a.1, a.2)) D, w e + (2e5 * ↑(#S) + 1e-9 * (√↑(NN n) * √↑(#S))) ≤ …
  linarith [sq_nonneg (2e14 * √(#S) - √(NN n)), Real.sq_sqrt (#S).cast_nonneg, Real.sq_sqrt (NN_pos n).le,
    NN_pos n, (#S).cast_nonneg (α := ℝ)]

@[fun_prop] lemma bm_debt (l : ℕ) (v : Vx n) : BM (debt l v) := by unfold debt; /-> ⊢ BM fun w => ((↑l)⁻¹ + if ty v = 2 then 1 else 0) + if Payer v w then 1 else 0 -/ fun_prop
@[fun_prop] lemma bm_clump (l : ℕ) (A : Finset (Vx n)) : BM (clump l A) := by unfold clump; /-> ⊢ BM fun w => ∑ E ∈ powersetCard (#A) A.sym2, if #A < l ∧ ∀ e ∈ E, w e ≤ 60 then 1 else 0 -/ fun_prop
@[fun_prop] lemma bm_debts (l : ℕ) : BM (debts (n := n) l) := by unfold debts; /-> ⊢ BM fun w => ∑ v, debt l v w + ∑ A, clump l A w -/ fun_prop

lemma NN_large (C : ℝ) : ∀ᶠ n in atTop, C ≤ 1e-25 * NN n :=
  ((tendsto_natCast_atTop_atTop.comp tendsto_NN).const_mul_atTop (by norm_num)).eventually_ge_atTop C

lemma few_debts (h : PP.real {ξ | ∃ m ∈ MM ξ, 60 ≤ m.z} ≤ 1e-25) :
    ∃ l ≠ 0, ∀ᶠ n in atTop, ∫ w, debts l w ∂WW n ≤ 6e-25 * NN n := by
  obtain ⟨l, h0, hl⟩ := Real.exists_nat_pos_inv_lt eps_pos
  --> l : ℕ;  h0 : 0 < l;  hl : (↑l)⁻¹ < eps
  obtain ⟨C, hC⟩ := few_clumps l
  --> C : ℝ;  hC : ∀ (n : ℕ), ∑ A, ∫ (w : Ed n → ℝ), clump l A w ∂WW n ≤ C
  refine ⟨l, h0.ne', ?_⟩
  --> ⊢ ∀ᶠ (n : ℕ) in atTop, ∫ (w : Ed n → ℝ), debts l w ∂WW n ≤ 6e-25 * ↑(NN n)
  filter_upwards [few_payers h, NN_large C, (tendsto_ty 2).eventually_le_const (lt_two_mul_self eps_pos)] with n h1 h2 h3
  --> n : ℕ;  h1 : ∑ v, (WW n).real {w | Payer v w} ≤ 2e-25 * ↑(NN n);  h2 : C ≤ 1e-25 * ↑(NN n)
  --> h3 : ↑(#{v | ty v = 2}) / ↑(NN n) ≤ 2 * eps
  have h4 (v) : ∫ w, debt l v w ∂WW n = (l : ℝ)⁻¹ + (if ty v = 2 then 1 else 0) + (WW n).real {w | Payer v w} := by
    unfold debt
    --> ⊢ ∫ (w : Ed n → ℝ), … + if Payer v w then 1 else 0 ∂WW n = ((↑l)⁻¹ + if ty v = 2 then 1 else 0) + (WW n).real {w | Payer v w}
    rw [int_add, pr_integral]; /-> ⊢ ∫ (x : Ed n → ℝ), (↑l)⁻¹ + if ty v = 2 then 1 else 0 ∂WW n + 1 * (WW n).real {x | Payer v x} = … -/ simp
  unfold debts
  --> ⊢ ∫ (w : Ed n → ℝ), ∑ v, debt l v w + ∑ A, clump l A w ∂WW n ≤ 6e-25 * ↑(NN n)
  rw [int_add, integral_finsetSum _ fun _ _ => bi, integral_finsetSum _ fun _ _ => bi]
  --> ⊢ ∑ i, ∫ (a : Ed n → ℝ), debt l i a ∂WW n + ∑ i, ∫ (a : Ed n → ℝ), clump l i a ∂WW n ≤ 6e-25 * ↑(NN n)
  simp only [h4, sum_add_distrib, sum_boole, sum_const, card_univ, ← NN.eq_1, nsmul_eq_mul]
  --> ⊢ ↑(NN n) * (↑l)⁻¹ + ↑(#{x | ty x = 2}) + ∑ x, (WW n).real {w | Payer x w} + … ≤ 6e-25 * ↑(NN n)
  rw [div_le_iff₀ (NN_pos n), eps] at h3
  --> h3 : ↑(#{v | ty v = 2}) ≤ 2 * 1e-25 * ↑(NN n)
  grw [hl.le, eps]
  --> ⊢ ↑(NN n) * 1e-25 + ↑(#{x | ty x = 2}) + ∑ x, (WW n).real {w | Payer x w} + … ≤ 6e-25 * ↑(NN n)
  linarith [hC n]

theorem value_bounds (h : PP.real {ξ | ∃ m ∈ MM ξ, 60 ≤ m.z} ≤ 1e-25) :
    min 2 (valLo / 2 - 1e-24) ≤ value ∧ value ≤ valHi / 2 + 2e-19 := by
  classical
  have h1 : ∀ᶠ n in atTop, min 2 (valLo / 2 - 1e-24) ≤ min 2 (Problem.meanLeast n) := by
    rw [← map_add_atTop_eq_nat 16, eventually_map]
    --> ⊢ ∀ᶠ (a : ℕ) in atTop, min 2 (valLo / 2 - 1e-24) ≤ min 2 (Problem.meanLeast (a + 16))
    filter_upwards [lim_part (C := fun c x => x ≤ c) (isClosed_le continuous_snd continuous_fst)
      fun c => by simpa using! Set.ordConnected_Ioi, NN_large 60] with n h1 h2
    --> n : ℕ
    --> h1 : ↑(NN n) * (∫ (c : ℝ), clip c * QQ.real {ξ | ¬Hit2 (fun a b => gain a b ≤ c) ξ} ∂leb - 1e-25) ≤ ∫ (w : Ed n → ℝ), part (fun x1 x2 => ¬x2 ≤ x1) w ∂WW n
    --> h2 : 60 ≤ 1e-25 * ↑(NN n)  ⊢ min 2 (valLo / 2 - 1e-24) ≤ min 2 (Problem.meanLeast (n + 16))
    have h3 := integral_mono_ae (bi (.sub (.div (bm_part (by fun_prop)) _) (bm_const _))) (integrable_least (n := n))
      (ae_weights.mono fun w h => part_le_least h.1)
    --> h3 : ∫ (x : Ed n → ℝ), part (fun c x => ¬x ≤ c) x / 2 - 60 ∂WW n ≤ ∫ (x : Ed n → ℝ), least x ∂WW n
    rw [int_sub, integral_div, ← meanLeast_eq, integral_const, probReal_univ, one_smul] at h3
    --> h3 : (∫ (a : Ed n → ℝ), part (fun c x => ¬x ≤ c) a ∂WW n) / 2 - 60 ≤ ↑(NN n) * Problem.meanLeast (n + 16)
    rw [← valLo] at h1
    --> h1 : ↑(NN n) * (valLo - 1e-25) ≤ ∫ (w : Ed n → ℝ), part (fun x1 x2 => ¬x2 ≤ x1) w ∂WW n
    exact min_le_min_left _ (le_of_mul_le_mul_left (by linarith) (NN_pos n))
  have h2 : ∀ᶠ n in atTop, min 2 (Problem.meanLeast n) ≤ valHi / 2 + 2e-19 := by
    obtain ⟨l, hl, h2⟩ := few_debts h
    --> l : ℕ;  hl : l ≠ 0;  h2 : ∀ᶠ (n : ℕ) in atTop, ∫ (w : Ed n → ℝ), debts l w ∂WW n ≤ 6e-25 * ↑(NN n)
    rw [← map_add_atTop_eq_nat 16, eventually_map]
    --> ⊢ ∀ᶠ (a : ℕ) in atTop, min 2 (Problem.meanLeast (a + 16)) ≤ valHi / 2 + 2e-19
    filter_upwards [lim_part (C := fun c x => c ≤ x) (isClosed_le continuous_fst continuous_snd)
      fun c => by simpa using! Set.ordConnected_Iio, NN_large 2, h2] with n h1 h2 h4
    --> n : ℕ
    --> h1 : ↑(NN n) * (∫ (c : ℝ), clip c * QQ.real {ξ | ¬Hit2 (fun a b => c ≤ gain a b) ξ} ∂leb - 1e-25) ≤ ∫ (w : Ed n → ℝ), part (fun x1 x2 => ¬x1 ≤ x2) w ∂WW n
    --> h2 : 2 ≤ 1e-25 * ↑(NN n);  h4 : ∫ (w : Ed n → ℝ), debts l w ∂WW n ≤ 6e-25 * ↑(NN n)
    --> ⊢ min 2 (Problem.meanLeast (n + 16)) ≤ valHi / 2 + 2e-19
    have h3 := integral_mono_ae (integrable_least (n := n)) (bi (by fun_prop))
      (ae_weights.mono fun w h => least_le_part h hl)
    --> h3 : ∫ (x : Ed n → ℝ), least x ∂WW n ≤ ∫ (x : Ed n → ℝ), (part (fun x x_1 => True) x - part (fun c x => ¬c ≤ x) x) / 2 + 3e5 * debts l x + 1e-23 * ↑(NN n) + if Bad x then ↑(NN n) ^ 3 else 0 ∂WW n
    rw [int_add, int_add, int_add, integral_div, int_sub, integral_const_mul, pr_integral, ← meanLeast_eq,
      integral_const, probReal_univ, one_smul] at h3
    --> h3 : ↑(NN n) * Problem.meanLeast (n + 16) ≤ (∫ (x : Ed n → ℝ), part (fun x x_1 => True) x ∂WW n - ∫ (x : Ed n → ℝ), part (fun c x => ¬c ≤ x) x ∂WW n) / 2 + 3e5 * ∫ (a : Ed n → ℝ), debts l a ∂WW n + 1e-23 * ↑(NN n) + ↑(NN n) ^ 3 * (WW n).real {x | Bad x}
    grw [pr_bad, part_true, mul_left_comm _ 2, ← mul_pow, mul_inv_cancel₀ (NN_pos n).ne'] at h3
    --> h3 : … ≤ (↑(NN n) * (valHi + ∫ (c : ℝ), clip c * QQ.real {ξ | ¬Hit2 (fun x1 x2 => c ≤ gain x1 x2) ξ} ∂leb) - …) / 2 + … + 1e-23 * ↑(NN n) + 2 * 1 ^ 3
    exact min_le_of_right_le (le_of_mul_le_mul_left (by linarith) (NN_pos n))
  exact ⟨le_limsup_of_frequently_le h1.frequently ⟨_, h2⟩, limsup_le_of_le (isCoboundedUnder_le_of_eventually_le _ h1) h2⟩

end St

end
end

section -- S.Lower



theorem main : Facts → Lower (0.47742562032148794016) := fun F =>
  have h := St.tree_bounds F
  (St.value_bounds h.2.2).1.trans' (le_min (by norm_num) (by linarith [h.1]))

end
```

## Numerical facts for the upper bound

These assertions were checked in ball arithmetic. The proof assumes them, as the proposition `Facts` about exact real numbers, with their definitions in the namespace `Numerics`. A body of `...` stands for an array in the certificate.

```python
# Left out here: 148 repetitive lines, which define size, start, piece, margin, scale, flat, weight, norm, dnorm, term, ser, upper and more.
```

The certificate's arrays, by value or by size: size: 66 × 24; start: 66 × 24; piece: 3 × 305952; margin: 66 × 14; scale: 66.

## Proof for the upper bound

What is the same as in the lower bound's proof, or nearly so, is left out.

```lean
-- Left out here: 757 repetitive declarations (II, cnode, cnode_mem, …, value_bounds).
section



theorem main : Facts → Upper (0.47742562032148794048) := fun F =>
  have h := St.tree_bounds F
  (St.value_bounds h.2.2).2.trans (by linarith [h.2.1])

end
```
